# H₆²⁺: spin 2 and given symmetry: bounds proved in Lean

## Problem

I want rigorous lower and upper bounds on the lowest energy, in hartree, of H₆²⁺ as a prism of 6 nuclei with neighbours about 2.2 bohr apart, among states with total spin 2 and a wave function that is odd under (x, y, z) → (-x, -z, -y). The Hamiltonian is the nonrelativistic Coulomb one, with fixed point nuclei, and the energy includes their repulsion. The Lean file below gives their positions in bohr.

## Result

The exact value is between -1.3534870 and -1.3405321. The bounds differ by 0.96% of the size of the lower one.

## The claim in Lean 4

```lean
import Mathlib

open MeasureTheory

abbrev Space := EuclideanSpace ℝ (Fin 3)

/-- `N` quantum particles: their masses, their potential energy, and a condition on their wave function. -/
structure Particles (N : ℕ) where
  mass : Fin N → ℝ
  potential : (Fin N → Space) → ℝ
  Allowed : ((Fin N → Space) → ℝ) → Prop

def Particles.IsState {N : ℕ} (S : Particles N) (ψ : (Fin N → Space) → ℝ) : Prop :=
  ContDiff ℝ (⊤ : ℕ∞) ψ ∧ HasCompactSupport ψ ∧ S.Allowed ψ ∧ ∫ x, ψ x ^ 2 = 1

noncomputable def kinetic {N : ℕ} (mass : Fin N → ℝ) (ψ : (Fin N → Space) → ℝ)
    (x : Fin N → Space) : ℝ :=
  ∑ i, ∑ k, fderiv ℝ ψ x (Pi.single i (EuclideanSpace.single k 1)) ^ 2 / (2 * mass i)

noncomputable def Particles.energy {N : ℕ} (S : Particles N) (ψ : (Fin N → Space) → ℝ) : ℝ :=
  ∫ x, (kinetic S.mass ψ x + S.potential x * ψ x ^ 2)

noncomputable def Particles.groundEnergy {N : ℕ} (S : Particles N) : ℝ :=
  sInf (S.energy '' {ψ | S.IsState ψ})

/-- The Pauli principle for electrons, of which the first `up` have spin up and the rest spin down. -/
def Pauli {N : ℕ} (up : ℕ) (ψ : (Fin N → Space) → ℝ) : Prop :=
  ∀ i j : Fin N, i ≠ j → (i.val < up ↔ j.val < up) → ∀ x, ψ (x ∘ Equiv.swap i j) = -ψ x

/-- The Coulomb energy of electrons at `x`, among nuclei given as (charge, position). -/
noncomputable def coulomb {N : ℕ} (nuclei : List (ℝ × Space)) (x : Fin N → Space) : ℝ :=
  ∑ i, ((∑ j ∈ Finset.Iio i, 1 / ‖x i - x j‖) - (nuclei.map fun n => n.1 / ‖x i - n.2‖).sum)

/-- The Coulomb repulsion of the nuclei, with each pair counted once. -/
noncomputable def nuclearRepulsion : List (ℝ × Space) → ℝ
  | [] => 0
  | n :: rest => (rest.map fun m => n.1 * m.1 / ‖n.2 - m.2‖).sum + nuclearRepulsion rest

/-- `N` electrons, `up` of them with spin up, among fixed nuclei. -/
noncomputable def molecule (N up : ℕ) (nuclei : List (ℝ × Space)) : Particles N where
  mass _ := 1
  potential x := coulomb nuclei x + nuclearRepulsion nuclei
  Allowed := Pauli up

/-- The same particles, with a further condition on their wave function. -/
def Particles.restrict {N : ℕ} (S : Particles N) (P : ((Fin N → Space) → ℝ) → Prop) : Particles N :=
  { S with Allowed := fun ψ => S.Allowed ψ ∧ P ψ }

/-- The same particles, with `V` added to their potential energy. -/
def Particles.perturb {N : ℕ} (S : Particles N) (V : (Fin N → Space) → ℝ) : Particles N :=
  { S with potential := fun x => S.potential x + V x }

/-- The energy levels, by the min-max principle. They are counted from 0, with multiplicity. -/
noncomputable def Particles.level {N : ℕ} (S : Particles N) (k : ℕ) : ℝ :=
  sInf {E | ∃ ψ : Fin (k + 1) → (Fin N → Space) → ℝ, ∀ c : Fin (k + 1) → ℝ, ∑ a, c a ^ 2 = 1 →
    S.IsState (∑ a, c a • ψ a) ∧ S.energy (∑ a, c a • ψ a) ≤ E}

noncomputable def mean {N : ℕ} (f ψ : (Fin N → Space) → ℝ) : ℝ :=
  ∫ x, f x * ψ x ^ 2

/-- The value of `A` in the ground state, or its least value if there are several: the lower limit of
`A ψ` as the energy of `ψ` tends to the lowest. -/
noncomputable def Particles.groundValue {N : ℕ} (S : Particles N) (A : ((Fin N → Space) → ℝ) → ℝ) : ℝ :=
  sSup {a | ∃ ε > 0, ∀ ψ, S.IsState ψ → S.energy ψ ≤ S.groundEnergy + ε → a ≤ A ψ}

/-- Applying `g` to all the positions at once multiplies `ψ` by `s`. -/
def HasSign {N : ℕ} (g : Space → Space) (s : ℝ) (ψ : (Fin N → Space) → ℝ) : Prop :=
  ∀ x, ψ (g ∘ x) = s * ψ x

noncomputable def nuclei : List (ℝ × Space) :=
  [(1, !₂[-0.635, 0.263, -1.533]), (1, !₂[-1.533, -0.635, 0.263]), (1, !₂[0.263, -1.533, -0.635]),
   (1, !₂[0.635, 1.533, -0.263]), (1, !₂[-0.263, 0.635, 1.533]), (1, !₂[1.533, -0.263, 0.635])]

noncomputable def states : Particles 4 :=
  (molecule 4 4 nuclei).restrict fun ψ =>
    HasSign (fun r => !₂[-r 0, -r 2, -r 1]) (-1) ψ

noncomputable def quantity : ℝ :=
  states.groundEnergy

def Claim (bound : ℝ) : Prop :=
  bound ≤ quantity
```

## Numerical facts

These assertions were checked in ball arithmetic. The proof assumes them, as the proposition `Facts` about exact real numbers, with their definitions in the namespace `Numerics`. A body of `...` stands for an array in the certificate.

```python
def qa(w:Nat)->Nat: ...
def qb(w:Nat)->Nat: ...
def al(a:Nat)->Real: ...
def ce(a:Nat,d:Nat)->Real: ...
def nu(A:Nat,d:Nat)->Real:
    return (0 if A%3==0 else -(0.449*sqrt(6)) if A%3==1 else 0.449*sqrt(6)) if d==0 else (0.898*sqrt(2) if A%3==0 else -(0.449*sqrt(2))) if d==1 else (-(0.635*sqrt(3)) if A<3 else 0.635*sqrt(3))
@table(6,3)
def nuc(A:Nat,d:Nat)->Real:
    return nu(A,d)
def xo(a:Nat,b:Nat)->Nat:
    return (a+b)%2+2*((a//2+b//2)%2)
def tri(a:Nat,b:Nat)->Nat:
    return a*(a+1)//2+b
@table(4,4)
def ch(s:Nat,g:Nat)->Real:
    return 1 if (s%2*(g%2)+s//2*(g//2))%2==0 else -1
def dl(i:Nat,j:Nat)->Real:
    return 1 if i==j else 0
@table(404,4,3)
def cg(a:Nat,g:Nat,d:Nat)->Real:
    return ch(1 if d==0 else 0 if d==1 else 2,g)*ce(a,d)
assert all(0<al(a) for a in range(404))
assert all(qa(tri(a,b))==a and qb(tri(a,b))==b for a in range(990) for b in range(a+1))
def F0(x:Real)->Real:
    return boys(0,x) if x<0.000001 else sqrt(pi/x)/2*erf(sqrt(x))
def p32(x:Real)->Real:
    return x*sqrt(x)
def mu(a:Nat,b:Nat)->Real:
    return al(a)*al(b)/(al(a)+al(b))
def dd(a:Nat,g:Nat,b:Nat,h:Nat)->Real:
    return mu(a,b)*sum((cg(a,g,d)-cg(b,h,d))**2 for d in range(3))
def ov(a:Nat,g:Nat,b:Nat,h:Nat)->Real:
    return p32(pi/(al(a)+al(b)))*exp(-dd(a,g,b,h))
def pc(a:Nat,g:Nat,b:Nat,h:Nat,d:Nat)->Real:
    return (al(a)*cg(a,g,d)+al(b)*cg(b,h,d))/(al(a)+al(b))
def dn(a:Nat,g:Nat,b:Nat,h:Nat,A:Nat)->Real:
    return sum((pc(a,g,b,h,d)-nuc(A,d))**2 for d in range(3))
def kU(p:Real,d:Real)->Real:
    return 2*sqrt(p/pi)*F0(p*d)
def k2(p:Real,d:Real)->Real:
    return 2*p*exp(-(p*d))*boys(0,-(p*d))
def kG(c:Real,p:Real,d:Real)->Real:
    y=p/(p+c)
    return p32(y)*exp(-(c*y*d))
def s0()->Real: ...
def sa(j:Nat)->Real: ...
def sb(j:Nat)->Real: ...
assert all(0<sb(j) for j in range(4))
def kL(p:Real,d:Real)->Real:
    return ((2*p*d+1)*F0(p*d)+exp(-(p*d)))/sqrt(p*pi)+s0()+sum(sa(j)*kG(sb(j),p,d) for j in range(4))
def uu(v:Real)->Real:
    return 0.035*(1-2*(1-exp(-(0.06*v)))**12)
@table(4000)
def ut(i:Nat)->Real:
    return uu((i/100)**2)
def um(n:Nat)->Real: ...
assert all(ut(i)+ut(n-i-1)<=um(n) for n in range(4000) for i in range(n+1))
def gl(v:Real,d:Real)->Real:
    return s0()+sum(sa(j)*exp(-(sb(j)*v)) for j in range(4))-abs(sum(sa(j)*sb(j)*exp(-(sb(j)*v)) for j in range(4)))*d-sum(abs(sa(j))*(sb(j)*d)**2 for j in range(4))
@table(400000)
def gt(n:Nat)->Real:
    return gl((n/10000)**2,(2*n+1)/100000000)
assert all(0<gt(n) and um(n//100)<=1/((n+1)/10000)-1/((n+1)/10000+gt(n)) for n in range(400000))
assert 1<=s0()+sum(min(sa(j),0)*exp(-(sb(j)*1600)) for j in range(4))
def nc(d:Nat)->Nat: ...
def nm(s:Nat)->Nat: ...
def mo(s:Nat,i:Nat,d:Nat)->Nat: ...
def mpos(a:Nat,b:Nat,c:Nat)->Nat: ...
def nv(s:Nat)->Nat: ...
def gr(d:Nat,c:Nat)->Real: ...
def cv(s:Nat,j:Nat,i:Nat)->Real: ...
def zz(s:Nat,i:Nat)->Real: ...
assert all(gr(d,0)==(-9.25 if d==1 else 0) and gr(d,nc(d))==9.25 and all(gr(d,c)<gr(d,c+1) for c in range(nc(d))) for d in range(3))
assert all(sum(1/(9.25-nuc(A,d)) for A in range(6))<0.719 and sum(1/(9.25+nuc(A,d)) for A in range(6))<0.719 and all(abs(nuc(A,d))<2 for A in range(6)) for d in range(3))
assert all(2.16**2<sum((nuc(A,d)-nuc(B,d))**2 for d in range(3)) for A in range(6) for B in range(A))
@table(6,3,284)
def near(A:Nat,d:Nat,c:Nat)->Real:
    return max(0,max(gr(d,c)-nuc(A,d),nuc(A,d)-gr(d,c+1)))**2
@table(6,3,284)
def far(A:Nat,d:Nat,c:Nat)->Real:
    return max(gr(d,c+1)-nuc(A,d),nuc(A,d)-gr(d,c))**2
@table(3,284)
def far0(d:Nat,c:Nat)->Real:
    return max(gr(d,c+1),-gr(d,c))**2
@table(nc(0),nc(1),nc(2))
def cU(a:Nat,b:Nat,c:Nat)->Real:
    return sum(1/sqrt(max(1/64000000,near(A,0,a)+near(A,1,b)+near(A,2,c))) for A in range(6))-0.824-3*uu(far0(0,a)+far0(1,b)+far0(2,c))
kk=pi/18.5
@table(nc(0),nc(1),nc(2))
def cD(a:Nat,b:Nat,c:Nat)->Real:
    return 0.3635*642*kk**2-cU(a,b,c)+1.35*(sum(max(1/sqrt(far(A,0,a)+far(A,1,b)+far(A,2,c))-0.926,0) for A in range(6))-1.975 if 0<sum(1 if near(A,0,a)+near(A,1,b)+near(A,2,c)<1.1664 else 0 for A in range(6)) else 0)
assert all(0<cD(a,b,c) for a in range(nc(0)) for b in range(nc(1)) for c in range(nc(2)))
@table(3,nc(0),nc(1),nc(2))
def cF(k:Nat,a:Nat,b:Nat,c:Nat)->Real:
    return cU(a,b,c)+cU(a,b,c)**2/cD(a,b,c) if k==0 else cU(a,b,c)/cD(a,b,c) if k==1 else 1/cD(a,b,c)
@table(3,52,284)
def mom(d:Nat,n:Nat,c:Nat)->Real:
    return (1 if d==1 else 2 if n%2==0 else 0)*(gr(d,c+1)-gr(d,c) if n==0 else (sin(n*kk*(gr(d,c+1)+9.25))-sin(n*kk*(gr(d,c)+9.25)))/(n*kk))
@table(3,nc(0),nc(1),26)
def c1(k:Nat,a:Nat,b:Nat,n:Nat)->Real:
    return sum(mom(2,2*n,c)*cF(k,a,b,c) for c in range(nc(2)))
@table(3,nc(0),52,26)
def c2(k:Nat,a:Nat,m:Nat,n:Nat)->Real:
    return sum(mom(1,m,b)*c1(k,a,b,n) for b in range(nc(1)))
@table(3,52,52,52)
def c3(k:Nat,l:Nat,m:Nat,n:Nat)->Real:
    return sum(mom(0,l,a)*c2(k,a,m,n//2) for a in range(nc(0))) if n%2==0 else 0
def pm(e:Nat,a:Nat,b:Nat)->Nat:
    return a+b if e==0 else (a-b)+(b-a)
@table(26)
def nr(n:Nat)->Real:
    return sqrt(1/18.5 if n==0 else 1/9.25)
@table(4,2500)
def nr3(s:Nat,i:Nat)->Real:
    return nr(mo(s,i,0))*nr(mo(s,i,1))*nr(mo(s,i,2))
def cM(k:Nat,s:Nat,i:Nat,j:Nat)->Real:
    return nr3(s,i)*nr3(s,j)/8*sum(c3(k,pm(e,mo(s,i,0),mo(s,j,0)),pm(f,mo(s,i,1),mo(s,j,1)),pm(g,mo(s,i,2),mo(s,j,2))) for e in range(2) for f in range(2) for g in range(2))
assert all(mo(s,i,0)%2+2*(mo(s,i,2)%2)==s and mpos(mo(s,i,0),mo(s,i,1),mo(s,i,2))==i for s in range(4) for i in range(nm(s)))
assert all(642<=a*a+b*b+c*c or (mpos(a,b,c)<nm(a%2+2*(c%2)) and mo(a%2+2*(c%2),mpos(a,b,c),0)==a and mo(a%2+2*(c%2),mpos(a,b,c),1)==b and mo(a%2+2*(c%2),mpos(a,b,c),2)==c) for a in range(26) for b in range(26) for c in range(26))
assert sum(nv(s) for s in range(4))==26
assert all(psd(nm(s),lambda i,j:(0.4985*kk**2*sum(real(mo(s,i,d))**2 for d in range(3)) if i==j else 0)-cM(0,s,i,j)+(zz(s,i)+zz(s,j))*cM(1,s,i,j)-zz(s,i)*zz(s,j)*cM(2,s,i,j)+sum(cv(s,v,i)*cv(s,v,j) for v in range(nv(s)))) for s in range(4))
def syL(i:Nat)->Nat: ...
def CL(i:Nat,a:Nat)->Real: ...
assert all(syL(i)<4 for i in range(104))
@table(990)
def pPL(p:Nat)->Real:
    return al(0+qa(p))+al(0+qb(p))
@table(990,4)
def pSL(p:Nat,h:Nat)->Real:
    return ov(0+qa(p),0,0+qb(p),h)
@table(990,4,4,3)
def pCL(p:Nat,h:Nat,g:Nat,d:Nat)->Real:
    return pc(0+qa(p),g,0+qb(p),xo(h,g),d)
@table(490545,4,4,4)
def J0L(w:Nat,h:Nat,k:Nat,g:Nat)->Real:
    return kL(pPL(qa(w))*pPL(qb(w))/(pPL(qa(w))+pPL(qb(w))),sum((pCL(qa(w),h,0,d)-pCL(qb(w),k,g,d))**2 for d in range(3)))
@table(490545,4,4,4)
def J1L(w:Nat,t:Nat,h:Nat,k:Nat)->Real:
    return 4*pSL(qa(w),h)*pSL(qb(w),k)*sum(ch(t,g)*J0L(w,h,k,g) for g in range(4))
@table(4,4,4,490545)
def J2L(t:Nat,s:Nat,r:Nat,w:Nat)->Real:
    return sum(ch(s,h)*sum(ch(r,k)*J1L(w,t,h,k) for k in range(4)) for h in range(4))
def J3L(t:Nat,s:Nat,r:Nat,p:Nat,q:Nat)->Real:
    return J2L(t,s,r,tri(p,q)) if q<=p else J2L(t,r,s,tri(q,p))
@table(4,4,990,44,104)
def T1L(t:Nat,r:Nat,q:Nat,a:Nat,j:Nat)->Real:
    return sum(CL(j,b)*(J3L(t,syL(j),r,tri(a,b),q) if b<=a else J3L(t,xo(t,syL(j)),r,tri(b,a),q)) for b in range(44))
@table(4,990,5460)
def T2L(r:Nat,q:Nat,w:Nat)->Real:
    return sum(CL(qa(w),a)*T1L(xo(syL(qa(w)),syL(qb(w))),r,q,a,qb(w)) for a in range(44))
@table(5460,104,44)
def T3L(w:Nat,l:Nat,c:Nat)->Real:
    return sum(CL(l,d)*(T2L(syL(l),tri(c,d),w) if d<=c else T2L(xo(xo(syL(qa(w)),syL(qb(w))),syL(l)),tri(d,c),w)) for d in range(44))
def erL(i:Nat,j:Nat,k:Nat,l:Nat)->Real:
    return sum(CL(k,c)*T3L(tri(max(i,j),min(i,j)),l,c) for c in range(44))
def npL(t:Nat)->Nat: ...
def piL(t:Nat,x:Nat)->Nat: ...
def pjL(t:Nat,x:Nat)->Nat: ...
def posL(i:Nat,j:Nat)->Nat: ...
assert all(piL(t,x)<pjL(t,x) and pjL(t,x)<104 and xo(syL(piL(t,x)),syL(pjL(t,x)))==t and posL(piL(t,x),pjL(t,x))==x for t in range(4) for x in range(npL(t)))
assert all(posL(i,j)<npL(xo(syL(i),syL(j))) and piL(xo(syL(i),syL(j)),posL(i,j))==i and pjL(xo(syL(i),syL(j)),posL(i,j))==j for j in range(104) for i in range(j))
@table(4,1374,1374)
def RRL(t:Nat,x:Nat,y:Nat)->Real:
    return erL(piL(t,x),piL(t,y),pjL(t,x),pjL(t,y))-erL(piL(t,x),pjL(t,y),pjL(t,x),piL(t,y)) if x<npL(t) and y<npL(t) else 0
def lU(a:Nat,p:Nat)->Real: ...
def lw(a:Nat,j:Nat)->Real: ...
def lz(k:Nat,a:Nat,i:Nat)->Real: ...
def sg(a:Nat)->Real: ...
def ga(a:Nat)->Real: ...
def sla()->Real: ...
assert 0<sla() and all((sg(a)==1 or (sg(a)==-1 and ga(a)<sla())) and 0<ga(a) for a in range(104))
assert sum(1 if sg(a)<0 else 0 for a in range(104))==26
assert all(syL(a)==syL(j) or lw(a,j)==0 for a in range(104) for j in range(104))
@table(25,25)
def bn(n:Nat,j:Nat)->Real:
    return choose(n,j)*(-1)**j
def kB(n:Nat,p:Real,d:Real)->Real:
    return sum(bn(n,j)*kG(0.06*j,p,d) for j in range(n+1))
def d0(a:Nat,g:Nat,b:Nat,h:Nat)->Real:
    return sum(pc(a,g,b,h,d)**2 for d in range(3))
def op(k:Nat,a:Nat,g:Nat,b:Nat,h:Nat)->Real:
    return ov(a,g,b,h)*(-2*kU(al(a)+al(b),dn(a,g,b,h,3)) if k==0 else -4*kU(al(a)+al(b),dn(a,g,b,h,5)) if k==1 else 0.105-0.21*kB(12,al(a)+al(b),d0(a,g,b,h)) if k==2 else mu(a,b)*(3-2*dd(a,g,b,h)) if k==3 else 4*k2(al(a)+al(b),dn(a,g,b,h,3)) if k==4 else 16*k2(al(a)+al(b),dn(a,g,b,h,5)) if k==5 else 0.011025-0.0441*kB(12,al(a)+al(b),d0(a,g,b,h))+0.0441*kB(24,al(a)+al(b),d0(a,g,b,h)) if k==6 else mu(a,b)**2*(15-20*dd(a,g,b,h)+4*dd(a,g,b,h)**2) if k==7 else 1)
@table(1448,9,1448)
def mat(i:Nat,k:Nat,j:Nat)->Real:
    return op(k,i//4,i%4,j//4,j%4)
def Cp(j:Nat,p:Nat)->Real:
    return CL(j,p) if p<44 else 0
@table(104,1448)
def fv(j:Nat,i:Nat)->Real:
    return Cp(j,i//4)*ch(syL(j),i%4)
@table(104,1448)
def uv(a:Nat,i:Nat)->Real:
    return lU(a,i//4)*ch(syL(a),i%4)
@table(4,104,1448)
def zv(k:Nat,a:Nat,i:Nat)->Real:
    return lz(k,a,i) if k<3 else -0.824*uv(a,i)+sum(lw(a,j)*fv(j,i) for j in range(104))-sum(sum(ch(syL(a),h)*lz(e,a,4*(i//4)+h) for h in range(4))/4*ch(syL(a),i%4) for e in range(3))
@table(9,1448,104)
def Mu(k:Nat,i:Nat,a:Nat)->Real:
    return sum(mat(i,k,j)*uv(a,j) for j in range(1448))
@table(4,1448,104)
def Mz(k:Nat,i:Nat,a:Nat)->Real:
    return sum(mat(i,8,j)*zv(k,a,j) for j in range(1448))
@table(1448,104)
def Mf(i:Nat,a:Nat)->Real:
    return sum(mat(i,8,j)*fv(a,j) for j in range(1448))
@table(104,1448)
def Au(a:Nat,i:Nat)->Real:
    return sum(Mu(k,i,a) for k in range(4))+0.824*Mu(8,i,a)
@table(104,104)
def Gf(a:Nat,b:Nat)->Real:
    return sum(fv(a,i)*Mf(i,b) for i in range(1448))
assert psd(104,lambda a,b:dl(a,b)-Gf(a,b))
assert psd(104,lambda a,b:dl(a,b)*sg(a)-(sum(uv(b,i)*Au(a,i) for i in range(1448)) if syL(a)==syL(b) else 0))
def th(k:Nat)->Real:
    return 5 if k==0 else 2.5 if k==1 else 20 if k==2 else 20/7
assert psd(104,lambda a,b:dl(a,b)*ga(a)-(sum(th(k)*sum(uv(a,i)*Mu(k+4,i,b)-zv(k,a,i)*Mu(k,i,b)-zv(k,b,i)*Mu(k,i,a)+zv(k,a,i)*Mz(k,i,b) for i in range(1448)) for k in range(4)) if syL(a)==syL(b) else 0))
@table(104,104)
def la(a:Nat,j:Nat)->Real:
    return (sum(fv(j,i)*Au(a,i) for i in range(1448)) if syL(a)==syL(j) else 0)+lw(a,j)-sum(lw(a,b)*Gf(b,j) for b in range(104))
@table(104,104)
def hm(i:Nat,j:Nat)->Real:
    return sum(la(a,i)*la(a,j)/(sg(a)+ga(a)/sla()) for a in range(104))-0.824*dl(i,j)
def syU(i:Nat)->Nat: ...
def CU(i:Nat,a:Nat)->Real: ...
assert all(syU(i)<4 for i in range(68))
@table(903)
def pPU(p:Nat)->Real:
    return al(362+qa(p))+al(362+qb(p))
@table(903,4)
def pSU(p:Nat,h:Nat)->Real:
    return ov(362+qa(p),0,362+qb(p),h)
@table(903,4,4,3)
def pCU(p:Nat,h:Nat,g:Nat,d:Nat)->Real:
    return pc(362+qa(p),g,362+qb(p),xo(h,g),d)
@table(408156,4,4,4)
def J0U(w:Nat,h:Nat,k:Nat,g:Nat)->Real:
    return kU(pPU(qa(w))*pPU(qb(w))/(pPU(qa(w))+pPU(qb(w))),sum((pCU(qa(w),h,0,d)-pCU(qb(w),k,g,d))**2 for d in range(3)))
@table(408156,4,4,4)
def J1U(w:Nat,t:Nat,h:Nat,k:Nat)->Real:
    return 4*pSU(qa(w),h)*pSU(qb(w),k)*sum(ch(t,g)*J0U(w,h,k,g) for g in range(4))
@table(4,4,4,408156)
def J2U(t:Nat,s:Nat,r:Nat,w:Nat)->Real:
    return sum(ch(s,h)*sum(ch(r,k)*J1U(w,t,h,k) for k in range(4)) for h in range(4))
def J3U(t:Nat,s:Nat,r:Nat,p:Nat,q:Nat)->Real:
    return J2U(t,s,r,tri(p,q)) if q<=p else J2U(t,r,s,tri(q,p))
@table(4,4,903,42,68)
def T1U(t:Nat,r:Nat,q:Nat,a:Nat,j:Nat)->Real:
    return sum(CU(j,b)*(J3U(t,syU(j),r,tri(a,b),q) if b<=a else J3U(t,xo(t,syU(j)),r,tri(b,a),q)) for b in range(42))
@table(4,903,2346)
def T2U(r:Nat,q:Nat,w:Nat)->Real:
    return sum(CU(qa(w),a)*T1U(xo(syU(qa(w)),syU(qb(w))),r,q,a,qb(w)) for a in range(42))
@table(2346,68,42)
def T3U(w:Nat,l:Nat,c:Nat)->Real:
    return sum(CU(l,d)*(T2U(syU(l),tri(c,d),w) if d<=c else T2U(xo(xo(syU(qa(w)),syU(qb(w))),syU(l)),tri(d,c),w)) for d in range(42))
def erU(i:Nat,j:Nat,k:Nat,l:Nat)->Real:
    return sum(CU(k,c)*T3U(tri(max(i,j),min(i,j)),l,c) for c in range(42))
def npU(t:Nat)->Nat: ...
def piU(t:Nat,x:Nat)->Nat: ...
def pjU(t:Nat,x:Nat)->Nat: ...
def posU(i:Nat,j:Nat)->Nat: ...
assert all(piU(t,x)<pjU(t,x) and pjU(t,x)<68 and xo(syU(piU(t,x)),syU(pjU(t,x)))==t and posU(piU(t,x),pjU(t,x))==x for t in range(4) for x in range(npU(t)))
assert all(posU(i,j)<npU(xo(syU(i),syU(j))) and piU(xo(syU(i),syU(j)),posU(i,j))==i and pjU(xo(syU(i),syU(j)),posU(i,j))==j for j in range(68) for i in range(j))
@table(4,620,620)
def RRU(t:Nat,x:Nat,y:Nat)->Real:
    return erU(piU(t,x),piU(t,y),pjU(t,x),pjU(t,y))-erU(piU(t,x),pjU(t,y),pjU(t,x),piU(t,y)) if x<npU(t) and y<npU(t) else 0
def ci(r:Nat)->Real: ...
def EU()->Real: ...
def bi(i:Nat,k:Nat)->Nat: ...
@table(2,42,4,42,4)
def uP(k:Nat,a:Nat,g:Nat,b:Nat,h:Nat)->Real:
    return ov(362+a,g,362+b,h)*(1 if k==0 else mu(362+a,362+b)*(3-2*dd(362+a,g,362+b,h))-sum(kU(al(362+a)+al(362+b),dn(362+a,g,362+b,h,A)) for A in range(6)))
@table(2,68,68)
def uO(k:Nat,i:Nat,j:Nat)->Real:
    return sum(CU(i,a)*sum(ch(syU(i),g)*sum(CU(j,b)*sum(ch(syU(j),h)*uP(k,a,g,b,h) for h in range(4)) for b in range(42)) for g in range(4)) for a in range(42))
def sn(i:Nat,j:Nat)->Real:
    return 1 if i<j else -1 if j<i else 0
def rk(i:Nat,j:Nat,k:Nat,l:Nat)->Nat:
    return bi(i,(1 if j<i else 0)+(1 if k<i else 0)+(1 if l<i else 0))
def uc(i:Nat,j:Nat,k:Nat,l:Nat)->Real:
    return sn(i,j)*sn(i,k)*sn(i,l)*sn(j,k)*sn(j,l)*sn(k,l)*(ci(rk(i,j,k,l)+rk(j,i,k,l)+rk(k,i,j,l)+rk(l,i,j,k)) if xo(xo(syU(i),syU(j)),xo(syU(k),syU(l)))==1 else 0)
@table(4,620,620)
def uF(t:Nat,x:Nat,z:Nat)->Real:
    return uc(piU(t,x),pjU(t,x),piU(xo(t,1),z),pjU(xo(t,1),z))
@table(2,2,4,620,620)
def uW(k:Nat,l:Nat,t:Nat,x:Nat,y:Nat)->Real:
    return uO(k,piU(t,x),piU(t,y))*uO(l,pjU(t,x),pjU(t,y))-uO(k,piU(t,x),pjU(t,y))*uO(l,pjU(t,x),piU(t,y))
@table(4,620,620)
def uG(t:Nat,y:Nat,z:Nat)->Real:
    return sum(uF(t,y,w)*uW(0,0,xo(t,1),z,w) for w in range(npU(xo(t,1))))
@table(4,620,620)
def uD(t:Nat,x:Nat,y:Nat)->Real:
    return sum(uF(t,x,z)*uG(t,y,z) for z in range(npU(xo(t,1))))
uN=sum(uD(t,x,y)*uW(0,0,t,x,y) for t in range(4) for x in range(npU(t)) for y in range(npU(t)))
uH=sum(uD(t,x,y)*(2*uW(1,0,t,x,y)+2*uW(0,1,t,x,y)+6*RRU(t,x,y)) for t in range(4) for x in range(npU(t)) for y in range(npU(t)))
assert 0<uN and uH<EU()*uN
def hh(i:Nat,j:Nat)->Real: ...
def hp(i:Nat,j:Nat)->Real: ...
def eq0(q:Nat)->Real: ...
def ep0(q:Nat)->Real: ...
def hd(i:Nat)->Real: ...
def d3(i:Nat,j:Nat,k:Nat)->Real: ...
def XD(t:Nat,c:Nat,x:Nat)->Real: ...
def EL()->Real: ...
def kp(t:Nat)->Nat: ...
def col(t:Nat,k:Nat,l:Nat,c:Nat)->Nat: ...
eo=-0.824-sla()
def eq(q:Nat)->Real:
    return eq0(q) if q<104 else eo
def ep(q:Nat)->Real:
    return ep0(q) if q<104 else eo
assert all(syL(i)==syL(j) or hh(i,j)==0 for i in range(104) for j in range(26)) and all(syL(i)==syL(j) or hp(i,j)==0 for i in range(26) for j in range(26))
assert psd(104,lambda i,j:hm(i,j)-((hh(i,j) if i<26 else 2*hh(i,j)) if j<26 else dl(i,j)*eq(i)))
assert psd(104,lambda i,j:hm(i,j)-((hp(i,j) if i<26 else 0) if j<26 else dl(i,j)*ep(i)))
assert psd(104,lambda i,j:hm(i,j)-(dl(i,j)*hd(j) if j<26 else dl(i,j)*(-1.4)))
assert -1.4<eo and EL()<-5.6 and all(EL()+4.2<hd(i) for i in range(26))
assert all(d3(i,j,k)==d3(j,i,k) and d3(i,j,k)==d3(i,k,j) and all(0<d3(i,j,k)+eq(26+q) for q in range(79)) for i in range(26) for j in range(26) for k in range(26))
assert all(i==j or 0<hd(i)+hd(j)-EL()+2*ep(26+q) for i in range(26) for j in range(26) for q in range(79))
assert all(kp(t)<=npL(t) and all((x<kp(t) and pjL(t,x)<26) or (kp(t)<=x and 26<=pjL(t,x)) for x in range(npL(t))) for t in range(4))
@table(4,1374,284)
def RX(t:Nat,x:Nat,c:Nat)->Real:
    return sum(RRL(t,x,y)*XD(t,c,y) for y in range(npL(t)))
@table(4,284,284)
def GX(t:Nat,c:Nat,e:Nat)->Real:
    return sum(XD(t,c,x)*RX(t,x,e) for x in range(npL(t)))
def wv(b:Nat)->Real:
    return 1 if b<6 else 3.7
@table(26,26,26)
def om(b:Nat,k:Nat,l:Nat)->Real:
    return wv(b)/(wv(b)+wv(k)+wv(l))
def sh(t:Nat,b:Nat,q:Nat,c:Nat)->Real:
    return dl(b,piL(t,c))*hh(q,pjL(t,c))-dl(b,pjL(t,c))*hh(q,piL(t,c))
def sp(t:Nat,b:Nat,q:Nat,c:Nat)->Real:
    return dl(b,piL(t,c))*hp(q,pjL(t,c))-dl(b,pjL(t,c))*hp(q,piL(t,c))
def den(k:Nat,l:Nat,i:Nat,j:Nat)->Real:
    return om(i,k,l)*(d3(i,k,l)+eq(j)) if i<26 else hd(k)+hd(l)-EL()+ep(i)+ep(j)
def yy(k:Nat,l:Nat,t:Nat,c:Nat,x:Nat)->Real:
    return XD(t,col(t,k,l,c),x)+(om(piL(t,x),k,l)*sh(t,piL(t,x),pjL(t,x),c) if piL(t,x)<26 else 0)
@table(2,4,92,1374)
def isd(v:Nat,t:Nat,z:Nat,x:Nat)->Real:
    return 1/sqrt(den(piL(xo(t,v+1),z),pjL(xo(t,v+1),z),piL(t,x),pjL(t,x))) if z<kp(xo(t,v+1)) and kp(t)<=x and x<npL(t) else 0
@table(2,4,92,92,1374)
def ys(v:Nat,t:Nat,z:Nat,c:Nat,x:Nat)->Real:
    return yy(piL(xo(t,v+1),z),pjL(xo(t,v+1),z),t,c,x)*isd(v,t,z,x) if z<kp(xo(t,v+1)) and c<kp(t) else 0
@table(2,4,92,92,92)
def yg(v:Nat,t:Nat,z:Nat,c:Nat,e:Nat)->Real:
    return sum(ys(v,t,z,c,x)*ys(v,t,z,e,x) for x in range(npL(t))) if e<=c else 0
def Wb(k:Nat,l:Nat,t:Nat,c:Nat,e:Nat)->Real:
    return 2*XD(t,col(t,k,l,e),c)-GX(t,col(t,k,l,c),col(t,k,l,e))+(sh(t,piL(t,c),pjL(t,c),e)-sh(t,pjL(t,c),piL(t,c),e))/3-dl(c,e)*EL()/6
def W4(v:Nat,t:Nat,z:Nat,c:Nat,e:Nat)->Real:
    return Wb(piL(xo(t,v+1),z),pjL(xo(t,v+1),z),t,c,e)-yg(v,t,z,max(c,e),min(c,e))
def W3(t:Nat,k:Nat,c:Nat,e:Nat)->Real:
    return 2*XD(t,e,c)-GX(t,c,e)+(sp(t,piL(t,c),pjL(t,c),e)-sp(t,pjL(t,c),piL(t,c),e))/2-dl(c,e)*(EL()+d3(piL(t,c),pjL(t,c),k))/3
def n4(v:Nat)->Nat: ...
def t4(v:Nat,D:Nat,u:Nat)->Nat: ...
def z4(v:Nat,D:Nat,u:Nat)->Nat: ...
def x4(v:Nat,D:Nat,u:Nat)->Nat: ...
def D4(v:Nat,t:Nat,z:Nat,x:Nat)->Nat: ...
def u4(v:Nat,t:Nat,z:Nat,x:Nat)->Nat: ...
def o4(v:Nat,D:Nat,p:Nat)->Nat: ...
def n3(v:Nat)->Nat: ...
def z3(v:Nat,D:Nat,u:Nat)->Nat: ...
def x3(v:Nat,D:Nat,u:Nat)->Nat: ...
def D3(v:Nat,z:Nat,x:Nat)->Nat: ...
def u3(v:Nat,z:Nat,x:Nat)->Nat: ...
def o3(v:Nat,D:Nat,p:Nat)->Nat: ...
def pa(u:Nat)->Nat:
    return 0 if u<2 else 1 if u==2 else u-3
def pb(u:Nat)->Nat:
    return 1 if u==0 else 2 if u<3 else 3
def su(u:Nat)->Real:
    return -1 if u==1 or u==4 else 1
assert all(t4(v,D,u)<4 and z4(v,D,u)<kp(xo(t4(v,D,u),v+1)) and x4(v,D,u)<kp(t4(v,D,u)) and D4(v,t4(v,D,u),z4(v,D,u),x4(v,D,u))==D and u4(v,t4(v,D,u),z4(v,D,u),x4(v,D,u))==u and piL(t4(v,D,u),x4(v,D,u))==o4(v,D,pa(u)) and pjL(t4(v,D,u),x4(v,D,u))==o4(v,D,pb(u)) and piL(xo(t4(v,D,u),v+1),z4(v,D,u))==o4(v,D,pa(5-u)) and pjL(xo(t4(v,D,u),v+1),z4(v,D,u))==o4(v,D,pb(5-u)) for v in range(2) for D in range(n4(v)) for u in range(6))
assert all(piL(t,x)==piL(xo(t,v+1),z) or piL(t,x)==pjL(xo(t,v+1),z) or pjL(t,x)==piL(xo(t,v+1),z) or pjL(t,x)==pjL(xo(t,v+1),z) or (D4(v,t,z,x)<n4(v) and u4(v,t,z,x)<6 and t4(v,D4(v,t,z,x),u4(v,t,z,x))==t and z4(v,D4(v,t,z,x),u4(v,t,z,x))==z and x4(v,D4(v,t,z,x),u4(v,t,z,x))==x) for v in range(2) for t in range(4) for z in range(kp(xo(t,v+1))) for x in range(kp(t)))
assert all(psd(n4(v),lambda D,E:sum(su(u)*su(w)*W4(v,t4(v,D,u),z4(v,D,u),x4(v,D,u),x4(v,E,w)) if t4(v,D,u)==t4(v,E,w) and z4(v,D,u)==z4(v,E,w) else 0 for u in range(6) for w in range(6))) for v in range(2))
assert all(z3(v,D,u)<26 and x3(v,D,u)<kp(xo(v,syL(z3(v,D,u)))) and D3(v,z3(v,D,u),x3(v,D,u))==D and u3(v,z3(v,D,u),x3(v,D,u))==u and piL(xo(v,syL(z3(v,D,u))),x3(v,D,u))==o3(v,D,pa(u)) and pjL(xo(v,syL(z3(v,D,u))),x3(v,D,u))==o3(v,D,pb(u)) and z3(v,D,u)==o3(v,D,2-u) for v in range(4) for D in range(n3(v)) for u in range(3))
assert all(piL(xo(v,syL(z)),x)==z or pjL(xo(v,syL(z)),x)==z or (D3(v,z,x)<n3(v) and u3(v,z,x)<3 and z3(v,D3(v,z,x),u3(v,z,x))==z and x3(v,D3(v,z,x),u3(v,z,x))==x) for v in range(4) for z in range(26) for x in range(kp(xo(v,syL(z)))))
assert all(psd(n3(v),lambda D,E:sum(su(u)*su(w)*W3(xo(v,syL(z3(v,D,u))),z3(v,D,u),x3(v,D,u),x3(v,E,w)) if z3(v,D,u)==z3(v,E,w) else 0 for u in range(3) for w in range(3))) for v in range(4))
EN=sum(1/sqrt(sum((nuc(B,d)-nuc(A,d))**2 for d in range(3))) for A in range(6) for B in range(A))
assert -1.3534870<=EL()+EN and EU()+EN<-1.3405321
assert all(x<kp(t) or XD(t,c,x)==0 for t in range(4) for c in range(kp(t)) for x in range(npL(t)))
```

The certificate's arrays, by value or by size: qa: 490545; qb: 490545; al: 404; ce: 404 × 3; s0 = 6251.8028797138095; sa = [5641.366890265158, -10000.0, -1893.2051248946373, 0.035553713198895026]; sb = [0.0024518650043806925, 0.0006686859519995394, 0.0038182090174227524, 0.28039370423253973]; um: 4000; syL: 104; syU: 68; CL: 104 × 44; CU: 68 × 42; EU = -7.3608281680992915; EL = -7.373782942113532; npL = [1359, 1329, 1374, 1294]; piL: 4 × 1374; pjL: 4 × 1374; posL: 104 × 104; npU = [559, 567, 588, 564]; piU: 4 × 620; pjU: 4 × 620; posU: 68 × 68; bi: 68 × 4; ci: 900000; nc = [178, 283, 142]; gr: 3 × 286; nm = [2453, 2325, 2325, 2182]; mo: 4 × 2500 × 3; mpos: 26 × 26 × 26; nv = [11, 6, 6, 3]; cv: 4 × 11 × 2453; zz: 4 × 2500; lU: 104 × 362; lw: 104 × 104; lz: 3 × 104 × 1448; sg: 104; ga: 104; sla = 0.045; hh: 104 × 104; hp: 26 × 26; eq0: 104; ep0: 104; hd: 26; d3: 26 × 26 × 26; XD: 4 × 284 × 1374; kp = [89, 76, 92, 68]; col: 4 × 26 × 26 × 92; t4: 2 × 3732 × 6; z4: 2 × 3732 × 6; x4: 2 × 3732 × 6; D4: 2 × 4 × 92 × 92; u4: 2 × 4 × 92 × 92; n4 = [3732, 3716]; o4: 2 × 3732 × 4; z3: 4 × 676 × 3; x3: 4 × 676 × 3; D3: 4 × 26 × 92; u3: 4 × 26 × 92; n3 = [644, 636, 676, 644]; o3: 4 × 676 × 3.

## Proof

Comments that start with `-->` or `/->` are Lean's own output: what is new in the first goal and its hypotheses before the next tactic, apart from very long entries. In them, … is a subterm that hasn't changed since that goal or hypothesis was last shown.

```lean
-- Left out here: 19 repetitive declarations (FF, f_al, f_tri, …, f_sg).
noncomputable section
open MeasureTheory Numerics Finset Filter Topology
lemma f_neg [F:FF] : ((∑ «a» ∈ Finset.range (104 : ℕ), (if ((Numerics.«sg» «a») < (0 : ℝ)) then (1 : ℕ) else (0 : ℕ))) = (26 : ℕ)) := F.h.2.2.2.2.2.2.2.2.2.2.2.2.2.2.2.2.2.2.1

-- Left out here: 32 repetitive declarations (f_lw, f_gram, f_auu, …, le).
section
variable {X:Type*} [MeasureSpace X] {f g:X→ℝ} {a b:ℝ}
lemma HI.ae (h:HI f a) (k:HI g b) (e:∀ᵐ x,f x≤ g x):a≤ b:=by rw [←h.e,←k.e];exact integral_mono_ae h.i k.i e
lemma HI.eq (h:HI f a) (k:HI g b) (e:∀x,f x=g x):a=b:=by rw [←h.e,←k.e,funext e]
lemma HI.pos (h:HI f a) (e:∀x,0≤ f x):0≤ a:=h.e ▸ integral_nonneg e
structure L2 (f:X→ℝ):Prop where
  m: MemLp f 2 volume
def ip (f g:X→ℝ):ℝ:=∫ x,f x*g x
lemma ip_comm (f g:X→ℝ):ip f g=ip g f:=by simp [ip,mul_comm]
lemma L2.hi (h:L2 f) (k:L2 g):HI (fun x=>f x*g x) (ip f g):=⟨h.m.integrable_mul k.m,rfl⟩
lemma L2.add (h:L2 f) (k:L2 g):L2 fun x=>f x+g x:=⟨h.m.add k.m⟩
lemma L2.sub (h:L2 f) (k:L2 g):L2 fun x=>f x-g x:=⟨h.m.sub k.m⟩
lemma L2.mul (h:L2 f) (c:ℝ):L2 fun x=>c*f x:=⟨h.m.const_mul c⟩
lemma L2.cg (h:L2 f) (e:∀x,f x=g x):L2 g:=by rwa [←funext e]
lemma L2.sum {ι} (s:Finset ι) {f:ι→X→ℝ} (h:∀i∈s,L2 (f i)):L2 fun x=>∑ i∈s,f i x:=⟨memLp_finset_sum _ fun i hi=>(h i hi).m⟩
lemma L2.of (m:Measurable f) (h:Integrable fun x=>f x^2):L2 f:=⟨(memLp_two_iff_integrable_sq m.aestronglyMeasurable).2 h⟩
lemma L2.bd (h:L2 f) (m:Measurable g) (C:ℝ) (k:∀x,|g x|≤ C):L2 fun x=>g x*f x:=
  ⟨h.m.of_le_mul (c:=C) (m.aestronglyMeasurable.mul h.m.1) (.of_forall fun x=>by simp only [norm_mul];gcongr;/-> ⊢ ‖g x‖ ≤ C -/ exact k x)⟩
end
lemma mr {i n:ℕ} (h:i∈range n):i< n:=mem_range.1 h
lemma nsq (x:Space):‖x‖^2=x 0^2+x 1^2+x 2^2:=by simp [EuclideanSpace.norm_sq_eq,Fin.sum_univ_three]
def Ga (p:ℝ) (c x:Space):ℝ:=Real.exp (-p*‖x-c‖^2)
lemma Ga_pos (p c x):0< Ga p c x:=Real.exp_pos _
@[fun_prop] lemma Ga_c (p c):Continuous (Ga p c):=by unfold Ga;fun_prop
variable {p q:ℝ}
lemma mom1 (hp:0< p) (a b c a' b' c':ℝ):HI (fun t:ℝ=>(a+b*t+c*t^2)*(a'+b'*t+c'*t^2)*Real.exp (-p*t^2))
   (√(Real.pi/p)*(a*a'+(a*c'+b*b'+c*a')*(1/(2*p))+3*c*c'*(1/(2*p))^2)):=by
  let m (n:ℕ):=∫ t:ℝ,t^n*Real.exp (-p*t^2)
  have I (n:ℕ):HI (fun t:ℝ=>t^n*Real.exp (-p*t^2)) (m n):=.of (by
    --> n : ℕ  ⊢ Integrable (fun t => t ^ n * Real.exp (-p * t ^ 2)) volume
    simpa using integrable_rpow_mul_exp_neg_mul_sq hp (s:=n) (by linarith [n.cast_nonneg (α:=ℝ)]))
  have R (n:ℕ):m (n+1)=n*m (n-1)/(2*p):=by
    have h:=((I (n-1)).mul n).sub ((I (n+1)).mul (2*p))
    --> h : HI (fun x => ↑n * (x ^ (n - 1) * Real.exp (-p * x ^ 2)) - 2 * p * (x ^ (n + 1) * Real.exp (-p * x ^ 2))) (↑n * m (n - 1) - 2 * p * m (n + 1))
    have:=integral_eq_zero_of_hasDerivAt_of_integrable (fun t=>((hasDerivAt_pow n t).fun_mul ((hasDerivAt_pow 2 t).const_mul (-p)).exp).congr_deriv (by simp;ring)) h.i (I n).i
    --> this : ∫ (x : ℝ), ↑n * (x ^ (n - 1) * Real.exp (-p * x ^ 2)) - 2 * p * (x ^ (n + 1) * Real.exp (-p * x ^ 2)) = 0
    rw [h.e] at this;field_simp;/-> this : ↑n * m (n - 1) - 2 * p * m (n + 1) = 0  ⊢ m (n + 1) * 2 * p = ↑n * m (n - 1) -/ linarith
  have z:m 0=√(Real.pi/p):=by simpa [m] using integral_gaussian p
  refine ((((((I 0).mul (a*a')).add ((I 1).mul (a*b'+b*a'))).add ((I 2).mul (a*c'+b*b'+c*a'))).add ((I 3).mul (b*c'+c*b'))).add ((I 4).mul (c*c'))).cg (fun x=>by ring) ?_
  --> ⊢ a * a' * m 0 + (a * b' + b * a') * m 1 + (a * c' + b * b' + c * a') * m 2 + (b * c' + c * b') * m 3 + c * c' * m 4 = √(Real.pi / p) * …
  simp [R,z];/-> ⊢ a * a' * √(Real.pi / p) + (a * c' + b * b' + c * a') * (√(Real.pi / p) / (2 * p)) + c * c' * (3 * (√(Real.pi / p) / (2 * p)) / (2 * p)) = √(Real.pi / p) * (a * a' + (a * c' + b * b' + c * a') * (p⁻¹ * 2⁻¹) + 3 * c * c' * (p⁻¹ * 2⁻¹) ^ 2) -/ ring
lemma p32e (h:0≤ p):p32 p=√p^3:=by rw [pow_succ,Real.sq_sqrt h];rfl
lemma HI.p3 {f:Fin 3→ℝ→ℝ} {a:Fin 3→ℝ} (h:∀i,HI (f i) (a i)):HI (fun x:Space=>∏ i,f i (x i)) (∏ i,a i):=by
  have m:=EuclideanSpace.volume_preserving_symm_measurableEquiv_toLp (Fin 3)
  refine ⟨(m.integrable_comp_emb (MeasurableEquiv.measurableEmbedding _)).2 (Integrable.fintype_prod fun i=>(h i).i),?_⟩
  refine (m.integral_comp' (fun x=>∏ i,f i (x i))).trans ?_
  rw [integral_fintype_prod_volume_eq_prod];simp only [(h _).e]
lemma HI.sh {f:Space→ℝ} {a} (h:HI f a) (c:Space):HI (fun x=>f (x-c)) a:=⟨h.i.comp_sub_right c,by rw [integral_sub_right_eq_self,h.e]⟩
lemma mom2 (hp:0< p) (P:Space) (i j:Fin 3) (a b c a' b' c':ℝ):HI (fun x:Space=>(a+b*(x i-P i)+c*(x i-P i)^2)*(a'+b'*(x j-P j)+c'*(x j-P j)^2)*Ga p P x)
   (p32 (Real.pi/p)*((a+c/(2*p))*(a'+c'/(2*p))+if i=j then b*b'/(2*p)+c*c'/(2*p^2) else 0)):=by
  refine ((HI.p3 fun d=>mom1 hp (if d=i then a else 1) (if d=i then b else 0) (if d=i then c else 0) (if d=j then a' else 1) (if d=j then b' else 0) (if d=j then c' else 0)).sh P).cg (fun x=>?_) ?_
  --> x : Space
  --> ⊢ ∏ i_1, ((if i_1 = i then a else 1) + (if i_1 = i then b else 0) * (x - P).ofLp i_1 + (if i_1 = i then c else 0) * (x - P).ofLp i_1 ^ 2) * ((if i_1 = j then a' else 1) + (if i_1 = j then b' else 0) * (x - P).ofLp i_1 + (if i_1 = j then c' else 0) * (x - P).ofLp i_1 ^ 2) * Real.exp (-p * (x - P).ofLp i_1 ^ 2) = …
  · rw [prod_mul_distrib,prod_mul_distrib];congr 1;congr 1
    --> ⊢ ∏ x_1, ((if x_1 = i then a else 1) + (if x_1 = i then b else 0) * (x - P).ofLp x_1 + (if x_1 = i then c else 0) * (x - P).ofLp x_1 ^ 2) = a + b * (x.ofLp i - P.ofLp i) + c * (x.ofLp i - P.ofLp i) ^ 2
    · rw [prod_eq_single i]<;>simp +contextual
    --> ⊢ ∏ x_1, ((if x_1 = j then a' else 1) + (if x_1 = j then b' else 0) * (x - P).ofLp x_1 + (if x_1 = j then c' else 0) * (x - P).ofLp x_1 ^ 2) = a' + b' * (x.ofLp j - P.ofLp j) + c' * (x.ofLp j - P.ofLp j) ^ 2
    · rw [prod_eq_single j]<;>simp +contextual
    --> ⊢ ∏ x_1, Real.exp (-p * (x - P).ofLp x_1 ^ 2) = Ga p P x
    · simp only [Ga,nsq,Fin.prod_univ_three,mul_add,Real.exp_add]
  --> ⊢ ∏ i_1, √(Real.pi / p) * (((if i_1 = i then a else 1) * if i_1 = j then a' else 1) + ((((if i_1 = i then a else 1) * if i_1 = j then c' else 0) + (if i_1 = i then b else 0) * if i_1 = j then b' else 0) + (if i_1 = i then c else 0) * if i_1 = j then a' else 1) * (1 / (2 * p)) + ((3 * if i_1 = i then c else 0) * if i_1 = j then c' else 0) * (1 / (2 * p)) ^ 2) = p32 (Real.pi / p) * …
  · rw [p32e (by positivity)];generalize √(Real.pi/p)=s
    --> s : ℝ  ⊢ ∏ i_1, s * … = s ^ 3 * …
    fin_cases i<;>fin_cases j<;>simp [Fin.prod_univ_three]<;>ring
lemma mom3 (hp:0< p) (P A B:Space) (a b c d:ℝ):HI (fun x=>(a+b*‖x-A‖^2)*(c+d*‖x-B‖^2)*Ga p P x)
   (p32 (Real.pi/p)*((a+b*(‖P-A‖^2+3/(2*p)))*(c+d*(‖P-B‖^2+3/(2*p)))+b*d*((‖P-A‖^2+‖P-B‖^2-‖A-B‖^2)/p+3/(2*p^2)))):=by
  refine (HI.sum univ fun i _=>HI.sum univ fun j _=>mom2 hp P i j (a/3+b*(P i-A i)^2) (2*b*(P i-A i)) b (c/3+d*(P j-B j)^2) (2*d*(P j-B j)) d).cg (fun x=>?_) ?_
  --> x : Space
  --> ⊢ ∑ i, ∑ i_1, (a / 3 + b * (P.ofLp i - A.ofLp i) ^ 2 + 2 * b * (P.ofLp i - A.ofLp i) * (x.ofLp i - P.ofLp i) + b * (x.ofLp i - P.ofLp i) ^ 2) * (c / 3 + d * (P.ofLp i_1 - B.ofLp i_1) ^ 2 + 2 * d * (P.ofLp i_1 - B.ofLp i_1) * (x.ofLp i_1 - P.ofLp i_1) + d * (x.ofLp i_1 - P.ofLp i_1) ^ 2) * Ga p P x = …
  all_goals simp only [Fin.sum_univ_three,nsq,PiLp.sub_apply,Fin.reduceEq,if_true,if_false];ring
lemma Ga_i (hp:0< p) (P):HI (Ga p P) (p32 (Real.pi/p)):=(mom3 hp P 0 0 1 0 1 0).cg (by simp) (by simp)
def mid (p q:ℝ) (A B:Space):Space:=(p+q)⁻¹•(p•A+q•B)
lemma Ga_mul (h:0< p+q) (A B x):Ga p A x*Ga q B x=Real.exp (-(p*q/(p+q)*‖A-B‖^2))*Ga (p+q) (mid p q A B) x:=by
  simp only [Ga,←Real.exp_add,nsq,mid];congr 1;simp;field_simp;ring
lemma p32m (h:0≤ p) (q):p32 p*p32 q=p32 (p*q):=by simp only [p32,Real.sqrt_mul h];ring
lemma avQ (hp:0< p) (hq:0≤ q) (P:Space) (a b:ℝ):HI (fun x=>(a+b*‖x‖^2)*Real.exp (-(q*‖x‖^2))*Ga p P x) (p32 (Real.pi/p)*(kG q p (‖P‖^2)*(a+b*((p/(p+q))^2*‖P‖^2+3/(2*(p+q)))))):=by
  have h:0< p+q:=by linarith
  refine ((mom3 h (mid p q P 0) 0 0 a b 1 0).mul (Real.exp (-(p*q/(p+q)*‖P-0‖^2)))).cg (fun x=>?_) ?_
  --> x : Space
  --> ⊢ Real.exp (-(p * q / (p + q) * ‖P - 0‖ ^ 2)) * ((a + b * ‖x - 0‖ ^ 2) * (1 + 0 * ‖x - 0‖ ^ 2) * Ga (p + q) (mid p q P 0) x) = …
  · have:=Ga_mul h P 0 x
    --> this : Ga p P x * Ga q 0 x = Real.exp (-(p * q / (p + q) * ‖P - 0‖ ^ 2)) * Ga (p + q) (mid p q P 0) x
    rw [show Ga q 0 x=Real.exp (-(q*‖x‖^2)) by simp [Ga]] at this
    --> this : Ga p P x * Real.exp (-(q * ‖x‖ ^ 2)) = …
    simp only [sub_zero] at *;/-> this : Ga p P x * Real.exp (-(q * ‖x‖ ^ 2)) = Real.exp (-(p * q / (p + q) * ‖P‖ ^ 2)) * Ga (p + q) (mid p q P 0) x  ⊢ Real.exp (-(p * q / (p + q) * ‖P‖ ^ 2)) * ((a + b * ‖x‖ ^ 2) * (1 + 0 * ‖x‖ ^ 2) * Ga (p + q) (mid p q P 0) x) = … -/ linear_combination -(a+b*‖x‖^2)*this
  --> ⊢ Real.exp (-(p * q / (p + q) * ‖P - 0‖ ^ 2)) * (p32 (Real.pi / (p + q)) * ((a + b * (‖mid p q P 0 - 0‖ ^ 2 + 3 / (2 * (p + q)))) * (1 + 0 * (‖mid p q P 0 - 0‖ ^ 2 + 3 / (2 * (p + q)))) + b * 0 * ((‖mid p q P 0 - 0‖ ^ 2 + ‖mid p q P 0 - 0‖ ^ 2 - ‖0 - 0‖ ^ 2) / (p + q) + 3 / (2 * (p + q) ^ 2)))) = p32 (Real.pi / p) * …
  · have:p32 (Real.pi/(p+q))=p32 (Real.pi/p)*p32 (p/(p+q)):=by rw [p32m (by positivity)];congr 1;/-> ⊢ Real.pi / (p + q) = Real.pi / p * (p / (p + q)) -/ field_simp
    rw [this,show p*q/(p+q)=q*(p/(p+q)) by ring];simp [kG,mid,nsq];ring
lemma avG (hp:0< p) (hq:0≤ q) (P:Space):HI (fun x=>Real.exp (-(q*‖x‖^2))*Ga p P x) (p32 (Real.pi/p)*kG q p (‖P‖^2)):=
  (avQ hp hq P 1 0).cg (by simp) (by simp)
lemma ane (A:Space):∀ᵐ x:Space,x≠A:=by simp [ae_iff]
lemma mix {F:ℝ→Space→ℝ} {f:Space→ℝ} {v V:ℝ→ℝ} {l:ℝ} (h:∀t,HI (F t) (v t)) (m:Continuous fun z:ℝ×Space=>F z.1 z.2)
   (n:∀t>0,∀x,0≤ F t x) (d:∀t,HasDerivAt V (v t) t) (L:Tendsto V atTop (𝓝 l)) (e:∀x,x≠0→∫ t in Set.Ioi 0,F t x=f x):HI f (l-V 0):=by
  have vp:∀t∈Set.Ioi (0:ℝ),0≤ v t:=fun t ht=>(h t).pos (n t ht)
  have i:=integrableOn_Ioi_deriv_of_nonneg' (fun t _=>d t) vp L
  --> i : IntegrableOn v (Set.Ioi 0) volume
  have I:Integrable (Function.uncurry F) ((volume.restrict (Set.Ioi 0)).prod volume):=by
    refine (integrable_prod_iff m.aestronglyMeasurable).2 ⟨.of_forall fun t=>(h t).i,i.congr_fun (fun t ht=>?_) measurableSet_Ioi⟩
    --> t : ℝ;  ht : t ∈ Set.Ioi 0  ⊢ v t = ∫ (y : Space), ‖F (t, y).1 (t, y).2‖ ∂volume
    simp only [Real.norm_of_nonneg (n t ht _),(h t).e]
  have E:(fun x=>∫ t in Set.Ioi 0,F t x)=ᵐ[volume] f:=(ane 0).mono e
  refine ⟨I.integral_prod_right.congr E,?_⟩
  --> ⊢ ∫ (x : Space), f x = l - V 0
  rw [←integral_congr_ae E,←integral_integral_swap I];simp only [(h _).e]
  --> ⊢ ∫ (x : ℝ) in Set.Ioi 0, v x = l - V 0
  exact integral_Ioi_of_hasDerivAt_of_nonneg' (fun t _=>d t) vp L
def Ph (X u:ℝ):ℝ:=∫ t in (0:ℝ)..u,Real.exp (-X*t^2)
lemma Ph_d (X u):HasDerivAt (Ph X) (Real.exp (-X*u^2)) u:=(Continuous.integral_hasStrictDerivAt (f:=fun t=>Real.exp (-X*t^2)) (by fun_prop) 0 u).hasDerivAt
lemma F0e (X):F0 X=Ph X 1:=by
  unfold F0;split_ifs with h
  --> h : X < 1e-6  ⊢ boys 0 X = Ph X 1
  · simp [boys,Ph]
  --> h : ¬X < 1e-6  ⊢ √(Real.pi / X) / 2 * erf √X = Ph X 1
  have x:0< X:=by linarith
  have:=intervalIntegral.integral_comp_mul_left (a:=0) (b:=1) (fun t=>Real.exp (-t^2)) (Real.sqrt_pos.2 x).ne'
  --> this : ∫ (x : ℝ) in 0..1, Real.exp (-(√X * x) ^ 2) = (√X)⁻¹ • ∫ (x : ℝ) in √X * 0..√X * 1, Real.exp (-x ^ 2)
  simp [mul_pow,Real.sq_sqrt x.le] at this
  --> this : ∫ (x : ℝ) in 0..1, Real.exp (-(X * x ^ 2)) = (√X)⁻¹ * ∫ (x : ℝ) in 0..√X, Real.exp (-x ^ 2)
  simp only [Ph,neg_mul,this,Numerics.erf,Real.sqrt_div Real.pi_pos.le];field_simp
lemma sq_d (hp:0< p) (t:ℝ):HasDerivAt (fun t=>√(p+t^2)) (t/√(p+t^2)) t:=
  (((hasDerivAt_pow 2 t).const_add p).sqrt (by positivity)).congr_deriv (by simp;/-> ⊢ 2 * t / (2 * √(p + t ^ 2)) = t / √(p + t ^ 2) -/ ring)
lemma sq_t (p:ℝ):Tendsto (fun t:ℝ=>p+t^2) atTop atTop:=tendsto_atTop_add_const_left _ _ (tendsto_pow_atTop two_ne_zero)
lemma avR (hp:0< p) (P:Space) {a b:ℝ} (ha:0≤ a) (hb:0≤ b):HI (fun x=>(a+b*‖x‖^2)/‖x‖*Ga p P x)
   (p32 (Real.pi/p)*(2/√Real.pi*√p)*((a+b/p*(1/2+p*‖P‖^2))*F0 (p*‖P‖^2)+b/p/2*Real.exp (-(p*‖P‖^2)))):=by
  let X:=p*‖P‖^2
  have W (u:ℝ):=(((Ph_d X u).const_mul (a+b/p*(1/2+X))).fun_add ((((hasDerivAt_id' u).fun_sub ((hasDerivAt_pow 3 u).div_const 2)).fun_mul ((hasDerivAt_pow 2 u).const_mul (-X)).exp).const_mul (b/p))).const_mul (p32 (Real.pi/p)*(2/√Real.pi*√p))
  --> W : ∀ (u : ℝ), HasDerivAt (fun y => p32 (Real.pi / p) * (2 / √Real.pi * √p) * ((a + b / p * (1 / 2 + X)) * Ph X y + b / p * ((y - y ^ 3 / 2) * Real.exp (-X * y ^ 2)))) (p32 (Real.pi / p) * (2 / √Real.pi * √p) * ((a + b / p * (1 / 2 + X)) * Real.exp (-X * u ^ 2) + b / p * ((1 - ↑3 * u ^ (3 - 1) / 2) * Real.exp (-X * u ^ 2) + (u - u ^ 3 / 2) * (Real.exp (-X * u ^ 2) * (-X * (↑2 * u ^ (2 - 1))))))) u
  have U (t:ℝ):=(hasDerivAt_id' t).fun_div (sq_d hp t) (by positivity)
  --> U : ∀ (t : ℝ), HasDerivAt (fun y => y / √(p + y ^ 2)) ((1 * √(p + t ^ 2) - t * (t / √(p + t ^ 2))) / √(p + t ^ 2) ^ 2) t
  have T:Tendsto (fun t=>t/√(p+t^2)) atTop (𝓝 1):=by
    have:=(((sq_t p).const_div_atTop p).const_sub 1).sqrt
    --> this : Tendsto (fun x => √(1 - p / (p + x ^ 2))) atTop (𝓝 √(1 - 0))
    simp only [sub_zero,Real.sqrt_one] at this
    --> this : Tendsto (fun x => √(1 - p / (p + x ^ 2))) atTop (𝓝 1)
    refine this.congr' ((eventually_gt_atTop 0).mono fun t ht=>?_)
    --> t : ℝ;  ht : 0 < t  ⊢ √(1 - p / (p + t ^ 2)) = (fun t => t / √(p + t ^ 2)) t
    dsimp only;/-> ⊢ √(1 - p / (p + t ^ 2)) = t / √(p + t ^ 2) -/ rw [show 1-p/(p+t^2)=t^2/(p+t^2) by field_simp;ring,Real.sqrt_div (sq_nonneg _),Real.sqrt_sq ht.le]
  refine (mix (fun t=>(avQ hp (sq_nonneg t) P a b).mul (2/√Real.pi)) (by fun_prop) (fun t _ x=>by unfold Ga;/-> t : ℝ;  x✝ : t > 0;  x : Space  ⊢ 0 ≤ 2 / √Real.pi * ((a + b * ‖x‖ ^ 2) * Real.exp (-(t ^ 2 * ‖x‖ ^ 2)) * Real.exp (-p * ‖x - P‖ ^ 2)) -/ positivity)
    (fun t=>((W _).comp t (U t)).congr_deriv ?_) ((W 1).continuousAt.tendsto.comp T) (fun x hx=>?_)).cg (fun _=>rfl) ?_
  --> t : ℝ  ⊢ (long)
  · have s:0< p+t^2:=by positivity
    have e:-X*(t/√(p+t^2))^2= -(t^2*(p/(p+t^2))*‖P‖^2):=by rw [div_pow,Real.sq_sqrt s.le];simp only [X];/-> ⊢ -(p * ‖P‖ ^ 2) * (t ^ 2 / (p + t ^ 2)) = -(t ^ 2 * (p / (p + t ^ 2)) * ‖P‖ ^ 2) -/ ring
    simp only [e,kG];generalize Real.exp _=E;generalize p32 (Real.pi/p)=C
    --> E C : ℝ
    --> ⊢ C * (2 / √Real.pi * √p) * ((a + b / p * (1 / 2 + X)) * E + b / p * ((1 - ↑3 * (t / √(p + t ^ 2)) ^ (3 - 1) / 2) * E + (t / √(p + t ^ 2) - (t / √(p + t ^ 2)) ^ 3 / 2) * (E * (-X * (↑2 * (t / √(p + t ^ 2)) ^ (2 - 1)))))) * ((1 * √(p + t ^ 2) - t * (t / √(p + t ^ 2))) / √(p + t ^ 2) ^ 2) = 2 / √Real.pi * (C * (p32 (p / (p + t ^ 2)) * E * (a + b * ((p / (p + t ^ 2)) ^ 2 * ‖P‖ ^ 2 + 3 / (2 * (p + t ^ 2))))))
    simp only [p32,Real.sqrt_div hp.le,X];generalize √p=r
    --> r : ℝ
    --> ⊢ C * (2 / √Real.pi * r) * ((a + b / p * (1 / 2 + p * ‖P‖ ^ 2)) * E + b / p * (… + … * (E * (-(p * ‖P‖ ^ 2) * (↑2 * (t / √(p + t ^ 2)) ^ (2 - 1)))))) * … = 2 / √Real.pi * (C * (p / (p + t ^ 2) * (r / √(p + t ^ 2)) * E * …))
    have h:=Real.sq_sqrt s.le;have k:=Real.sqrt_pos.2 s
    --> h : √(p + t ^ 2) ^ 2 = p + t ^ 2;  k : 0 < √(p + t ^ 2)
    generalize √(p+t^2)=w at h k
    --> w : ℝ;  h : w ^ 2 = p + t ^ 2;  k : 0 < w
    --> ⊢ C * (2 / √Real.pi * r) * (… + b / p * ((1 - ↑3 * (t / w) ^ (3 - 1) / 2) * E + (t / w - (t / w) ^ 3 / 2) * (E * (-(p * ‖P‖ ^ 2) * (↑2 * (t / w) ^ (2 - 1)))))) * ((1 * w - t * (t / w)) / w ^ 2) = 2 / √Real.pi * (C * (p / (p + t ^ 2) * (r / w) * E * …))
    rw [←h];norm_num;field_simp
    --> ⊢ C * r * E * ((2 * a * p + b * (1 + 2 * p * ‖P‖ ^ 2)) * w ^ 4 + b * (w ^ 2 * (2 * w ^ 2 - 3 * t ^ 2) + -(2 * p * ‖P‖ ^ 2 * t ^ 2 * (2 * w ^ 2 - t ^ 2)))) * (w ^ 2 - t ^ 2) = C * r * p ^ 2 * E * (2 * a * w ^ 4 + b * (2 * p ^ 2 * ‖P‖ ^ 2 + 3 * w ^ 2))
    rw [show p=w^2-t^2 by linarith];/-> ⊢ C * r * E * ((2 * a * (w ^ 2 - t ^ 2) + b * (1 + 2 * (w ^ 2 - t ^ 2) * ‖P‖ ^ 2)) * w ^ 4 + b * (w ^ 2 * (2 * w ^ 2 - 3 * t ^ 2) + -(2 * (w ^ 2 - t ^ 2) * ‖P‖ ^ 2 * t ^ 2 * (2 * w ^ 2 - t ^ 2)))) * (w ^ 2 - t ^ 2) = C * r * (w ^ 2 - t ^ 2) ^ 2 * E * (2 * a * w ^ 4 + b * (2 * (w ^ 2 - t ^ 2) ^ 2 * ‖P‖ ^ 2 + 3 * w ^ 2)) -/ ring
  --> x : Space;  hx : x ≠ 0
  --> ⊢ ∫ (t : ℝ) in Set.Ioi 0, 2 / √Real.pi * ((a + b * ‖x‖ ^ 2) * Real.exp (-(t ^ 2 * ‖x‖ ^ 2)) * Ga p P x) = (a + b * ‖x‖ ^ 2) / ‖x‖ * Ga p P x
  · have n:=norm_pos_iff.2 hx
    --> n : 0 < ‖x‖
    simp only [integral_const_mul,integral_mul_const,show ∀t:ℝ,-(t^2*‖x‖^2)= -‖x‖^2*t^2 from fun t=>by ring,integral_gaussian_Ioi]
    --> ⊢ 2 / √Real.pi * ((a + b * ‖x‖ ^ 2) * (√(Real.pi / ‖x‖ ^ 2) / 2) * Ga p P x) = (a + b * ‖x‖ ^ 2) / ‖x‖ * Ga p P x
    rw [Real.sqrt_div Real.pi_pos.le,Real.sqrt_sq n.le];/-> ⊢ 2 / √Real.pi * ((a + b * ‖x‖ ^ 2) * (√Real.pi / ‖x‖ / 2) * Ga p P x) = (a + b * ‖x‖ ^ 2) / ‖x‖ * Ga p P x -/ field_simp
  --> ⊢ … * ((a + b / p * (1 / 2 + X)) * Ph X 1 + b / p * ((1 - 1 ^ 3 / 2) * Real.exp (-X * 1 ^ 2))) - ((fun y => p32 (Real.pi / p) * (2 / √Real.pi * √p) * ((a + b / p * (1 / 2 + X)) * Ph X y + b / p * ((y - y ^ 3 / 2) * Real.exp (-X * y ^ 2)))) ∘ fun y => y / √(p + y ^ 2)) 0 = p32 (Real.pi / p) * (2 / √Real.pi * √p) * …
  · simp [F0e,X,show ∀X,Ph X 0=0 by simp [Ph],-mul_eq_mul_left_iff];/-> ⊢ … * ((a + b / p * (2⁻¹ + p * ‖P‖ ^ 2)) * Ph (p * ‖P‖ ^ 2) 1 + b / p * ((1 - 2⁻¹) * Real.exp (-(p * ‖P‖ ^ 2)))) = … * ((a + b / p * (2⁻¹ + p * ‖P‖ ^ 2)) * Ph (p * ‖P‖ ^ 2) 1 + …) -/ ring
lemma avU (hp:0< p) (P:Space):HI (fun x=>1/‖x‖*Ga p P x) (p32 (Real.pi/p)*kU p (‖P‖^2)):=
  (avR hp P zero_le_one le_rfl).cg (by simp) (by simp only [kU,Real.sqrt_div hp.le];/-> ⊢ p32 (Real.pi / p) * (2 / √Real.pi * √p) * ((1 + 0 / p * (1 / 2 + p * ‖P‖ ^ 2)) * F0 (p * ‖P‖ ^ 2) + 0 / p / 2 * Real.exp (-(p * ‖P‖ ^ 2))) = p32 (Real.pi / p) * (2 * (√p / √Real.pi) * F0 (p * ‖P‖ ^ 2)) -/ ring)
lemma av1 (hp:0< p) (P:Space):HI (fun x=>‖x‖*Ga p P x) (p32 (Real.pi/p)*(((2*p*‖P‖^2+1)*F0 (p*‖P‖^2)+Real.exp (-(p*‖P‖^2)))/√(p*Real.pi))):=
  (avR hp P le_rfl zero_le_one).cg (by simp [sq]) (by rw [Real.sqrt_mul hp.le];field_simp;rw [Real.sq_sqrt hp.le];/-> ⊢ p32 (Real.pi / p) * p * ((p * 2 * 0 + (1 + p * 2 * ‖P‖ ^ 2)) * F0 (p * ‖P‖ ^ 2) + Real.exp (-(p * ‖P‖ ^ 2))) = p * p32 (Real.pi / p) * (F0 (p * ‖P‖ ^ 2) * (p * 2 * ‖P‖ ^ 2 + 1) + Real.exp (-(p * ‖P‖ ^ 2))) -/ ring)
lemma av2 (hp:0< p) (P:Space):HI (fun x=>1/‖x‖^2*Ga p P x) (p32 (Real.pi/p)*k2 p (‖P‖^2)):=by
  let X:=p*‖P‖^2
  have W (u:ℝ):=(Ph_d (-X) u).const_mul (-p32 (Real.pi/p)*2*p*Real.exp (-X))
  --> W : ∀ (u : ℝ), HasDerivAt (fun y => -p32 (Real.pi / p) * 2 * p * Real.exp (-X) * Ph (-X) y) (-p32 (Real.pi / p) * 2 * p * Real.exp (-X) * Real.exp (- -X * u ^ 2)) u
  have U (t:ℝ):=(hasDerivAt_const t √p).fun_div (sq_d hp t) (by positivity)
  --> U : ∀ (t : ℝ), HasDerivAt (fun y => √p / √(p + y ^ 2)) ((0 * √(p + t ^ 2) - √p * (t / √(p + t ^ 2))) / √(p + t ^ 2) ^ 2) t
  have T:Tendsto (fun t=>√p/√(p+t^2)) atTop (𝓝 0):=(Real.tendsto_sqrt_atTop.comp (sq_t p)).const_div_atTop _
  refine (mix (fun t=>(avG hp (sq_nonneg t) P).mul (2*t)) (by fun_prop) (fun t _ x=>by unfold Ga;/-> t : ℝ;  x✝ : t > 0;  x : Space  ⊢ 0 ≤ 2 * t * (Real.exp (-(t ^ 2 * ‖x‖ ^ 2)) * Real.exp (-p * ‖x - P‖ ^ 2)) -/ positivity)
    (fun t=>((W _).comp t (U t)).congr_deriv ?_) ((W 0).continuousAt.tendsto.comp T) (fun x hx=>?_)).cg (fun _=>rfl) ?_
  --> t : ℝ
  --> ⊢ -p32 (Real.pi / p) * 2 * p * Real.exp (-X) * Real.exp (- -X * (√p / √(p + t ^ 2)) ^ 2) * ((0 * √(p + t ^ 2) - √p * (t / √(p + t ^ 2))) / √(p + t ^ 2) ^ 2) = 2 * t * (p32 (Real.pi / p) * kG (t ^ 2) p (‖P‖ ^ 2))
  · have s:0< p+t^2:=by positivity
    have e:-(t^2*(p/(p+t^2))*‖P‖^2)= -X+ - -X*(√p/√(p+t^2))^2:=by rw [div_pow,Real.sq_sqrt s.le,Real.sq_sqrt hp.le];simp only [X];field_simp;/-> ⊢ -(t ^ 2 * ‖P‖ ^ 2) = ‖P‖ ^ 2 * (-(p + t ^ 2) + p) -/ ring
    simp only [kG,e,Real.exp_add,p32,Real.sqrt_div hp.le,Real.sq_sqrt s.le];/-> ⊢ -(Real.pi / p * √(Real.pi / p)) * 2 * p * Real.exp (-X) * … * (… / (p + t ^ 2)) = 2 * t * (Real.pi / p * √(Real.pi / p) * (p / (p + t ^ 2) * (√p / √(p + t ^ 2)) * (Real.exp (-X) * Real.exp (- -X * (√p / √(p + t ^ 2)) ^ 2)))) -/ ring
  --> x : Space;  hx : x ≠ 0
  --> ⊢ ∫ (t : ℝ) in Set.Ioi 0, 2 * t * (Real.exp (-(t ^ 2 * ‖x‖ ^ 2)) * Ga p P x) = 1 / ‖x‖ ^ 2 * Ga p P x
  · have n:=norm_pos_iff.2 hx
    --> n : 0 < ‖x‖
    have:=integral_Ioi_of_hasDerivAt_of_nonneg' (a:=0) (g':=fun t=>2*t*(Real.exp (-(t^2*‖x‖^2))*Ga p P x)) (fun t _=>(((hasDerivAt_pow 2 t).mul_const (‖x‖^2)).fun_neg.exp.mul_const (-Ga p P x/‖x‖^2)).congr_deriv (by simp;/-> t : ℝ;  x✝ : t ∈ Set.Ici 0  ⊢ -(Real.exp (-(t ^ 2 * ‖x‖ ^ 2)) * (2 * t * ‖x‖ ^ 2) * (-Ga p P x / ‖x‖ ^ 2)) = … -/ field_simp))
      (fun t (ht:0< t)=>by unfold Ga;positivity) ((Real.tendsto_exp_neg_atTop_nhds_zero.comp ((tendsto_pow_atTop two_ne_zero).atTop_mul_const (pow_pos n 2))).mul_const _)
    --> this : ∫ (x_1 : ℝ) in Set.Ioi 0, 2 * x_1 * (Real.exp (-(x_1 ^ 2 * ‖x‖ ^ 2)) * Ga p P x) = 0 * (-Ga p P x / ‖x‖ ^ 2) - Real.exp (-(0 ^ 2 * ‖x‖ ^ 2)) * (-Ga p P x / ‖x‖ ^ 2)
    rw [this];simp;/-> ⊢ -(-Ga p P x / ‖x‖ ^ 2) = (‖x‖ ^ 2)⁻¹ * Ga p P x -/ ring
  --> ⊢ -p32 (Real.pi / p) * 2 * p * Real.exp (-X) * Ph (-X) 0 - ((fun y => -p32 (Real.pi / p) * 2 * p * Real.exp (-X) * Ph (-X) y) ∘ fun y => √p / √(p + y ^ 2)) 0 = p32 (Real.pi / p) * k2 p (‖P‖ ^ 2)
  · simp [Ph,k2,boys,X,(Real.sqrt_pos.2 hp).ne'];/-> ⊢ p32 (Real.pi / p) * 2 * p * Real.exp (-(p * ‖P‖ ^ 2)) * ∫ (t : ℝ) in 0..1, Real.exp (p * ‖P‖ ^ 2 * t ^ 2) = p32 (Real.pi / p) * (2 * p * Real.exp (-(p * ‖P‖ ^ 2)) * ∫ (t : ℝ) in 0..1, Real.exp (p * ‖P‖ ^ 2 * t ^ 2)) -/ ring
lemma av12 {K:Space→ℝ} {k:ℝ→ℝ→ℝ} (m:Measurable K) (h:∀{p},0< p→∀P,HI (fun x=>K x*Ga p P x) (p32 (Real.pi/p)*k p (‖P‖^2))) (hp:0< p) (hq:0< q) (P Q:Space):
   HI (fun z:Space×Space=>K (z.1-z.2)*(Ga p P z.1*Ga q Q z.2)) (p32 (Real.pi/p)*p32 (Real.pi/q)*k (p*q/(p+q)) (‖P-Q‖^2)):=by
  have s:0< p+q:=by positivity
  have a (x):HI (fun y=>Ga p P (x+y)*Ga q Q y) (Ga (p*q/(p+q)) (P-Q) x*p32 (Real.pi/(p+q))):=by
    refine ((Ga_i s (mid p q (P-x) Q)).mul _).cg (fun y=>?_) rfl
    --> y : Space
    --> ⊢ Ga (p * q / (p + q)) (P - Q) x * Ga (p + q) (mid p q (P - x) Q) y = Ga p P (x + y) * Ga q Q y
    simp only [Ga,←Real.exp_add,nsq,mid];congr 1;simp;field_simp;ring
  have b:=h (p:=p*q/(p+q)) (by positivity) (P-Q)
  --> b : HI (fun x => K x * Ga (p * q / (p + q)) (P - Q) x) (p32 (Real.pi / (p * q / (p + q))) * k (p * q / (p + q)) (‖P - Q‖ ^ 2))
  have I:Integrable (fun z:Space×Space=>K z.1*(Ga p P (z.1+z.2)*Ga q Q z.2)) (volume.prod volume):=by
    refine (integrable_prod_iff (Measurable.aestronglyMeasurable (by fun_prop))).2 ⟨.of_forall fun x=>((a x).mul (K x)).i,?_⟩
    --> ⊢ Integrable (fun x => ∫ (y : Space), ‖K (x, y).1 * (Ga p P ((x, y).1 + (x, y).2) * Ga q Q (x, y).2)‖) volume
    simpa only [norm_mul,Real.norm_of_nonneg (Ga_pos _ _ _).le,integral_const_mul,(a _).e,mul_assoc] using b.i.norm.mul_const (p32 (Real.pi/(p+q)))
  have M:=measurePreserving_sub_prod (volume:Measure Space) volume
  --> M : MeasurePreserving (fun z => (z.1 - z.2, z.2)) (volume.prod volume) (volume.prod volume)
  constructor
  --> ⊢ Integrable (fun z => K (z.1 - z.2) * (Ga p P z.1 * Ga q Q z.2)) volume
  · simpa [Function.comp_def,Measure.volume_eq_prod] using M.integrable_comp_of_integrable I
  --> ⊢ ∫ (x : Space × Space), K (x.1 - x.2) * (Ga p P x.1 * Ga q Q x.2) = … * k (p * q / (p + q)) (‖P - Q‖ ^ 2)
  have:=integral_map M.measurable.aemeasurable (M.map_eq.symm ▸ I.1)
  --> this : ∫ (y : Space × Space), K y.1 * (Ga p P (y.1 + y.2) * Ga q Q y.2) ∂Measure.map (fun z => (z.1 - z.2, z.2)) (volume.prod volume) = ∫ (x : Space × Space), K (x.1 - x.2, x.2).1 * (Ga p P ((x.1 - x.2, x.2).1 + (x.1 - x.2, x.2).2) * Ga q Q (x.1 - x.2, x.2).2) ∂volume.prod volume
  simp only [M.map_eq,sub_add_cancel] at this
  --> this : ∫ (y : Space × Space), … ∂volume.prod volume = ∫ (x : Space × Space), K (x.1 - x.2) * (Ga p P x.1 * Ga q Q x.2) ∂volume.prod volume
  rw [Measure.volume_eq_prod,←this,integral_prod _ I];simp only [integral_const_mul,(a _).e]
  --> ⊢ ∫ (x : Space), K x * (Ga (p * q / (p + q)) (P - Q) x * p32 (Real.pi / (p + q))) = …
  simp only [←mul_assoc,integral_mul_const,b.e]
  --> ⊢ p32 (Real.pi / (p * q / (p + q))) * k (p * q / (p + q)) (‖P - Q‖ ^ 2) * p32 (Real.pi / (p + q)) = …
  rw [mul_right_comm,p32m (by positivity),p32m (by positivity)];congr 2;/-> ⊢ Real.pi / (p * q / (p + q)) * (Real.pi / (p + q)) = Real.pi / p * (Real.pi / q) -/ field_simp

end
noncomputable section open MeasureTheory Numerics Finset Filter Topology --A
def Dv (d:Fin 3) (f:Space→ℝ) (x:Space):ℝ:=fderiv ℝ f x (EuclideanSpace.single d 1)
structure Nice (f:Space→ℝ):Prop where
  c: ContDiff ℝ 1 f
  b: ∃C,∀x,|f x|≤ C
  l: L2 f
  d: ∀d,L2 (Dv d f)
variable {f g:Space→ℝ} {p q:ℝ}
lemma Nice.df (h:Nice f):Differentiable ℝ f:=h.c.differentiable one_ne_zero
lemma Dv_c (h:ContDiff ℝ 1 f) (d):Continuous (Dv d f):=(h.continuous_fderiv one_ne_zero).clm_apply continuous_const
lemma Dv_add (h:Differentiable ℝ f) (k:Differentiable ℝ g) (d x):Dv d (fun x=>f x+g x) x=Dv d f x+Dv d g x:=by simp [Dv,fderiv_fun_add (h x) (k x)]
lemma Dv_mul (h:Differentiable ℝ f) (k:Differentiable ℝ g) (d x):Dv d (fun x=>f x*g x) x=f x*Dv d g x+Dv d f x*g x:=by simp [Dv,fderiv_fun_mul (h x) (k x)];ring
lemma Dv_cm (h:Differentiable ℝ f) (c:ℝ) (d x):Dv d (fun x=>c*f x) x=c*Dv d f x:=by simp [Dv,fderiv_const_mul (h x)]
lemma Nice.cs (h:ContDiff ℝ 1 f) (k:HasCompactSupport f):Nice f:=
  ⟨h,h.continuous.bounded_above_of_compact_support k,⟨h.continuous.memLp_of_hasCompactSupport k⟩,fun d=>⟨(Dv_c h d).memLp_of_hasCompactSupport (k.fderiv_apply ℝ _)⟩⟩
lemma Nice.add (h:Nice f) (k:Nice g):Nice fun x=>f x+g x:=by
  obtain ⟨a,ha⟩:=h.b;obtain ⟨b,hb⟩:=k.b
  --> a : ℝ;  ha : ∀ (x : Space), |f x| ≤ a;  b : ℝ;  hb : ∀ (x : Space), |g x| ≤ b
  exact ⟨h.c.add k.c,⟨a+b,fun x=>(abs_add_le _ _).trans (add_le_add (ha x) (hb x))⟩,h.l.add k.l,fun d=>((h.d d).add (k.d d)).cg fun x=>(Dv_add h.df k.df d x).symm⟩
lemma Nice.mul (h:Nice f) (c:ℝ):Nice fun x=>c*f x:=by
  obtain ⟨a,ha⟩:=h.b
  --> a : ℝ;  ha : ∀ (x : Space), |f x| ≤ a
  exact ⟨contDiff_const.mul h.c,⟨|c| *a,fun x=>by rw [abs_mul];gcongr;exact ha x⟩,h.l.mul c,fun d=>((h.d d).mul c).cg fun x=>(Dv_cm h.df c d x).symm⟩
lemma Nice.sum {ι} (s:Finset ι) {f:ι→Space→ℝ} (h:∀i∈s,Nice (f i)):Nice fun x=>∑ i∈s,f i x := …  -- left out, as it's much like another proof
lemma Nice.cl (h:Nice f) (A:Space):L2 fun x=>1/‖x-A‖*f x:=by
  obtain ⟨C,hC⟩:=h.b
  --> C : ℝ;  hC : ∀ (x : Space), |f x| ≤ C
  have c:=h.c.continuous
  --> c : Continuous f
  refine .of (by fun_prop) (((((av2 one_pos 0).sh A).mul (C^2*Real.exp 1)).add (h.l.hi h.l)).i.mono' (Measurable.aestronglyMeasurable (by fun_prop)) (.of_forall fun x=>?_))
  --> x : Space
  --> ⊢ ‖(1 / ‖x - A‖ * f x) ^ 2‖ ≤ C ^ 2 * Real.exp 1 * (1 / ‖x - A‖ ^ 2 * Ga 1 0 (x - A)) + f x * f x
  rw [Real.norm_of_nonneg (sq_nonneg _),mul_pow,div_pow,one_pow,Ga,sub_zero]
  --> ⊢ 1 / ‖x - A‖ ^ 2 * f x ^ 2 ≤ C ^ 2 * Real.exp 1 * (1 / ‖x - A‖ ^ 2 * Real.exp (-1 * ‖x - A‖ ^ 2)) + f x * f x
  have r:=sq_nonneg ‖x-A‖;generalize ‖x-A‖^2=v at r
  --> v : ℝ;  r : 0 ≤ v  ⊢ 1 / v * f x ^ 2 ≤ C ^ 2 * Real.exp 1 * (1 / v * Real.exp (-1 * v)) + f x * f x
  rcases le_total v 1 with k|k
  --> k : v ≤ 1
  · have a:1≤ Real.exp 1*Real.exp (-1*v):=by rw [←Real.exp_add];apply Real.one_le_exp;/-> ⊢ 0 ≤ 1 + -1 * v -/ linarith
    have b:f x^2≤ C^2:=sq_le_sq.2 ((hC x).trans (le_abs_self _))
    have:1/v*f x^2*1≤1/v*C^2*(Real.exp 1*Real.exp (-1*v)):=mul_le_mul (mul_le_mul_of_nonneg_left b (by positivity)) a zero_le_one (by positivity)
    nlinarith [sq_nonneg (f x)]
  --> k : 1 ≤ v
  · refine le_add_of_nonneg_of_le (by positivity) ?_
    --> ⊢ 1 / v * f x ^ 2 ≤ f x * f x
    nlinarith [div_le_one_of_le₀ k r,sq_nonneg (f x)]
lemma Ga_s (p c) {n}:ContDiff ℝ n (Ga p c):=(contDiff_const.mul ((contDiff_id.sub contDiff_const).norm_sq ℝ)).exp
lemma Ga_d (p c d x):Dv d (Ga p c) x= -2*p*(x d-c d)*Ga p c x:=by
  have:HasFDerivAt (Ga p c) _ x:=((((hasFDerivAt_id x).sub_const c).norm_sq).const_mul (-p)).exp
  rw [Dv,this.fderiv];simp [Ga,EuclideanSpace.inner_single_right];ring
lemma Ga_l (hp:0< p) (P:Space) (i) (a b c:ℝ):L2 fun x:Space=>(a+b*(x i-P i)+c*(x i-P i)^2)*Ga p P x:=
  .of (by fun_prop) ((mom2 (add_pos hp hp) P i i a b c a b c).cg (fun x=>by simp only [Ga,neg_add,add_mul (-p),Real.exp_add];ring) rfl).i
lemma Ga_n (hp:0< p) (P):Nice (Ga p P):=⟨Ga_s _ _,⟨1,fun x=>by simp [Ga];positivity⟩,(Ga_l hp P 0 1 0 0).cg (by simp),fun d=>(Ga_l hp P d 0 (-2*p) 0).cg (by simp [Ga_d])⟩
def TG (p:ℝ) (P x:Space):ℝ:=(3*p+ -2*p^2*‖x-P‖^2)*Ga p P x
lemma TG_e (p P x):∑ i,(p+0*(x i-P i)+ -2*p^2*(x i-P i)^2)*Ga p P x=TG p P x:=by simp [TG,nsq,Fin.sum_univ_three];/-> ⊢ (p + -(2 * p ^ 2 * (x.ofLp 0 - P.ofLp 0) ^ 2)) * Ga p P x + (p + -(2 * p ^ 2 * (x.ofLp 1 - P.ofLp 1) ^ 2)) * Ga p P x + (p + -(2 * p ^ 2 * (x.ofLp 2 - P.ofLp 2) ^ 2)) * Ga p P x = (3 * p + -(2 * p ^ 2 * ((x.ofLp 0 - P.ofLp 0) ^ 2 + (x.ofLp 1 - P.ofLp 1) ^ 2 + (x.ofLp 2 - P.ofLp 2) ^ 2))) * Ga p P x -/ ring
lemma TG_l (hp:0< p) (P):L2 (TG p P):=(L2.sum _ fun i _=>Ga_l hp P i _ _ _).cg (TG_e p P)
def kin (f g:Space→ℝ):ℝ:=∑ d,1/2*ip (Dv d f) (Dv d g)
lemma Nice.ki (h:Nice f) (k:Nice g):HI (fun x=>∑ d,1/2*(Dv d f x*Dv d g x)) (kin f g):=HI.sum _ fun d _=>((h.d d).hi (k.d d)).mul _
lemma TG_k (hp:0< p) (P) (h:Nice f):kin (Ga p P) f=ip (TG p P) f:=by
  have n:=Ga_n hp P
  --> n : Nice (Ga p P)
  have l (i):=(Ga_l hp P i p 0 (-2*p^2)).hi h.l
  --> l : ∀ (i : Fin 3), HI (fun x => (p + 0 * (x.ofLp i - P.ofLp i) + -2 * p ^ 2 * (x.ofLp i - P.ofLp i) ^ 2) * Ga p P x * f x) (ip (fun x => (p + 0 * (x.ofLp i - P.ofLp i) + -2 * p ^ 2 * (x.ofLp i - P.ofLp i) ^ 2) * Ga p P x) f)
  rw [←(HI.sum univ fun i _=>l i).eq ((TG_l hp P).hi h.l) (fun x=>by rw [←sum_mul,TG_e])]
  --> ⊢ kin (Ga p P) f = ∑ i, ip (fun x => (p + 0 * (x.ofLp i - P.ofLp i) + -2 * p ^ 2 * (x.ofLp i - P.ofLp i) ^ 2) * Ga p P x) f
  refine Finset.sum_congr rfl fun d _=>?_
  --> d : Fin 3;  x✝ : d ∈ univ
  --> ⊢ 1 / 2 * ip (Dv d (Ga p P)) (Dv d f) = ip (fun x => (p + 0 * (x.ofLp d - P.ofLp d) + -2 * p ^ 2 * (x.ofLp d - P.ofLp d) ^ 2) * Ga p P x) f
  have a (x:Space):HasFDerivAt (fun x:Space=> -2*p*(x d-P d)) _ x:=(((EuclideanSpace.proj d:Space→L[ℝ]ℝ).hasFDerivAt).sub_const (P d)).const_mul (-2*p)
  --> a : ∀ (x : Space), HasFDerivAt (fun x => -2 * p * (x.ofLp d - P.ofLp d)) ((-2 * p) • EuclideanSpace.proj d) x
  have a':Differentiable ℝ _:=fun x=>(a x).differentiableAt
  --> a' : Differentiable ℝ fun x => -2 * p * (x.ofLp d - P.ofLp d)
  have e:=funext (Ga_d p P d)
  --> e : Dv d (Ga p P) = fun x => -2 * p * (x.ofLp d - P.ofLp d) * Ga p P x
  have b:Differentiable ℝ (Dv d (Ga p P)):=e ▸ a'.mul n.df
  have I:=((l d).mul (-2)).cg (g:=fun x=>Dv d (Dv d (Ga p P)) x*f x) (fun x=>by rw [e,Dv_mul a' n.df,Ga_d,Dv,(a x).fderiv];simp;ring) rfl
  --> I : HI (fun x => Dv d (Dv d (Ga p P)) x * f x) (-2 * ip (fun x => (p + 0 * (x.ofLp d - P.ofLp d) + -2 * p ^ 2 * (x.ofLp d - P.ofLp d) ^ 2) * Ga p P x) f)
  have:ip (Dv d (Ga p P)) (Dv d f)= -∫ x,Dv d (Dv d (Ga p P)) x*f x:=
    integral_mul_fderiv_eq_neg_fderiv_mul_of_integrable I.i ((n.d d).hi (h.d d)).i ((n.d d).hi h.l).i (fun x _=>b x) (fun x _=>h.df x)
  rw [this,I.e];/-> ⊢ 1 / 2 * -(-2 * …) = ip (fun x => (p + 0 * (x.ofLp d - P.ofLp d) + -2 * p ^ 2 * (x.ofLp d - P.ofLp d) ^ 2) * Ga p P x) f -/ ring
def vec (f:ℕ→ℝ):Space:=WithLp.toLp 2 fun d=>f d
def Nu (A:ℕ):Space:=vec (nuc A)
def Vn (x:Space):ℝ:=∑ A ∈ Finset.range (6),1/‖x-Nu A‖
def Uu (x:Space):ℝ:=uu (‖x‖^2)
@[fun_prop] lemma Uu_c:Continuous Uu:=by unfold Uu uu;/-> ⊢ Continuous fun x => 35e-3 * (1 - 2 * (1 - Real.exp (-(6e-2 * ‖x‖ ^ 2))) ^ 12) -/ fun_prop
lemma uu_anti (h:0≤ p) (k:p≤ q):uu q≤ uu p:=by
  have:0≤1-Real.exp (-(0.06*p)):=by simp;/-> ⊢ 0 ≤ 6e-2 * p -/ positivity
  unfold uu;/-> ⊢ 35e-3 * (1 - 2 * (1 - Real.exp (-(6e-2 * q))) ^ 12) ≤ 35e-3 * (1 - 2 * (1 - Real.exp (-(6e-2 * p))) ^ 12) -/ gcongr
lemma Uu_b (x):|Uu x|≤0.035:=by
  have a:0≤1-Real.exp (-(0.06*‖x‖^2)):=by simp;/-> ⊢ 0 ≤ 6e-2 * ‖x‖ ^ 2 -/ positivity
  have b:=pow_le_one₀ (n:=12) a (sub_le_self _ (Real.exp_pos _).le)
  --> b : (1 - Real.exp (-(6e-2 * ‖x‖ ^ 2))) ^ 12 ≤ 1
  have:=pow_nonneg a 12
  --> this : 0 ≤ (1 - Real.exp (-(6e-2 * ‖x‖ ^ 2))) ^ 12
  unfold Uu uu;generalize (1-Real.exp _)^12=t at *;rw [abs_le];/-> t : ℝ;  b : t ≤ 1;  this : 0 ≤ t  ⊢ -35e-3 ≤ 35e-3 * (1 - 2 * t) ∧ 35e-3 * (1 - 2 * t) ≤ 35e-3 -/ constructor<;>linarith
lemma Nice.vn (h:Nice f):L2 fun x=>Vn x*f x:=(L2.sum (range 6) fun A _=>h.cl (Nu A)).cg fun x=>by rw [Vn,sum_mul]
lemma L2.uu (h:L2 f):L2 fun x=>Uu x*f x:=h.bd Uu_c.measurable _ Uu_b
def hden (c e:ℝ) (f g:Space→ℝ) (x:Space):ℝ:=∑ d,1/2*(Dv d f x*Dv d g x)+(c*Uu x-Vn x+e)*(f x*g x)
def hf (c e:ℝ) (f g:Space→ℝ):ℝ:=∫ x,hden c e f g x
lemma Nice.h0 (h:Nice f) (k:Nice g) (c e):HI (hden c e f g) (kin f g+c*ip (fun x=>Uu x*f x) g-ip (fun x=>Vn x*f x) g+e*ip f g):=
  ((((h.ki k).add ((h.l.uu.hi k.l).mul c)).sub (h.vn.hi k.l)).add ((h.l.hi k.l).mul e)).cg (fun x=>by unfold hden;ring) rfl
lemma Nice.h (h:Nice f) (k:Nice g) (c e):HI (hden c e f g) (hf c e f g):=.of (h.h0 k c e).i
lemma hf_comm (c e f g):hf c e f g=hf c e g f:=by simp [hf,hden,mul_comm]
lemma hf_add {u} (h:Nice f) (k:Nice g) (l:Nice u) (c e):hf c e (fun x=>f x+g x) u=hf c e f u+hf c e g u:=
  (((h.h l c e).add (k.h l c e)).cg (fun x=>by simp only [hden,Dv_add h.df k.df,Fin.sum_univ_three];ring) rfl).e
lemma hf_sum {ι} (s:Finset ι) {f:ι→Space→ℝ} (h:∀i∈s,Nice (f i)) (k:Nice g) (a:ι→ℝ) (c e):hf c e (fun x=>∑ i∈s,a i*f i x) g=∑ i∈s,a i*hf c e (f i) g:=by
  refine ((HI.sum s fun i hi=>((h i hi).h k c e).mul (a i)).cg (fun x=>?_) rfl).e
  --> x : Space  ⊢ ∑ i ∈ s, a i * hden c e (f i) g x = hden c e (fun x => ∑ i ∈ s, a i * f i x) g x
  have this (d):Dv d (fun x=>∑ i∈s,a i*f i x) x=∑ i∈s,a i*Dv d (f i) x:=by
    rw [Dv,(HasFDerivAt.fun_sum fun i hi=>((h i hi).df x).hasFDerivAt.const_mul (a i)).fderiv];/-> ⊢ (∑ i ∈ s, a i • fderiv ℝ (f i) x) (EuclideanSpace.single d 1) = ∑ i ∈ s, a i * Dv d (f i) x -/ simp [Dv]
  simp only [hden,this,Fin.sum_univ_three];simp only [sum_mul,mul_sum,←sum_add_distrib];/-> ⊢ ∑ x_1 ∈ s, a x_1 * (1 / 2 * (Dv 0 (f x_1) x * Dv 0 g x) + 1 / 2 * (Dv 1 (f x_1) x * Dv 1 g x) + 1 / 2 * (Dv 2 (f x_1) x * Dv 2 g x) + (c * Uu x - Vn x + e) * (f x_1 x * g x)) = ∑ x_1 ∈ s, (1 / 2 * (a x_1 * Dv 0 (f x_1) x * Dv 0 g x) + 1 / 2 * (a x_1 * Dv 1 (f x_1) x * Dv 1 g x) + 1 / 2 * (a x_1 * Dv 2 (f x_1) x * Dv 2 g x) + (c * Uu x - Vn x + e) * (a x_1 * f x_1 x * g x)) -/ exact Finset.sum_congr rfl fun i _=>by ring
lemma ip_sum {X ι} [MeasureSpace X] (s:Finset ι) {f:ι→X→ℝ} {g:X→ℝ} (h:∀i∈s,L2 (f i)) (k:L2 g) (a:ι→ℝ):ip (fun x=>∑ i∈s,a i*f i x) g=∑ i∈s,a i*ip (f i) g:=
  ((HI.sum s fun i hi=>((h i hi).hi k).mul (a i)).cg (fun x=>by simp only [sum_mul,mul_assoc]) rfl).e
lemma dle (i j):dl i j=if i=j then 1 else 0:=by simp [dl]
lemma sr4 (f:ℕ→ℝ):∑ i ∈ Finset.range (4),f i=f 0+f 1+f 2+f 3:=by simp [sum_range_succ]
lemma sr3 (f:ℕ→ℝ):∑ i ∈ Finset.range (3),f i=f 0+f 1+f 2:=by simp [sum_range_succ]
lemma vsq (f g):‖vec f-vec g‖^2=∑ d ∈ Finset.range (3),(f d-g d)^2:=by simp [nsq,vec,sr3]
def pr (a g:ℕ):Space→ℝ:=Ga (al a) (vec (cg a g))
def tp (a g:ℕ):Space→ℝ:=TG (al a) (vec (cg a g))
def fl (g:ℕ) (x:Space):Space:=!₂[ch 1 g*x 0,x 1,ch 2 g*x 2]
lemma xo_lt (a b):xo a b<4:=by unfold xo;omega
lemma pr_fl (a) {g h:ℕ} (hg:g<4) (hh:h<4) (x):pr a g (fl h x)=pr a (xo g h) x:=by
  unfold pr Ga;congr 2
  --> ⊢ ‖fl h x - vec (cg a g)‖ ^ 2 = ‖x - vec (cg a (xo g h))‖ ^ 2
  interval_cases g<;>interval_cases h<;>simp [nsq,vec,fl,cg,ch,xo]<;>ring
variable [FF] {a b:ℕ}
lemma pr_n (h:a<404) (g):Nice (pr a g):=Ga_n (f_al a h) _
lemma pr_mul (ha:a<404) (hb:b<404) (g h x):pr a g x*pr b h x=Real.exp (-dd a g b h)*Ga (al a+al b) (vec (pc a g b h)) x:=by
  rw [pr,pr,Ga_mul (add_pos (f_al a ha) (f_al b hb)),vsq];congr 2;ext d;simp [mid,vec,pc];/-> d : Fin 3  ⊢ (al a + al b)⁻¹ * (al a * cg a g ↑d) + (al a + al b)⁻¹ * (al b * cg b h ↑d) = (al a * cg a g ↑d + al b * cg b h ↑d) / (al a + al b) -/ ring
lemma pr_av {K:Space→ℝ} {k:ℝ→ℝ→ℝ} (H:∀{p},0< p→∀P,HI (fun x=>K x*Ga p P x) (p32 (Real.pi/p)*k p (‖P‖^2))) (ha:a<404) (hb:b<404) (g h) (A:ℕ→ℝ):
   HI (fun x=>K (x-vec A)*(pr a g x*pr b h x)) (ov a g b h*k (al a+al b) (∑ d ∈ Finset.range (3),(pc a g b h d-A d)^2)):=
  (((H (add_pos (f_al a ha) (f_al b hb)) (vec (pc a g b h)-vec A)).sh (vec A)).mul (Real.exp (-dd a g b h))).cg (fun x=>by rw [pr_mul ha hb];simp only [Ga,sub_sub_sub_cancel_right];ring) (by rw [vsq,ov];/-> ⊢ Real.exp (-dd a g b h) * (p32 (Real.pi / (al a + al b)) * k (al a + al b) (∑ d ∈ range 3, (pc a g b h d - A d) ^ 2)) = p32 (Real.pi / (al a + al b)) * Real.exp (-dd a g b h) * k (al a + al b) (∑ d ∈ range 3, (pc a g b h d - A d) ^ 2) -/ ring)
lemma pr_T (ha:a<404) (hb:b<404) (g h):HI (fun x=>pr a g x*pr b h x) (ov a g b h)∧HI (fun x=>tp a g x*pr b h x) (ov a g b h*(mu a b*(3-2*dd a g b h)))∧HI (fun x=>tp a g x*tp b h x) (ov a g b h*(mu a b^2*(15-20*dd a g b h+4*dd a g b h^2))):=by
  have s:=add_pos (f_al a ha) (f_al b hb)
  --> s : 0 < al a + al b
  have M (c d e f):=(mom3 s (vec (pc a g b h)) (vec (cg a g)) (vec (cg b h)) c d e f).mul (Real.exp (-dd a g b h))
  have E (x) (u v:ℝ):Real.exp (-dd a g b h)*(u*v*Ga (al a+al b) (vec (pc a g b h)) x)=(u*pr a g x)*(v*pr b h x):=by linear_combination -u*v*pr_mul ha hb g h x
  refine ⟨(M 1 0 1 0).cg (fun x=>by rw [E];simp) ?_,(M (3*al a) (-2*al a^2) 1 0).cg (fun x=>by rw [E];simp [tp,TG,pr]) ?_,(M (3*al a) (-2*al a^2) (3*al b) (-2*al b^2)).cg (fun x=>E _ _ _) ?_⟩
  --> ⊢ Real.exp (-dd a g b h) * (p32 (Real.pi / (al a + al b)) * ((1 + 0 * (‖vec (pc a g b h) - vec (cg a g)‖ ^ 2 + 3 / (2 * (al a + al b)))) * (1 + 0 * (‖vec (pc a g b h) - vec (cg b h)‖ ^ 2 + 3 / (2 * (al a + al b)))) + 0 * 0 * ((‖vec (pc a g b h) - vec (cg a g)‖ ^ 2 + ‖vec (pc a g b h) - vec (cg b h)‖ ^ 2 - ‖vec (cg a g) - vec (cg b h)‖ ^ 2) / (al a + al b) + 3 / (2 * (al a + al b) ^ 2)))) = ov a g b h
  all_goals rw [ov];generalize Real.exp _=e;generalize p32 _=c;simp only [vsq,sr3,dd,mu,pc];field_simp;ring
lemma pr_U (ha:a<404) (hb:b<404) (g h A):HI (fun x=>1/‖x-Nu A‖*(pr a g x*pr b h x)) (ov a g b h*kU (al a+al b) (dn a g b h A)):=pr_av avU ha hb g h (nuc A)
def orb (O N:ℕ) (sy:ℕ→ℕ) (C:ℕ→ℕ→ℝ) (i:ℕ) (x:Space):ℝ:=∑ a ∈ Finset.range (N),C i a*∑ g ∈ Finset.range (4),ch (sy i) g*pr (O+a) g x
lemma orb_n {O N} (h:O+N≤404) (sy C i):Nice (orb O N sy C i):=Nice.sum _ fun a ha=>(Nice.sum _ fun g _=>(pr_n (by have:=mr ha;omega) g).mul _).mul _
lemma orb_fl (O N sy C i) (s:sy i<4) {h} (k:h<4) (x):orb O N sy C i (fl h x)=ch (sy i) h*orb O N sy C i x:=by
  unfold orb;rw [mul_sum];refine Finset.sum_congr rfl fun a _=>?_
  --> a : ℕ;  x✝ : a ∈ range N
  --> ⊢ C i a * ∑ g ∈ range 4, ch (sy i) g * pr (O + a) g (fl h x) = ch (sy i) h * (C i a * ∑ g ∈ range 4, ch (sy i) g * pr (O + a) g x)
  simp (disch:=omega) only [sr4,pr_fl];generalize sy i=t at s
  --> t : ℕ;  s : t < 4
  --> ⊢ C i a * (ch t 0 * pr (O + a) (xo 0 h) x + ch t 1 * pr (O + a) (xo 1 h) x + ch t 2 * pr (O + a) (xo 2 h) x + ch t 3 * pr (O + a) (xo 3 h) x) = ch t h * (C i a * (ch t 0 * pr (O + a) 0 x + ch t 1 * pr (O + a) 1 x + ch t 2 * pr (O + a) 2 x + ch t 3 * pr (O + a) 3 x))
  interval_cases t<;>interval_cases h<;>simp [ch,xo,-mul_eq_mul_left_iff]<;>ring
def phL:=orb 0 44 syL CL
def phU:=orb 362 42 syU CU
lemma phL_n (i):Nice (phL i):=orb_n (by norm_num) _ _ _
lemma phU_n (i):Nice (phU i):=orb_n (by norm_num) _ _ _
def Count:Prop:=∃(ι:Type) (_:Fintype ι) (l:ι→Space→ℝ),Fintype.card ι=26∧(∀i,L2 (l i))∧∀f,Nice f→(∀i,ip f (l i)=0)→0≤ hf 3 0.824 f f
def OneB:Prop:=∀f,Nice f→(∑ i ∈ Finset.range (104),∑ j ∈ Finset.range (104),ip (phL i) f*hm i j*ip (phL j) f)+eo*(ip f f-∑ i ∈ Finset.range (104),ip (phL i) f^2)≤ hf 3 0 f f

end
noncomputable section open MeasureTheory Numerics Finset Filter Topology --B
lemma xo_comm (a b):xo a b=xo b a:=by simp [xo,add_comm]
lemma xo_m (a b):xo a b%2=(a+b)%2:=by unfold xo;omega
lemma xo_h (a b):xo a b/2=(a/2+b/2)%2:=by unfold xo;omega
lemma xo_c {a} (h:a<4) {b}:xo (xo a b) b=a:=by rw [xo,xo_h,Nat.add_mod,xo_m];interval_cases a<;>omega
lemma xo_d {a} (h:a<4) {b}:xo (xo b a) b=a:=by rw [xo_comm b,xo_c h]
lemma xo_x {a b c d} (h:xo a b=xo c d):xo a c=xo b d:=by
  have u:=congrArg (·%2) h;have v:=congrArg (·/2) h
  simp only [xo_m,xo_h] at u v
  have k (a b c d:ℕ) (h:(a+b)%2=(c+d)%2):(a+c)%2=(b+d)%2:=by omega
  rw [xo,xo,k _ _ _ _ u,k _ _ _ _ v]
lemma ch_xo (a b g) (ha:a<4) (hb:b<4) (hg:g<4):ch (xo a b) g=ch a g*ch b g:=by
  interval_cases a<;>interval_cases b<;>interval_cases g<;>simp [ch,xo]
lemma ch_sq (a b):ch a b^2=1:=by unfold ch;/-> ⊢ (if (a % 2 * (b % 2) + a / 2 * (b / 2)) % 2 = 0 then 1 else -1) ^ 2 = 1 -/ split_ifs<;>simp
def flI (g:ℕ):Space≃ₗᵢ[ℝ]Space:=LinearIsometry.toLinearIsometryEquiv
  {toFun:=fl g,map_add':=fun x y=>by ext i;fin_cases i<;>simp [fl,mul_add],map_smul':=fun c x=>by ext i;/-> i : Fin 3  ⊢ (fl g (c • x)).ofLp i = ((RingHom.id ℝ) c • fl g x).ofLp i -/ fin_cases i<;>simp [fl,mul_left_comm],
   norm_map':=fun x=>(sq_eq_sq₀ (norm_nonneg _) (norm_nonneg _)).1 (by simp [nsq,fl,mul_pow,ch_sq])} rfl
lemma fl_sub (g x y):‖fl g x-fl g y‖=‖x-y‖:=by rw [←(flI g).norm_map (x-y),map_sub];/-> ⊢ ‖fl g x - fl g y‖ = ‖(flI g) x - (flI g) y‖ -/ rfl
lemma fl_mp (g):MeasurePreserving (fl g):=(flI g).measurePreserving
lemma HI.mp {X Y} [MeasureSpace X] [MeasureSpace Y] {f:Y→ℝ} {a} (h:HI f a) {g:X→Y} (M:MeasurePreserving g):HI (fun x=>f (g x)) a:=
  ⟨M.integrable_comp_of_integrable h.i,by rw [←integral_map M.measurable.aemeasurable (M.map_eq.symm ▸ h.i.1),M.map_eq,h.e]⟩
lemma HI.f2 {f:Space×Space→ℝ} {a} (h:HI f a) (g):HI (fun z:Space×Space=>f (fl g z.1,fl g z.2)) a:=h.mp ((fl_mp g).prod (fl_mp g))
lemma e4z {f:Space×Space→ℝ} (h:Integrable f) {t s} (ht:t<4) (hs:s<4) (n:t≠s) (e:∀g<4,∀z:Space×Space,f (fl g z.1,fl g z.2)=ch t g*ch s g*f z):HI f 0:=by
  have k (g hg):=((HI.of h).f2 g).eq ((HI.of h).mul _) (e g hg)
  --> k : ∀ g < 4, ∫ (x : Space × Space), f x = ch t g * ch s g * ∫ (x : Space × Space), f x
  have a:=k 1 (by omega);have b:=k 2 (by omega)
  --> a : ∫ (x : Space × Space), f x = ch t 1 * ch s 1 * ∫ (x : Space × Space), f x
  --> b : ∫ (x : Space × Space), f x = ch t 2 * ch s 2 * ∫ (x : Space × Space), f x
  refine ⟨h,?_⟩
  --> ⊢ ∫ (x : Space × Space), f x = 0
  interval_cases t<;>interval_cases s<;>simp [ch] at a b n<;>linarith
def E4 (K:ℝ→ℝ) (a b c d:Space→ℝ) (v:ℝ):Prop:=HI (fun z:Space×Space=>K ‖z.1-z.2‖*(a z.1*b z.1*(c z.2*d z.2))) v
def wd (a b:Space→ℝ) (z:Space×Space):ℝ:=a z.1*b z.2-b z.1*a z.2
lemma HI.sw {f:Space×Space→ℝ} {a} (h:HI f a):HI (fun z:Space×Space=>f (z.2,z.1)) a:=h.mp Measure.measurePreserving_swap
section
variable {K:ℝ→ℝ} {a b c d:Space→ℝ} {v w:ℝ}
lemma E4.s1 (h:E4 K a b c d v):E4 K b a c d v:=HI.cg h (fun _=>by ring) rfl
lemma E4.sw (h:E4 K a b c d v):E4 K c d a b v:=(HI.sw h).cg (fun z=>by dsimp only;rw [norm_sub_rev];ring) rfl
lemma E4.sum (n:ℕ) (C:ℕ→ℝ) {a:ℕ→Space→ℝ} {v:ℕ→ℝ} (h:∀i< n,E4 K (a i) b c d (v i)):E4 K (fun x=>∑ i ∈ Finset.range (n),C i*a i x) b c d (∑ i ∈ Finset.range (n),C i*v i):=
  (HI.sum _ fun i hi=>HI.mul (h i (mr hi)) (C i)).cg (fun z=>by simp only [sum_mul,mul_sum];exact Finset.sum_congr rfl fun _ _=>by ring) rfl
lemma E4.wd (h:E4 K a c b d v) (k:E4 K a d b c w):HI (fun z:Space×Space=>K ‖z.1-z.2‖*(wd a b z*wd c d z)) (2*(v-w)):=
  ((HI.add h h.sw).sub (HI.add k k.sw)).cg (fun z=>by unfold _root_.wd;ring) (by ring)
end
structure PL (M:ℕ) (sy np:ℕ→ℕ) (pi pj pos:ℕ→ℕ→ℕ):Prop where
  a:∀t<4,∀x< np t,pi t x< pj t x∧pj t x< M∧xo (sy (pi t x)) (sy (pj t x))=t∧pos (pi t x) (pj t x)=x
  b:∀j< M,∀i< j,pos i j< np (xo (sy i) (sy j))∧pi (xo (sy i) (sy j)) (pos i j)=i∧pj (xo (sy i) (sy j)) (pos i j)=j
def so (a s:ℕ) (x:Space):ℝ:=∑ g ∈ Finset.range (4),ch s g*pr a g x
lemma so_mul (a b x) {t s} (ht:t<4) (hs:s<4):so a (xo t s) x*so b s x=∑ h ∈ Finset.range (4),ch s h*∑ g ∈ Finset.range (4),ch t g*(pr a g x*pr b (xo h g) x):=by
  simp only [so,sr4];interval_cases t<;>interval_cases s<;>simp [ch,xo]<;>ring
def KU (r:ℝ):ℝ:=1/r
def gs (v:ℝ):ℝ:=s0+∑ j ∈ Finset.range (4),sa j*Real.exp (-(sb j*v))
def KL (r:ℝ):ℝ:=r+gs (r^2)
@[fun_prop] lemma KU_m:Measurable KU:=by unfold KU;/-> ⊢ Measurable fun r => 1 / r -/ fun_prop
@[fun_prop] lemma KL_m:Measurable KL:=by unfold KL gs;/-> ⊢ Measurable fun r => r + (s0 + ∑ j ∈ range 4, sa j * Real.exp (-(sb j * r ^ 2))) -/ fun_prop
def Av (K:ℝ→ℝ) (k:ℝ→ℝ→ℝ):Prop:=∀⦃p⦄,0< p→∀P,HI (fun x=>K ‖x‖*Ga p P x) (p32 (Real.pi/p)*k p (‖P‖^2))
lemma KU_av:Av KU kU:=fun _=>avU
variable [FF]
lemma KL_av:Av KL kL:=fun p hp P=>(((av1 hp P).add ((Ga_i hp P).mul s0)).add (HI.sum (range 4) fun j hj=>(avG hp (f_sb j (mr hj)).le P).mul (sa j))).cg
  (fun x=>by simp only [KL,gs,sr4];ring) (by simp only [kL,sr4];ring)
section
variable {K k} (m:Measurable K) (H:Av K k) {a b c d:ℕ}
include m H
lemma e4p (ha:a<404) (hb:b<404) (hc:c<404) (hd:d<404) (e f g h):E4 K (pr a e) (pr b f) (pr c g) (pr d h) (ov a e b f*ov c g d h*k ((al a+al b)*(al c+al d)/(al a+al b+(al c+al d))) (∑ i ∈ Finset.range (3),(pc a e b f i-pc c g d h i)^2)):=
  ((av12 (K:=fun x=>K ‖x‖) (k:=k) (by fun_prop) (fun h=>H h) (add_pos (f_al a ha) (f_al b hb)) (add_pos (f_al c hc) (f_al d hd)) (vec (pc a e b f)) (vec (pc c g d h))).mul (Real.exp (-dd a e b f)*Real.exp (-dd c g d h))).cg
   (fun z=>by rw [pr_mul ha hb,pr_mul hc hd];ring) (by rw [vsq,ov,ov];ring)
lemma e4o {O N} (h:O+N≤404) (sy C i j u v):∃w,E4 K (orb O N sy C i) (orb O N sy C j) (orb O N sy C u) (orb O N sy C v) w:=by
  have S (i) {b c d} (I:∀a<404,∀g,∃w,E4 K b (pr a g) c d w):∃w,E4 K (orb O N sy C i) b c d w:=
    ⟨_,E4.sum _ _ fun a ha=>E4.sum _ _ fun g _=>HI.of (HI.i (I (O+a) (by omega) g).choose_spec.s1)⟩
  exact S _ fun a ha e=>S _ fun b hb f=>(S u fun c hc g=>S v fun d hd l=>⟨_,e4p m H hc hd ha hb g l e f⟩).imp fun _=>E4.sw
lemma e4s (ha:a<404) (hb:b<404) (hc:c<404) (hd:d<404) {t s r} (ht:t<4) (hs:s<4) (hr:r<4):E4 K (so a (xo t s)) (so b s) (so c (xo t r)) (so d r)
   (∑ h ∈ Finset.range (4),ch s h*∑ l ∈ Finset.range (4),ch r l*(4*ov a 0 b h*ov c 0 d l*∑ g ∈ Finset.range (4),ch t g*k ((al a+al b)*(al c+al d)/(al a+al b+(al c+al d))) (∑ i ∈ Finset.range (3),(pc a 0 b h i-pc c g d (xo l g) i)^2))):=by
  let R (a b h x):=∑ g ∈ Finset.range (4),ch t g*(pr a g x*pr b (xo h g) x)
  refine (HI.sum _ fun h hh=>(HI.sum _ fun l hl=>HI.mul (f:=fun z:Space×Space=>K ‖z.1-z.2‖*R a b h z.1*R c d l z.2) ?_ _).mul _).cg (fun z=>?_) rfl
  swap
  --> z : Space × Space
  --> ⊢ ∑ i ∈ range 4, ch s i * ∑ i_1 ∈ range 4, ch r i_1 * (K ‖z.1 - z.2‖ * R a b i z.1 * R c d i_1 z.2) = K ‖z.1 - z.2‖ * (so a (xo t s) z.1 * so b s z.1 * (so c (xo t r) z.2 * so d r z.2))
  · rw [so_mul _ _ _ ht hs,so_mul _ _ _ ht hr]
    --> ⊢ … = K ‖z.1 - z.2‖ * ((∑ h ∈ range 4, ch s h * ∑ g ∈ range 4, ch t g * (pr a g z.1 * pr b (xo h g) z.1)) * ∑ h ∈ range 4, ch r h * ∑ g ∈ range 4, ch t g * (pr c g z.2 * pr d (xo h g) z.2))
    change _=_*((∑ h ∈ Finset.range (4),ch s h*R a b h z.1)*∑ l ∈ Finset.range (4),ch r l*R c d l z.2)
    --> ⊢ … = K ‖z.1 - z.2‖ * ((∑ h ∈ range 4, ch s h * R a b h z.1) * ∑ l ∈ range 4, ch r l * R c d l z.2)
    clear_value R;simp only [sr4];ring
  --> h : ℕ;  hh : h ∈ range 4;  l : ℕ;  hl : l ∈ range 4
  --> ⊢ HI (fun z => K ‖z.1 - z.2‖ * R a b h z.1 * R c d l z.2) …
  replace hh:=mr hh;replace hl:=mr hl
  --> hh : h < 4;  hl : l < 4
  have I:=(HI.sum (range 4) fun g _=>HI.mul (e4p m H ha hb hc hd 0 h g (xo l g)) (ch t g)).cg (g:=fun z=>K ‖z.1-z.2‖*(pr a 0 z.1*pr b h z.1)*R c d l z.2) (fun z=>by simp only [R,sr4];ring) rfl
  --> I : HI (fun z => K ‖z.1 - z.2‖ * (pr a 0 z.1 * pr b h z.1) * R c d l z.2) (∑ i ∈ range 4, ch t i * (ov a 0 b h * ov c i d (xo l i) * k ((al a + al b) * (al c + al d) / (al a + al b + (al c + al d))) (∑ i_1 ∈ range 3, (pc a 0 b h i_1 - pc c i d (xo l i) i_1) ^ 2)))
  refine (HI.sum (range 4) fun g _=>I.f2 g).cg (fun z=>?_) ?_
  --> z : Space × Space
  --> ⊢ ∑ i ∈ range 4, K ‖(fl i z.1, fl i z.2).1 - (fl i z.1, fl i z.2).2‖ * (pr a 0 (fl i z.1, fl i z.2).1 * pr b h (fl i z.1, fl i z.2).1) * R c d l (fl i z.1, fl i z.2).2 = …
  · rw [show R a b h z.1=∑ g ∈ Finset.range (4),_ from rfl];conv_rhs=>arg 1;rw [mul_sum]
    --> ⊢ … = (∑ i ∈ range 4, K ‖z.1 - z.2‖ * (ch t i * (pr a i z.1 * pr b (xo h i) z.1))) * R c d l z.2
    rw [sum_mul];refine Finset.sum_congr rfl fun g hg=>?_
    --> g : ℕ;  hg : g ∈ range 4
    --> ⊢ K ‖(fl g z.1, fl g z.2).1 - (fl g z.1, fl g z.2).2‖ * (pr a 0 (fl g z.1, fl g z.2).1 * pr b h (fl g z.1, fl g z.2).1) * R c d l (fl g z.1, fl g z.2).2 = K ‖z.1 - z.2‖ * (ch t g * (pr a g z.1 * pr b (xo h g) z.1)) * R c d l z.2
    replace hg:=mr hg
    --> hg : g < 4
    have:R c d l (fl g z.2)=ch t g*R c d l z.2:=by
      simp (disch:=first|omega|exact xo_lt _ _) only [R,sr4,pr_fl]
      --> ⊢ ch t 0 * (pr c (xo 0 g) z.2 * pr d (xo (xo l 0) g) z.2) + ch t 1 * (pr c (xo 1 g) z.2 * pr d (xo (xo l 1) g) z.2) + ch t 2 * (pr c (xo 2 g) z.2 * pr d (xo (xo l 2) g) z.2) + ch t 3 * (pr c (xo 3 g) z.2 * pr d (xo (xo l 3) g) z.2) = ch t g * (ch t 0 * (pr c 0 z.2 * pr d (xo l 0) z.2) + ch t 1 * (pr c 1 z.2 * pr d (xo l 1) z.2) + ch t 2 * (pr c 2 z.2 * pr d (xo l 2) z.2) + ch t 3 * (pr c 3 z.2 * pr d (xo l 3) z.2))
      clear I
      interval_cases g<;>interval_cases l<;>interval_cases t<;>simp [ch,xo]<;>ring
    simp only [this,fl_sub,pr_fl _ hh hg,pr_fl _ (show 0<4 by omega) hg,show xo 0 g=g by unfold xo;omega];/-> ⊢ K ‖z.1 - z.2‖ * (pr a g z.1 * pr b (xo h g) z.1) * (ch t g * R c d l z.2) = … -/ ring
  --> ⊢ ∑ i ∈ range 4, ∑ i ∈ range 4, ch t i * (ov a 0 b h * ov c i d (xo l i) * k … (∑ i_1 ∈ range 3, (pc a 0 b h i_1 - pc c i d (xo l i) i_1) ^ 2)) = 4 * ov a 0 b h * ov c 0 d l * ∑ g ∈ range 4, ch t g * k ((al a + al b) * (al c + al d) / (al a + al b + (al c + al d))) …
  · rw [sum_const,card_range,nsmul_eq_mul,mul_sum,mul_sum];refine Finset.sum_congr rfl fun g hg=>?_
    --> g : ℕ;  hg : g ∈ range 4
    --> ⊢ ↑4 * (ch t g * (ov a 0 b h * ov c g d (xo l g) * …)) = 4 * ov a 0 b h * ov c 0 d l * (ch t g * k ((al a + al b) * (al c + al d) / (al a + al b + (al c + al d))) (∑ i ∈ range 3, (pc a 0 b h i - pc c g d (xo l g) i) ^ 2))
    have:dd c g d (xo l g)=dd c 0 d l:=by
      replace hg:=mr hg;clear I;unfold dd;congr 1
      --> hg : g < 4
      --> ⊢ ∑ d_1 ∈ range 3, (cg c g d_1 - cg d (xo l g) d_1) ^ 2 = ∑ d_1 ∈ range 3, (cg c 0 d_1 - cg d l d_1) ^ 2
      interval_cases g<;>interval_cases l<;>simp [sr3,cg,ch,xo]<;>ring
    simp only [ov,this];push_cast;/-> ⊢ 4 * (ch t g * (p32 (Real.pi / (al a + al b)) * Real.exp (-dd a 0 b h) * (p32 (Real.pi / (al c + al d)) * Real.exp (-dd c 0 d l)) * …)) = 4 * (p32 (Real.pi / (al a + al b)) * Real.exp (-dd a 0 b h)) * (p32 (Real.pi / (al c + al d)) * Real.exp (-dd c 0 d l)) * … -/ ring
end
lemma gl_le {v w d:ℝ} (hv:0≤ v) (h:v≤ w) (k:w≤ v+d):gl v d≤ gs w:=by
  have T (j) (hj:j∈range 4):sa j*Real.exp (-(sb j*v))-sa j*sb j*Real.exp (-(sb j*v))*(w-v)- |sa j| *(sb j*d)^2≤ sa j*Real.exp (-(sb j*w)):=by
    have b:=f_sb j (mr hj)
    --> b : 0 < sb j
    set x:=sb j*(w-v) with hx
    have x0:0≤ x:=mul_nonneg b.le (by linarith)
    have a:=Real.add_one_le_exp (-x)
    --> a : -x + 1 ≤ Real.exp (-x)
    have c:Real.exp (-x)≤1-x+x^2:=by
      rw [Real.exp_neg];refine (inv_anti₀ (by linarith) (Real.add_one_le_exp x)).trans ?_
      --> ⊢ (x + 1)⁻¹ ≤ 1 - x + x ^ 2
      rw [inv_le_iff_one_le_mul₀ (by linarith)];/-> ⊢ 1 ≤ (1 - x + x ^ 2) * (x + 1) -/ nlinarith [pow_nonneg x0 3]
    have x2:x^2≤(sb j*d)^2:=pow_le_pow_left₀ x0 (by nlinarith) 2
    have:|sa j*Real.exp (-(sb j*v))*(Real.exp (-x)-1+x)|≤|sa j| *1*(sb j*d)^2:=by
      rw [abs_mul,abs_mul];gcongr
      --> ⊢ |Real.exp (-(sb j * v))| ≤ 1
      · simp;/-> ⊢ 0 ≤ sb j * v -/ positivity
      --> ⊢ |Real.exp (-x) - 1 + x| ≤ (sb j * d) ^ 2
      · rw [abs_of_nonneg]<;>linarith
    rw [show -(sb j*w)= -(sb j*v)+ -x by rw [hx];ring,Real.exp_add]
    --> ⊢ … ≤ sa j * (Real.exp (-(sb j * v)) * Real.exp (-x))
    have:=(abs_le.1 this).1;simp only [hx] at this ⊢;/-> this : -(|sa j| * 1 * (sb j * d) ^ 2) ≤ sa j * Real.exp (-(sb j * v)) * (Real.exp (-(sb j * (w - v))) - 1 + sb j * (w - v))  ⊢ … ≤ sa j * (Real.exp (-(sb j * v)) * Real.exp (-(sb j * (w - v)))) -/ linarith
  have:=sum_le_sum T
  --> this : ∑ i ∈ range 4, (sa i * Real.exp (-(sb i * v)) - sa i * sb i * Real.exp (-(sb i * v)) * (w - v) - |sa i| * (sb i * d) ^ 2) ≤ ∑ i ∈ range 4, sa i * Real.exp (-(sb i * w))
  simp only [sum_sub_distrib,←sum_mul] at this
  --> this : ∑ x ∈ range 4, sa x * Real.exp (-(sb x * v)) - (∑ i ∈ range 4, …) * (w - v) - ∑ x ∈ range 4, |sa x| * (sb x * d) ^ 2 ≤ …
  have u:=mul_le_mul (le_abs_self (∑ j ∈ Finset.range (4),sa j*sb j*Real.exp (-(sb j*v)))) (show w-v≤ d by linarith) (by linarith) (abs_nonneg _)
  --> u : (∑ j ∈ range 4, sa j * sb j * Real.exp (-(sb j * v))) * (w - v) ≤ |∑ j ∈ range 4, sa j * sb j * Real.exp (-(sb j * v))| * d
  unfold gl gs;/-> ⊢ s0 + ∑ j ∈ range 4, sa j * Real.exp (-(sb j * v)) - |∑ j ∈ range 4, sa j * sb j * Real.exp (-(sb j * v))| * d - ∑ j ∈ range 4, |sa j| * (sb j * d) ^ 2 ≤ s0 + ∑ j ∈ range 4, sa j * Real.exp (-(sb j * w)) -/ linarith
lemma kern (x y:Space) (n:x≠y):0< KL ‖x-y‖∧Uu x+Uu y+1/KL ‖x-y‖≤1/‖x-y‖:=by
  have r0:=norm_sub_pos_iff.2 n
  --> r0 : 0 < ‖x - y‖
  have t:=norm_sub_le x y;have a0:=norm_nonneg x;have b0:=norm_nonneg y
  --> t : ‖x - y‖ ≤ ‖x‖ + ‖y‖;  a0 : 0 ≤ ‖x‖;  b0 : 0 ≤ ‖y‖
  unfold Uu KL;generalize ‖x-y‖=r at *;generalize ‖x‖=a at *;generalize ‖y‖=b at *
  --> r : ℝ;  r0 : 0 < r;  a : ℝ;  a0 : 0 ≤ a;  b : ℝ;  b0 : 0 ≤ b;  t : r ≤ a + b
  --> ⊢ 0 < r + gs (r ^ 2) ∧ uu (a ^ 2) + uu (b ^ 2) + 1 / (r + gs (r ^ 2)) ≤ 1 / r
  have M {R g:ℝ} (h:r≤ R) (g0:0< g) (k:g≤ gs (r^2)) (u:uu (a^2)+uu (b^2)≤1/R-1/(R+g)):0< r+gs (r^2)∧uu (a^2)+uu (b^2)+1/(r+gs (r^2))≤1/r:=by
    have R0:=r0.trans_le h
    --> R0 : 0 < R
    have e (r:ℝ) (h:0< r):1/r-1/(r+g)=g/(r*(r+g)):=by field_simp;/-> ⊢ r + g - r = g -/ ring
    have:1/R-1/(R+g)≤1/r-1/(r+g):=by rw [e _ r0,e _ R0];/-> ⊢ g / (R * (R + g)) ≤ g / (r * (r + g)) -/ gcongr
    have:1/(r+gs (r^2))≤1/(r+g):=by gcongr
    constructor<;>linarith
  have U {p q:ℝ} (h:0≤ p) (k:p≤ q):uu (q^2)≤ uu (p^2):=uu_anti (sq_nonneg _) (by gcongr)
  rcases lt_or_ge r 40 with h|h
  --> h : r < 40
  · have l:=Nat.floor_le (a:=r*10000) (by positivity);have u:=Nat.lt_floor_add_one (r*10000)
    --> l : ↑⌊r * 10000⌋₊ ≤ r * 10000;  u : r * 10000 < ↑⌊r * 10000⌋₊ + 1
    generalize ⌊r*10000⌋₊=n at l u
    --> n : ℕ;  l : ↑n ≤ r * 10000;  u : r * 10000 < ↑n + 1
    have N:n<400000:=by rify;/-> ⊢ ↑n < 400000 -/ linarith
    obtain ⟨g,k⟩:=f_gt n N
    --> g : 0 < gt n;  k : um (n / 100) ≤ 1 / (↑(n + 1) / 10000) - 1 / (↑(n + 1) / 10000 + gt n)
    refine M (by push_cast;linarith) g (gl_le (sq_nonneg _) (by gcongr;linarith) (by push_cast;nlinarith)) (le_trans ?_ k)
    --> ⊢ uu (a ^ 2) + uu (b ^ 2) ≤ um (n / 100)
    have l':=Nat.floor_le (a:=a*100) (by positivity);have u':=Nat.lt_floor_add_one (a*100)
    --> l' : ↑⌊a * 100⌋₊ ≤ a * 100;  u' : a * 100 < ↑⌊a * 100⌋₊ + 1
    generalize ⌊a*100⌋₊=i at l' u'
    --> i : ℕ;  l' : ↑i ≤ a * 100;  u' : a * 100 < ↑i + 1
    have d:((n/100:ℕ):ℝ)≤ n/100:=Nat.cast_div_le
    refine le_trans (add_le_add (U (by positivity) ?_) (U (by positivity) ?_)) (f_um (n/100) (by omega) (min i (n/100)) (by omega))
    --> ⊢ ↑(min i (n / 100)) / 100 ≤ a
    · have:((min i (n/100):ℕ):ℝ)≤ i:=Nat.cast_le.2 (min_le_left _ _)
      linarith
    --> ⊢ ↑(n / 100 - min i (n / 100) - 1) / 100 ≤ b
    · generalize e:n/100-min i (n/100)-1=j
      --> j : ℕ;  e : n / 100 - min i (n / 100) - 1 = j  ⊢ ↑j / 100 ≤ b
      obtain rfl|e:j=0∨n/100=j+i+1:=by omega
      --> ⊢ ↑0 / 100 ≤ b
      · simpa
      · rw [e] at d;push_cast at d;/-> d : ↑j + ↑i + 1 ≤ ↑n / 100 -/ linarith
  --> h : 40 ≤ r
  refine M le_rfl one_pos (f_tail.trans (add_le_add le_rfl (sum_le_sum fun j hj=>?_))) ?_
  --> j : ℕ;  hj : j ∈ range 4
  --> ⊢ min (sa j) 0 * Real.exp (-(sb j * 1600)) ≤ sa j * Real.exp (-(sb j * r ^ 2))
  · have:=f_sb j (mr hj)
    --> this : 0 < sb j
    refine (mul_le_mul_of_nonpos_left ?_ (min_le_right _ _)).trans (mul_le_mul_of_nonneg_right (min_le_left _ _) (Real.exp_pos _).le)
    --> ⊢ Real.exp (-(sb j * r ^ 2)) ≤ Real.exp (-(sb j * 1600))
    gcongr;/-> ⊢ 1600 ≤ r ^ 2 -/ nlinarith
  --> ⊢ uu (a ^ 2) + uu (b ^ 2) ≤ 1 / r - 1 / (r + 1)
  have A:uu (a^2)+uu (b^2)≤ uu (0^2)+uu ((r/2)^2):=by
    rcases le_total a b with k|k
    --> k : a ≤ b
    · exact add_le_add (U le_rfl a0) (U (by linarith) (by linarith))
    --> k : b ≤ a
    · rw [add_comm];/-> ⊢ uu (b ^ 2) + uu (a ^ 2) ≤ uu (0 ^ 2) + uu ((r / 2) ^ 2) -/ exact add_le_add (U le_rfl b0) (U (by linarith) (by linarith))
  have z:uu (0^2)=0.035:=by simp [uu]
  refine A.trans ?_
  --> ⊢ uu (0 ^ 2) + uu ((r / 2) ^ 2) ≤ 1 / r - 1 / (r + 1)
  rw [z,uu];generalize e:0.06*(r/2)^2=w
  --> w : ℝ;  e : 6e-2 * (r / 2) ^ 2 = w
  --> ⊢ 35e-3 + 35e-3 * (1 - 2 * (1 - Real.exp (-w)) ^ 12) ≤ 1 / r - 1 / (r + 1)
  have w0:24≤ w:=by nlinarith
  have B:=one_add_mul_le_pow (a:= -Real.exp (-w)) (by linarith [Real.exp_le_one_iff.2 (show -w≤0 by linarith)]) 12
  --> B : 1 + ↑12 * -Real.exp (-w) ≤ (1 + -Real.exp (-w)) ^ 12
  have C:Real.exp (-w)≤1/r-1/(r+1):=by
    rw [show 1/r-1/(r+1)=(r*(r+1))⁻¹ by field_simp;ring,Real.exp_neg];gcongr
    --> ⊢ r * (r + 1) ≤ Real.exp w
    refine le_trans ?_ (Real.pow_div_factorial_le_exp w (by linarith) 4)
    --> ⊢ r * (r + 1) ≤ w ^ 4 / ↑(Nat.factorial 4)
    have:24^3*w≤ w^3*w:=by gcongr
    norm_num [Nat.factorial];/-> ⊢ r * (r + 1) ≤ w ^ 4 / 24 -/ nlinarith
  rw [←sub_eq_add_neg] at B;generalize (1-Real.exp _)^12=s at *;push_cast at B;/-> s : ℝ;  B : 1 + 12 * -Real.exp (-w) ≤ s  ⊢ 35e-3 + 35e-3 * (1 - 2 * s) ≤ 1 / r - 1 / (r + 1) -/ linarith [Real.exp_pos (-w)]

end
noncomputable section open MeasureTheory Numerics Finset Filter Topology --Ke
variable [FF]
attribute [local irreducible] E4
lemma J2L_i {a b c d t s r:ℕ} (ha:a<44) (hb:b≤ a) (hc:c<44) (hd:d≤ c) (ht:t<4) (hs:s<4) (hr:r<4) (o:tri c d≤ tri a b):
   E4 KL (so (0+a) (xo t s)) (so (0+b) s) (so (0+c) (xo t r)) (so (0+d) r) (J2L t s r (tri (tri a b) (tri c d))):=by
  have A:=f_tri a (by omega) b (by omega)
  --> A : qa (tri a b) = a ∧ qb (tri a b) = b
  have B:=f_tri c (by omega) d (by omega)
  --> B : qa (tri c d) = c ∧ qb (tri c d) = d
  have C:=f_tri (tri a b) (by have:a*(a+1)≤43*44:=Nat.mul_le_mul (by omega) (by omega)
                              --> ⊢ tri a b < 990
                              unfold tri;omega) (tri c d) (by omega)
  --> C : qa (tri (tri a b) (tri c d)) = tri a b ∧ qb (tri (tri a b) (tri c d)) = tri c d
  simp only [J2L,J1L,J0L,pPL,pSL,pCL,C.1,C.2,A.1,A.2,B.1,B.2]
  have Z:=e4s KL_m KL_av (a:=0+a) (b:=0+b) (c:=0+c) (d:=0+d) (by omega) (by omega) (by omega) (by omega) ht hs hr
  --> Z : E4 KL (so (0 + a) (xo t s)) (so (0 + b) s) (so (0 + c) (xo t r)) (so (0 + d) r) (∑ h ∈ range 4, ch s h * ∑ l ∈ range 4, ch r l * (4 * ov (0 + a) 0 (0 + b) h * ov (0 + c) 0 (0 + d) l * ∑ g ∈ range 4, ch t g * kL ((al (0 + a) + al (0 + b)) * (al (0 + c) + al (0 + d)) / (al (0 + a) + al (0 + b) + (al (0 + c) + al (0 + d)))) (∑ i ∈ range 3, (pc (0 + a) 0 (0 + b) h i - pc (0 + c) g (0 + d) (xo l g) i) ^ 2)))
  --> ⊢ (long)
  with_reducible convert Z using 12
  --> a✝³ : x✝³ ∈ range 4;  a✝² : x✝² ∈ range 4;  a✝¹ : x✝¹ ∈ range 4;  a✝ : x✝ ∈ range 3
  --> ⊢ pc (0 + a) 0 (0 + b) (xo x✝³ 0) x✝ = pc (0 + a) 0 (0 + b) x✝³ x✝
  rw [(by decide:∀h∈range 4,xo h 0=h)];/-> ⊢ x✝³ ∈ range 4 -/ assumption
lemma J3L_i {a b c d t s r:ℕ} (ha:a<44) (hb:b≤ a) (hc:c<44) (hd:d≤ c) (ht:t<4) (hs:s<4) (hr:r<4):
   E4 KL (so (0+a) (xo t s)) (so (0+b) s) (so (0+c) (xo t r)) (so (0+d) r) (J3L t s r (tri a b) (tri c d)):=by
  by_cases h:tri c d≤ tri a b<;>[rw [J3L,if_pos h];rw [J3L,if_neg h]]
  --> h : tri c d ≤ tri a b
  --> ⊢ E4 KL (so (0 + a) (xo t s)) (so (0 + b) s) (so (0 + c) (xo t r)) (so (0 + d) r) (J2L t s r (tri (tri a b) (tri c d)))
  · exact J2L_i ha hb hc hd ht hs hr h
  --> h : ¬tri c d ≤ tri a b
  --> ⊢ E4 KL (so (0 + a) (xo t s)) (so (0 + b) s) (so (0 + c) (xo t r)) (so (0 + d) r) (J2L t r s (tri (tri c d) (tri a b)))
  · exact (J2L_i hc hd ha hb ht hr hs (by omega)).sw
lemma T2L_i {i j c d r:ℕ} (hi:i<104) (hj:j≤ i) (hc:c<44) (hd:d≤ c) (hr:r<4):
   E4 KL (phL i) (phL j) (so (0+c) (xo (xo (syL i) (syL j)) r)) (so (0+d) r) (T2L r (tri c d) (tri i j)):=by
  have A:=f_tri i (by omega) j (by omega)
  --> A : qa (tri i j) = i ∧ qb (tri i j) = j
  have si:=f_syL i hi;have sj:=f_syL j (by omega)
  --> si : syL i < 4;  sj : syL j < 4
  simp only [T2L,T1L,A.1,A.2]
  --> ⊢ E4 KL (phL i) (phL j) … (so (0 + d) r) (∑ x ∈ range 44, CL i x * ∑ x_1 ∈ range 44, CL j x_1 * if x_1 ≤ x then J3L (xo (syL i) (syL j)) (syL j) r (tri x x_1) (tri c d) else J3L (xo (syL i) (syL j)) (xo (xo (syL i) (syL j)) (syL j)) r (tri x_1 x) (tri c d))
  refine E4.sum _ _ fun a ha=>(E4.sum _ _ fun b hb=>?_).s1
  --> a : ℕ;  ha : a < 44;  b : ℕ;  hb : b < 44
  --> ⊢ E4 KL (fun x => ∑ g ∈ range 4, ch (syL j) g * pr (0 + b) g x) (fun x => ∑ g ∈ range 4, ch (syL i) g * pr (0 + a) g x) … (so (0 + d) r) (if b ≤ a then J3L (xo (syL i) (syL j)) (syL j) r (tri a b) (tri c d) else J3L (xo (syL i) (syL j)) (xo (xo (syL i) (syL j)) (syL j)) r (tri b a) (tri c d))
  split_ifs with h
  --> h : b ≤ a  ⊢ E4 KL … … … (so (0 + d) r) (J3L (xo (syL i) (syL j)) (syL j) r (tri a b) (tri c d))
  · have:=(J3L_i ha h hc hd (xo_lt (syL i) (syL j)) sj hr).s1
    --> this : E4 KL (so (0 + b) (syL j)) (so (0 + a) (xo (xo (syL i) (syL j)) (syL j))) (so (0 + c) (xo (xo (syL i) (syL j)) r)) (so (0 + d) r) (J3L (xo (syL i) (syL j)) (syL j) r (tri a b) (tri c d))
    rwa [xo_c si] at this
  --> h : ¬b ≤ a
  --> ⊢ E4 KL … … … (so (0 + d) r) (J3L (xo (syL i) (syL j)) (xo (xo (syL i) (syL j)) (syL j)) r (tri b a) (tri c d))
  · have:=J3L_i hb (b:=a) (by omega) hc hd (xo_lt (syL i) (syL j)) si hr
    --> this : E4 KL (so (0 + b) (xo (xo (syL i) (syL j)) (syL i))) (so (0 + a) (syL i)) (so (0 + c) (xo (xo (syL i) (syL j)) r)) (so (0 + d) r) (J3L (xo (syL i) (syL j)) (syL i) r (tri b a) (tri c d))
    rw [xo_c si];/-> ⊢ E4 KL … … … (so (0 + d) r) (J3L (xo (syL i) (syL j)) (syL i) r (tri b a) (tri c d)) -/ rwa [xo_d sj] at this
lemma erL_i {i j k l:ℕ} (hi:i<104) (hj:j<104) (hk:k<104) (hl:l<104) (e:xo (syL i) (syL j)=xo (syL k) (syL l)):E4 KL (phL i) (phL j) (phL k) (phL l) (erL i j k l):=by
  wlog h:j≤ i generalizing i j
  --> this : ∀ {i j : ℕ}, i < 104 → j < 104 → xo (syL i) (syL j) = xo (syL k) (syL l) → j ≤ i → E4 KL (phL i) (phL j) (phL k) (phL l) (erL i j k l)
  --> h : ¬j ≤ i
  · have:=(this hj hi (by rw [xo_comm,e]) (by omega)).s1
    --> this : E4 KL (phL i) (phL j) (phL k) (phL l) (erL j i k l)
    rwa [erL,max_comm,min_comm] at this
  --> h : j ≤ i
  have A:=f_tri i (by omega) j (by omega)
  --> A : qa (tri i j) = i ∧ qb (tri i j) = j
  have sk:=f_syL k hk;have sl:=f_syL l hl
  --> sk : syL k < 4;  sl : syL l < 4
  simp only [erL,max_eq_left h,min_eq_right h,T3L,A.1,A.2]
  --> ⊢ E4 KL (phL i) (phL j) (phL k) (phL l) (∑ x ∈ range 44, CL k x * ∑ x_1 ∈ range 44, CL l x_1 * if x_1 ≤ x then T2L (syL l) (tri x x_1) (tri i j) else T2L (xo (xo (syL i) (syL j)) (syL l)) (tri x_1 x) (tri i j))
  refine (E4.sum _ _ fun c hc=>(E4.sum _ _ fun d hd=>?_).s1).sw
  --> c : ℕ;  hc : c < 44;  d : ℕ;  hd : d < 44
  --> ⊢ E4 KL (fun x => ∑ g ∈ range 4, ch (syL l) g * pr (0 + d) g x) (fun x => ∑ g ∈ range 4, ch (syL k) g * pr (0 + c) g x) (phL i) (phL j) (if d ≤ c then T2L (syL l) (tri c d) (tri i j) else T2L (xo (xo (syL i) (syL j)) (syL l)) (tri d c) (tri i j))
  split_ifs with o
  --> o : d ≤ c  ⊢ E4 KL … … (phL i) (phL j) (T2L (syL l) (tri c d) (tri i j))
  · have:=(T2L_i hi h hc o sl).sw.s1
    --> this : E4 KL (so (0 + d) (syL l)) (so (0 + c) (xo (xo (syL i) (syL j)) (syL l))) (phL i) (phL j) (T2L (syL l) (tri c d) (tri i j))
    rwa [e,xo_c sk] at this
  --> o : ¬d ≤ c  ⊢ E4 KL … … (phL i) (phL j) (T2L (xo (xo (syL i) (syL j)) (syL l)) (tri d c) (tri i j))
  · have:=(T2L_i hi h hd (d:=c) (by omega) sk).sw
    --> this : E4 KL (so (0 + d) (xo (xo (syL i) (syL j)) (syL k))) (so (0 + c) (syL k)) (phL i) (phL j) (T2L (syL k) (tri d c) (tri i j))
    rw [e,xo_c sk];/-> ⊢ E4 KL … … (phL i) (phL j) (T2L (syL k) (tri d c) (tri i j)) -/ rwa [e,xo_d sl] at this
lemma PLL:PL 104 syL npL piL pjL posL:=⟨f_l1L,f_l2L⟩
lemma RRL_i {t s x y:ℕ} (ht:t<4) (hs:s<4) (hx:x< npL t) (hy:y< npL s):
   HI (fun z:Space×Space=>KL ‖z.1-z.2‖*(wd (phL (piL t x)) (phL (pjL t x)) z*wd (phL (piL s y)) (phL (pjL s y)) z)) (if t=s then 2*RRL t x y else 0):=by
  obtain ⟨a,b,c,-⟩:=f_l1L t ht x hx
  --> a : piL t x < pjL t x;  b : pjL t x < 104;  c : xo (syL (piL t x)) (syL (pjL t x)) = t
  obtain ⟨a',b',c',-⟩:=f_l1L s hs y hy
  --> a' : piL s y < pjL s y;  b' : pjL s y < 104;  c' : xo (syL (piL s y)) (syL (pjL s y)) = s
  have A:=a.trans b;have A':=a'.trans b'
  --> A : piL t x < 104;  A' : piL s y < 104
  split_ifs with e
  --> e : t = s  ⊢ HI … (2 * RRL t x y)
  · subst e;rw [RRL,if_pos ⟨hx,hy⟩]
    --> hs : t < 4;  hy : y < npL t;  a' : piL t y < pjL t y;  b' : pjL t y < 104
    --> c' : xo (syL (piL t y)) (syL (pjL t y)) = t;  A' : piL t y < 104
    --> ⊢ HI (fun z => KL ‖z.1 - z.2‖ * (… * wd (phL (piL t y)) (phL (pjL t y)) z)) (2 * (erL (piL t x) (piL t y) (pjL t x) (pjL t y) - erL (piL t x) (pjL t y) (pjL t x) (piL t y)))
    exact E4.wd (erL_i A A' b b' (xo_x (c.trans c'.symm))) (erL_i A b' b A' (xo_x (by rw [c,xo_comm,c'])))
  --> e : ¬t = s
  --> ⊢ HI (fun z => KL ‖z.1 - z.2‖ * (wd (phL (piL t x)) (phL (pjL t x)) z * wd (phL (piL s y)) (phL (pjL s y)) z)) 0
  refine e4z (E4.wd (e4o KL_m KL_av (O:=0) (N:=44) (by norm_num) syL CL _ _ _ _).choose_spec (e4o KL_m KL_av (O:=0) (N:=44) (by norm_num) syL CL _ _ _ _).choose_spec).i ht hs e fun g hg z=>?_
  --> g : ℕ;  hg : g < 4;  z : Space × Space
  --> ⊢ KL ‖(fl g z.1, fl g z.2).1 - (fl g z.1, fl g z.2).2‖ * (wd (phL (piL t x)) (phL (pjL t x)) (fl g z.1, fl g z.2) * wd (phL (piL s y)) (phL (pjL s y)) (fl g z.1, fl g z.2)) = ch t g * ch s g * (KL ‖z.1 - z.2‖ * …)
  have u:=ch_xo (syL (piL t x)) (syL (pjL t x)) g (f_syL _ A) (f_syL _ b) hg
  --> u : ch (xo (syL (piL t x)) (syL (pjL t x))) g = ch (syL (piL t x)) g * ch (syL (pjL t x)) g
  have v:=ch_xo (syL (piL s y)) (syL (pjL s y)) g (f_syL _ A') (f_syL _ b') hg
  --> v : ch (xo (syL (piL s y)) (syL (pjL s y))) g = ch (syL (piL s y)) g * ch (syL (pjL s y)) g
  rw [c] at u;rw [c'] at v
  --> u : ch t g = ch (syL (piL t x)) g * ch (syL (pjL t x)) g
  --> v : ch s g = ch (syL (piL s y)) g * ch (syL (pjL s y)) g
  have F (i) (h:i<104) (x):phL i (fl g x)=ch (syL i) g*phL i x:=orb_fl _ _ _ _ _ (f_syL i h) hg x
  simp only [wd,fl_sub,F _ A,F _ A',F _ b,F _ b',u,v];ring

end
noncomputable section open MeasureTheory Numerics Finset Filter Topology --Ke
variable [FF]
attribute [local irreducible] E4
lemma J2U_i {a b c d t s r:ℕ} (ha:a<42) (hb:b≤ a) (hc:c<42) (hd:d≤ c) (ht:t<4) (hs:s<4) (hr:r<4) (o:tri c d≤ tri a b):
   E4 KU (so (362+a) (xo t s)) (so (362+b) s) (so (362+c) (xo t r)) (so (362+d) r) (J2U t s r (tri (tri a b) (tri c d))) := …  -- left out, as it's much like another proof
lemma J3U_i {a b c d t s r:ℕ} (ha:a<42) (hb:b≤ a) (hc:c<42) (hd:d≤ c) (ht:t<4) (hs:s<4) (hr:r<4):
   E4 KU (so (362+a) (xo t s)) (so (362+b) s) (so (362+c) (xo t r)) (so (362+d) r) (J3U t s r (tri a b) (tri c d)):=by
  by_cases h:tri c d≤ tri a b<;>[rw [J3U,if_pos h];rw [J3U,if_neg h]]
  --> h : tri c d ≤ tri a b
  --> ⊢ E4 KU (so (362 + a) (xo t s)) (so (362 + b) s) (so (362 + c) (xo t r)) (so (362 + d) r) (J2U t s r (tri (tri a b) (tri c d)))
  · exact J2U_i ha hb hc hd ht hs hr h
  --> h : ¬tri c d ≤ tri a b
  --> ⊢ E4 KU (so (362 + a) (xo t s)) (so (362 + b) s) (so (362 + c) (xo t r)) (so (362 + d) r) (J2U t r s (tri (tri c d) (tri a b)))
  · exact (J2U_i hc hd ha hb ht hr hs (by omega)).sw
lemma T2U_i {i j c d r:ℕ} (hi:i<68) (hj:j≤ i) (hc:c<42) (hd:d≤ c) (hr:r<4):
   E4 KU (phU i) (phU j) (so (362+c) (xo (xo (syU i) (syU j)) r)) (so (362+d) r) (T2U r (tri c d) (tri i j)):=by
  have A:=f_tri i (by omega) j (by omega)
  --> A : qa (tri i j) = i ∧ qb (tri i j) = j
  have si:=f_syU i hi;have sj:=f_syU j (by omega)
  --> si : syU i < 4;  sj : syU j < 4
  simp only [T2U,T1U,A.1,A.2]
  --> ⊢ E4 KU (phU i) (phU j) … (so (362 + d) r) (∑ x ∈ range 42, CU i x * ∑ x_1 ∈ range 42, CU j x_1 * if x_1 ≤ x then J3U (xo (syU i) (syU j)) (syU j) r (tri x x_1) (tri c d) else J3U (xo (syU i) (syU j)) (xo (xo (syU i) (syU j)) (syU j)) r (tri x_1 x) (tri c d))
  refine E4.sum _ _ fun a ha=>(E4.sum _ _ fun b hb=>?_).s1
  --> a : ℕ;  ha : a < 42;  b : ℕ;  hb : b < 42
  --> ⊢ E4 KU (fun x => ∑ g ∈ range 4, ch (syU j) g * pr (362 + b) g x) (fun x => ∑ g ∈ range 4, ch (syU i) g * pr (362 + a) g x) … (so (362 + d) r) (if b ≤ a then J3U (xo (syU i) (syU j)) (syU j) r (tri a b) (tri c d) else J3U (xo (syU i) (syU j)) (xo (xo (syU i) (syU j)) (syU j)) r (tri b a) (tri c d))
  split_ifs with h
  --> h : b ≤ a  ⊢ E4 KU … … … (so (362 + d) r) (J3U (xo (syU i) (syU j)) (syU j) r (tri a b) (tri c d))
  · have:=(J3U_i ha h hc hd (xo_lt (syU i) (syU j)) sj hr).s1
    --> this : E4 KU (so (362 + b) (syU j)) (so (362 + a) (xo (xo (syU i) (syU j)) (syU j))) (so (362 + c) (xo (xo (syU i) (syU j)) r)) (so (362 + d) r) (J3U (xo (syU i) (syU j)) (syU j) r (tri a b) (tri c d))
    rwa [xo_c si] at this
  --> h : ¬b ≤ a
  --> ⊢ E4 KU … … … (so (362 + d) r) (J3U (xo (syU i) (syU j)) (xo (xo (syU i) (syU j)) (syU j)) r (tri b a) (tri c d))
  · have:=J3U_i hb (b:=a) (by omega) hc hd (xo_lt (syU i) (syU j)) si hr
    --> this : E4 KU (so (362 + b) (xo (xo (syU i) (syU j)) (syU i))) (so (362 + a) (syU i)) (so (362 + c) (xo (xo (syU i) (syU j)) r)) (so (362 + d) r) (J3U (xo (syU i) (syU j)) (syU i) r (tri b a) (tri c d))
    rw [xo_c si];/-> ⊢ E4 KU … … … (so (362 + d) r) (J3U (xo (syU i) (syU j)) (syU i) r (tri b a) (tri c d)) -/ rwa [xo_d sj] at this
lemma erU_i {i j k l:ℕ} (hi:i<68) (hj:j<68) (hk:k<68) (hl:l<68) (e:xo (syU i) (syU j)=xo (syU k) (syU l)):E4 KU (phU i) (phU j) (phU k) (phU l) (erU i j k l):=by
  wlog h:j≤ i generalizing i j
  --> this : ∀ {i j : ℕ}, i < 68 → j < 68 → xo (syU i) (syU j) = xo (syU k) (syU l) → j ≤ i → E4 KU (phU i) (phU j) (phU k) (phU l) (erU i j k l)
  --> h : ¬j ≤ i
  · have:=(this hj hi (by rw [xo_comm,e]) (by omega)).s1
    --> this : E4 KU (phU i) (phU j) (phU k) (phU l) (erU j i k l)
    rwa [erU,max_comm,min_comm] at this
  --> h : j ≤ i
  have A:=f_tri i (by omega) j (by omega)
  --> A : qa (tri i j) = i ∧ qb (tri i j) = j
  have sk:=f_syU k hk;have sl:=f_syU l hl
  --> sk : syU k < 4;  sl : syU l < 4
  simp only [erU,max_eq_left h,min_eq_right h,T3U,A.1,A.2]
  --> ⊢ E4 KU (phU i) (phU j) (phU k) (phU l) (∑ x ∈ range 42, CU k x * ∑ x_1 ∈ range 42, CU l x_1 * if x_1 ≤ x then T2U (syU l) (tri x x_1) (tri i j) else T2U (xo (xo (syU i) (syU j)) (syU l)) (tri x_1 x) (tri i j))
  refine (E4.sum _ _ fun c hc=>(E4.sum _ _ fun d hd=>?_).s1).sw
  --> c : ℕ;  hc : c < 42;  d : ℕ;  hd : d < 42
  --> ⊢ E4 KU (fun x => ∑ g ∈ range 4, ch (syU l) g * pr (362 + d) g x) (fun x => ∑ g ∈ range 4, ch (syU k) g * pr (362 + c) g x) (phU i) (phU j) (if d ≤ c then T2U (syU l) (tri c d) (tri i j) else T2U (xo (xo (syU i) (syU j)) (syU l)) (tri d c) (tri i j))
  split_ifs with o
  --> o : d ≤ c  ⊢ E4 KU … … (phU i) (phU j) (T2U (syU l) (tri c d) (tri i j))
  · have:=(T2U_i hi h hc o sl).sw.s1
    --> this : E4 KU (so (362 + d) (syU l)) (so (362 + c) (xo (xo (syU i) (syU j)) (syU l))) (phU i) (phU j) (T2U (syU l) (tri c d) (tri i j))
    rwa [e,xo_c sk] at this
  --> o : ¬d ≤ c  ⊢ E4 KU … … (phU i) (phU j) (T2U (xo (xo (syU i) (syU j)) (syU l)) (tri d c) (tri i j))
  · have:=(T2U_i hi h hd (d:=c) (by omega) sk).sw
    --> this : E4 KU (so (362 + d) (xo (xo (syU i) (syU j)) (syU k))) (so (362 + c) (syU k)) (phU i) (phU j) (T2U (syU k) (tri d c) (tri i j))
    rw [e,xo_c sk];/-> ⊢ E4 KU … … (phU i) (phU j) (T2U (syU k) (tri d c) (tri i j)) -/ rwa [e,xo_d sl] at this
lemma PLU:PL 68 syU npU piU pjU posU:=⟨f_l1U,f_l2U⟩
lemma RRU_i {t s x y:ℕ} (ht:t<4) (hs:s<4) (hx:x< npU t) (hy:y< npU s):
   HI (fun z:Space×Space=>KU ‖z.1-z.2‖*(wd (phU (piU t x)) (phU (pjU t x)) z*wd (phU (piU s y)) (phU (pjU s y)) z)) (if t=s then 2*RRU t x y else 0):=by
  obtain ⟨a,b,c,-⟩:=f_l1U t ht x hx
  --> a : piU t x < pjU t x;  b : pjU t x < 68;  c : xo (syU (piU t x)) (syU (pjU t x)) = t
  obtain ⟨a',b',c',-⟩:=f_l1U s hs y hy
  --> a' : piU s y < pjU s y;  b' : pjU s y < 68;  c' : xo (syU (piU s y)) (syU (pjU s y)) = s
  have A:=a.trans b;have A':=a'.trans b'
  --> A : piU t x < 68;  A' : piU s y < 68
  split_ifs with e
  --> e : t = s  ⊢ HI … (2 * RRU t x y)
  · subst e;rw [RRU,if_pos ⟨hx,hy⟩]
    --> hs : t < 4;  hy : y < npU t;  a' : piU t y < pjU t y;  b' : pjU t y < 68
    --> c' : xo (syU (piU t y)) (syU (pjU t y)) = t;  A' : piU t y < 68
    --> ⊢ HI (fun z => KU ‖z.1 - z.2‖ * (… * wd (phU (piU t y)) (phU (pjU t y)) z)) (2 * (erU (piU t x) (piU t y) (pjU t x) (pjU t y) - erU (piU t x) (pjU t y) (pjU t x) (piU t y)))
    exact E4.wd (erU_i A A' b b' (xo_x (c.trans c'.symm))) (erU_i A b' b A' (xo_x (by rw [c,xo_comm,c'])))
  --> e : ¬t = s
  --> ⊢ HI (fun z => KU ‖z.1 - z.2‖ * (wd (phU (piU t x)) (phU (pjU t x)) z * wd (phU (piU s y)) (phU (pjU s y)) z)) 0
  refine e4z (E4.wd (e4o KU_m KU_av (O:=362) (N:=42) (by norm_num) syU CU _ _ _ _).choose_spec (e4o KU_m KU_av (O:=362) (N:=42) (by norm_num) syU CU _ _ _ _).choose_spec).i ht hs e fun g hg z=>?_
  --> g : ℕ;  hg : g < 4;  z : Space × Space
  --> ⊢ KU ‖(fl g z.1, fl g z.2).1 - (fl g z.1, fl g z.2).2‖ * (wd (phU (piU t x)) (phU (pjU t x)) (fl g z.1, fl g z.2) * wd (phU (piU s y)) (phU (pjU s y)) (fl g z.1, fl g z.2)) = ch t g * ch s g * (KU ‖z.1 - z.2‖ * …)
  have u:=ch_xo (syU (piU t x)) (syU (pjU t x)) g (f_syU _ A) (f_syU _ b) hg
  --> u : ch (xo (syU (piU t x)) (syU (pjU t x))) g = ch (syU (piU t x)) g * ch (syU (pjU t x)) g
  have v:=ch_xo (syU (piU s y)) (syU (pjU s y)) g (f_syU _ A') (f_syU _ b') hg
  --> v : ch (xo (syU (piU s y)) (syU (pjU s y))) g = ch (syU (piU s y)) g * ch (syU (pjU s y)) g
  rw [c] at u;rw [c'] at v
  --> u : ch t g = ch (syU (piU t x)) g * ch (syU (pjU t x)) g
  --> v : ch s g = ch (syU (piU s y)) g * ch (syU (pjU s y)) g
  have F (i) (h:i<68) (x):phU i (fl g x)=ch (syU i) g*phU i x:=orb_fl _ _ _ _ _ (f_syU i h) hg x
  simp only [wd,fl_sub,F _ A,F _ A',F _ b,F _ b',u,v];ring

end
noncomputable section open MeasureTheory Numerics Finset Filter Topology --Ke
lemma srm (n) (f:ℕ→ℝ):∑ i ∈ Finset.range (4*n),f i=∑ a ∈ Finset.range (n),∑ g ∈ Finset.range (4),f (4*a+g):=by
  induction n with
  |zero=>simp
  |succ n h=>rw [mul_add,sum_range_add,h,sum_range_succ _ n]
def QF (n:ℕ) (M:ℕ→ℕ→ℝ) (x:ℕ→ℝ):ℝ:=∑ i ∈ Finset.range (n),∑ j ∈ Finset.range (n),x i*M i j*x j
lemma psd_le {n} {A B:ℕ→ℕ→ℝ} (h:psd n fun a b=>A a b-B a b) (x):QF n B x≤ QF n A x:=by
  simpa [QF,mul_sub,sub_mul] using h x
lemma QF_d (n) (d x:ℕ→ℝ):QF n (fun a b=>dl a b*d a) x=∑ a ∈ Finset.range (n),d a*x a^2:=Finset.sum_congr rfl fun a h=>by simp [dle,mr h];/-> ⊢ x a * d a * x a = d a * x a ^ 2 -/ ring
lemma HI.bi {X} [MeasureSpace X] {n m} {f g:ℕ→X→ℝ} {M:ℕ→ℕ→ℝ} (h:∀i< n,∀j< m,HI (fun x=>f i x*g j x) (M i j)) (a b:ℕ→ℝ):HI (fun x=>(∑ i ∈ Finset.range (n),a i*f i x)*∑ j ∈ Finset.range (m),b j*g j x) (∑ i ∈ Finset.range (n),∑ j ∈ Finset.range (m),a i*M i j*b j):=
  (HI.sum _ fun i hi=>HI.sum _ fun j hj=>(h i (mr hi) j (mr hj)).mul (a i*b j)).cg (fun x=>by rw [sum_mul_sum];exact Finset.sum_congr rfl fun _ _=>Finset.sum_congr rfl fun _ _=>by ring) (Finset.sum_congr rfl fun _ _=>Finset.sum_congr rfl fun _ _=>by ring)
def mo0 (k:ℕ) (x:Space):ℝ:=if k=0 then -2*(1/‖x-Nu 3‖) else if k=1 then -4*(1/‖x-Nu 5‖) else 3*Uu x
def pq (i:ℕ):=pr (i/4) (i%4)
def oq (k i:ℕ) (x:Space):ℝ:=if k=3 then tp (i/4) (i%4) x else mo0 k x*pq i x
def lc (v:ℕ→ℝ) (x:Space):ℝ:=∑ i ∈ Finset.range (1448),v i*pq i x
def oc (k:ℕ) (v:ℕ→ℝ) (x:Space):ℝ:=∑ i ∈ Finset.range (1448),v i*oq k i x
def Pj (s:ℕ) (f:Space→ℝ) (x:Space):ℝ:=∑ g ∈ Finset.range (4),ch s g/4*f (fl g x)
lemma s1448 (v:ℕ→ℕ→ℝ):∑ i ∈ Finset.range (1448),v (i/4) (i%4)=∑ a ∈ Finset.range (362),∑ g ∈ Finset.range (4),v a g:=(srm 362 _).trans (Finset.sum_congr rfl fun a _=>Finset.sum_congr rfl fun g h=>by have:=mr h;/-> this : g < 4  ⊢ v ((4 * a + g) / 4) ((4 * a + g) % 4) = v a g -/ congr 1<;>omega)
lemma tp_fl (a) {g h:ℕ} (hg:g<4) (hh:h<4) (x):tp a g (fl h x)=tp a (xo g h) x:=by
  have:‖fl h x-vec (cg a g)‖^2=‖x-vec (cg a (xo g h))‖^2:=by interval_cases g<;>interval_cases h<;>simp [nsq,vec,fl,cg,ch,xo]<;>ring
  simp only [tp,TG,Ga,this]
lemma sy_fl {p:ℕ→ℕ→Space→ℝ} (H:∀a,∀{g h},g<4→h<4→∀x,p a g (fl h x)=p a (xo g h) x) (C:ℕ→ℝ) {s h} (hs:s<4) (hh:h<4) (x):
   ∑ i ∈ Finset.range (1448),C (i/4)*ch s (i%4)*p (i/4) (i%4) (fl h x)=ch s h*∑ i ∈ Finset.range (1448),C (i/4)*ch s (i%4)*p (i/4) (i%4) x:=by
  rw [s1448 fun a g=>C a*ch s g*p a g _,s1448 fun a g=>C a*ch s g*p a g _,mul_sum];refine Finset.sum_congr rfl fun a _=>?_
  --> a : ℕ;  x✝ : a ∈ range 362
  --> ⊢ ∑ g ∈ range 4, C a * ch s g * p a g (fl h x) = ch s h * ∑ g ∈ range 4, C a * ch s g * p a g x
  simp (disch:=omega) only [sr4,H];/-> ⊢ C a * ch s 0 * p a (xo 0 h) x + C a * ch s 1 * p a (xo 1 h) x + C a * ch s 2 * p a (xo 2 h) x + C a * ch s 3 * p a (xo 3 h) x = ch s h * (C a * ch s 0 * p a 0 x + C a * ch s 1 * p a 1 x + C a * ch s 2 * p a 2 x + C a * ch s 3 * p a 3 x) -/ interval_cases s<;>interval_cases h<;>simp [ch,xo]<;>ring
lemma Pj_lc {s} (hs:s<4) (v x):Pj s (lc v) x=lc (fun i=>(∑ h ∈ Finset.range (4),ch s h*v (4*(i/4)+h))/4*ch s (i%4)) x:=by
  have e (x):lc v x=∑ a ∈ Finset.range (362),∑ g ∈ Finset.range (4),v (4*a+g)*pr a g x:=by rw [←s1448];/-> ⊢ lc v x = ∑ i ∈ range 1448, v (4 * (i / 4) + i % 4) * pr (i / 4) (i % 4) x -/ simp only [Nat.div_add_mod,lc,pq]
  simp only [Pj,e,mul_sum (range 362)];rw [sum_comm];unfold lc pq
  --> ⊢ ∑ y ∈ range 362, ∑ x_1 ∈ range 4, ch s x_1 / 4 * ∑ g ∈ range 4, v (4 * y + g) * pr y g (fl x_1 x) = ∑ i ∈ range 1448, … i * pr (i / 4) (i % 4) x
  rw [s1448 fun a g=>(∑ h ∈ Finset.range (4),ch s h*v (4*a+h))/4*ch s g*pr a g x];refine Finset.sum_congr rfl fun a _=>?_
  --> a : ℕ;  x✝ : a ∈ range 362
  --> ⊢ ∑ x_1 ∈ range 4, ch s x_1 / 4 * ∑ g ∈ range 4, v (4 * a + g) * pr a g (fl x_1 x) = ∑ g ∈ range 4, (∑ h ∈ range 4, ch s h * v (4 * a + h)) / 4 * ch s g * pr a g x
  simp (disch:=omega) only [sr4,pr_fl];interval_cases s<;>simp [ch,xo]<;>ring
lemma L2.fl {f:Space→ℝ} (h:L2 f) (g):L2 fun x=>f (fl g x):=⟨h.m.comp_measurePreserving (fl_mp g)⟩
lemma L2.pj {f} (h:L2 f) (s):L2 (Pj s f):=L2.sum _ fun g _=>(h.fl g).mul _
lemma Pj_le {E:ℕ→Space→ℝ} (h:∀s,L2 (E s)):ip (fun x=>∑ s ∈ Finset.range (4),Pj s (E s) x) (fun x=>∑ s ∈ Finset.range (4),Pj s (E s) x)≤∑ s ∈ Finset.range (4),ip (E s) (E s):=by
  have l:=L2.sum (range 4) fun s _=>(h s).pj s
  --> l : L2 fun x => ∑ i ∈ range 4, Pj i (E i) x
  have F {g h:ℕ} (a:g<4) (b:h<4) (x):fl g (fl h x)=fl (xo g h) x:=by interval_cases g<;>interval_cases h<;>simp [fl,ch,xo]
  have:=(HI.sum (range 4) fun g _=>(l.hi l).mp (fl_mp g)).le (HI.sum (range 4) fun s _=>HI.sum (range 4) fun g _=>((h s).hi (h s)).mp (fl_mp g)) fun x=>by
    --> x : Space
    --> ⊢ ∑ i ∈ range 4, (∑ i_1 ∈ range 4, Pj i_1 (E i_1) (fl i x)) * ∑ i_1 ∈ range 4, Pj i_1 (E i_1) (fl i x) ≤ ∑ i ∈ range 4, ∑ i_1 ∈ range 4, E i (fl i_1 x) * E i (fl i_1 x)
    trans ∑ s ∈ Finset.range (4),4*Pj s (E s) x^2
    --> ⊢ … ≤ ∑ s ∈ range 4, 4 * Pj s (E s) x ^ 2
    · apply le_of_eq;simp (disch:=omega) only [Pj,sr4,F];simp [ch,xo];ring
    --> ⊢ ∑ s ∈ range 4, 4 * Pj s (E s) x ^ 2 ≤ ∑ i ∈ range 4, ∑ i_1 ∈ range 4, E i (fl i_1 x) * E i (fl i_1 x)
    refine sum_le_sum fun s _=>?_
    --> s : ℕ;  x✝ : s ∈ range 4  ⊢ 4 * Pj s (E s) x ^ 2 ≤ ∑ i ∈ range 4, E s (fl i x) * E s (fl i x)
    have:=sum_mul_sq_le_sq_mul_sq (range 4) (fun g=>ch s g/4) fun g=>E s (fl g x)
    --> this : (∑ i ∈ range 4, ch s i / 4 * E s (fl i x)) ^ 2 ≤ (∑ i ∈ range 4, (ch s i / 4) ^ 2) * ∑ i ∈ range 4, E s (fl i x) ^ 2
    simp only [div_pow,ch_sq] at this;norm_num at this;simp only [←sq,Pj];/-> this : (∑ i ∈ range 4, ch s i / 4 * E s (fl i x)) ^ 2 ≤ 1 / 4 * ∑ i ∈ range 4, E s (fl i x) ^ 2  ⊢ 4 * (∑ g ∈ range 4, ch s g / 4 * E s (fl g x)) ^ 2 ≤ ∑ x_1 ∈ range 4, E s (fl x_1 x) ^ 2 -/ linarith
  --> this : (∑ i ∈ range 4, ip (fun x => ∑ i ∈ range 4, Pj i (E i) x) fun x => ∑ i ∈ range 4, Pj i (E i) x) ≤ ∑ i ∈ range 4, ∑ i_1 ∈ range 4, ip (E i) (E i)
  simpa [←mul_sum] using this
lemma mo_s (x):∑ g ∈ Finset.range (4),(mo0 0 (fl g x)+mo0 1 (fl g x)+mo0 2 (fl g x))/4=3*Uu x-Vn x:=by
  have u (g):Uu (fl g x)=Uu x:=by simp [Uu,nsq,fl,mul_pow,ch_sq]
  have e (g A B) (h:Nu A=fl g (Nu B)):‖fl g x-Nu A‖=‖x-Nu B‖:=by rw [h,fl_sub]
  simp only [sr4,mo0,u]
  rw [e 0 3 3,e 1 3 3,e 2 3 0,e 3 3 0,e 0 5 5,e 1 5 4,e 2 5 2,e 3 5 1]
  · simp [Vn,sum_range_succ];/-> ⊢ (-(2 * ‖x - Nu 3‖⁻¹) + -(4 * ‖x - Nu 5‖⁻¹) + 3 * Uu x) / 4 + (-(2 * ‖x - Nu 3‖⁻¹) + -(4 * ‖x - Nu 4‖⁻¹) + 3 * Uu x) / 4 + (-(2 * ‖x - Nu 0‖⁻¹) + -(4 * ‖x - Nu 2‖⁻¹) + 3 * Uu x) / 4 + (-(2 * ‖x - Nu 0‖⁻¹) + -(4 * ‖x - Nu 1‖⁻¹) + 3 * Uu x) / 4 = 3 * Uu x - (‖x - Nu 0‖⁻¹ + ‖x - Nu 1‖⁻¹ + ‖x - Nu 2‖⁻¹ + ‖x - Nu 3‖⁻¹ + ‖x - Nu 4‖⁻¹ + ‖x - Nu 5‖⁻¹) -/ ring
  --> ⊢ Nu 5 = fl 3 (Nu 1)
  all_goals ext i;fin_cases i<;>simp [Nu,vec,fl,nuc,nu,ch]
def ee (k a:ℕ) (x:Space):ℝ:=oc k (uv a) x-lc (zv k a) x
def rs (a:ℕ) (x:Space):ℝ:=∑ k ∈ Finset.range (4),Pj (syL a) (ee k a) x
lemma oc_e {k} (h:k≠3) (v x):oc k v x=mo0 k x*lc v x:=by simp only [oc,oq,if_neg h,lc,mul_sum,mul_left_comm]
lemma lc_fv (j):lc (fv j)=phL j:=by
  funext x;unfold lc fv pq;rw [s1448 fun a g=>Cp j a*ch (syL j) g*pr a g x,sum_range_add _ 44 318,sum_eq_zero (s:=range 318) (by simp [Cp]),add_zero]
  --> x : Space  ⊢ ∑ x_1 ∈ range 44, ∑ g ∈ range 4, Cp j x_1 * ch (syL j) g * pr x_1 g x = phL j x
  unfold phL orb;/-> ⊢ … = ∑ a ∈ range 44, CL j a * ∑ g ∈ range 4, ch (syL j) g * pr (0 + a) g x -/ exact Finset.sum_congr rfl fun a h=>by simp [Cp,mr h,mul_sum,mul_assoc]
variable [FF] {i j k a b:ℕ} {f:Space→ℝ}
lemma pq_n (h:i<1448):Nice (pq i):=pr_n (by omega) _
lemma lc_n (v):Nice (lc v):=Nice.sum _ fun i h=>(pq_n (mr h)).mul _
lemma oq_l (k) (h:i<1448):L2 (oq k i):=by
  have n:=pq_n h
  --> n : Nice (pq i)
  unfold oq mo0;split_ifs<;>try simp only [mul_assoc]
  --> h✝ : k = 3  ⊢ L2 fun x => tp (i / 4) (i % 4) x
  exacts [TG_l (f_al _ (by omega)) _,(n.cl _).mul _,(n.cl _).mul _,n.l.uu.mul _]
lemma oc_l (k v):L2 (oc k v):=L2.sum _ fun i h=>(oq_l k (mr h)).mul _
lemma mat8 (hi:i<1448) (hj:j<1448):HI (fun x=>pq i x*pq j x) (mat i 8 j):=(pr_T (a:=i/4) (b:=j/4) (by omega) (by omega) _ _).1.cg (fun _=>rfl) (by simp [mat,op])
lemma matk (hk:k<4) (hi:i<1448) (hj:j<1448):HI (fun x=>pq i x*oq k j x) (mat i k j)∧HI (fun x=>oq k i x*oq k j x) (mat i (k+4) j):=by
  have ha:i/4<404:=by omega
  have hb:j/4<404:=by omega
  unfold oq pq mat;generalize i/4=a at *;generalize j/4=b at *;generalize i%4=g;generalize j%4=h
  --> a : ℕ;  ha : a < 404;  b : ℕ;  hb : b < 404;  g h : ℕ
  --> ⊢ HI (fun x => pr a g x * if k = 3 then tp b h x else mo0 k x * pr b h x) (op k a g b h) ∧ HI (fun x => (if k = 3 then tp a g x else mo0 k x * pr a g x) * if k = 3 then tp b h x else mo0 k x * pr b h x) (op (k + 4) a g b h)
  have T:=pr_T ha hb g h
  --> T : HI (fun x => pr a g x * pr b h x) (ov a g b h) ∧ HI (fun x => tp a g x * pr b h x) (ov a g b h * (mu a b * (3 - 2 * dd a g b h))) ∧ HI (fun x => tp a g x * tp b h x) (ov a g b h * (mu a b ^ 2 * (15 - 20 * dd a g b h + 4 * dd a g b h ^ 2)))
  have U:=pr_U ha hb g h
  --> U : ∀ (A : ℕ), HI (fun x => 1 / ‖x - Nu A‖ * (pr a g x * pr b h x)) (ov a g b h * kU (al a + al b) (dn a g b h A))
  have V (A):HI (fun x=>1/‖x-Nu A‖^2*(pr a g x*pr b h x)) (ov a g b h*k2 (al a+al b) (dn a g b h A)):=pr_av av2 ha hb g h (nuc A)
  have B (n:ℕ):HI (fun x:Space=>(1-Real.exp (-(0.06*‖x‖^2)))^n*(pr a g x*pr b h x)) (ov a g b h*kB n (al a+al b) (d0 a g b h)):=by
    refine (HI.sum (range (n+1)) fun j _=>(pr_av (fun hp P=>avG (q:=0.06*j) hp (by positivity) P) ha hb g h 0).mul (bn n j)).cg (fun x=>?_) (by simp [kB,d0,mul_sum,mul_left_comm])
    --> x : Space
    --> ⊢ ∑ i ∈ range (n + 1), bn n i * (Real.exp (-(6e-2 * ↑i * ‖x - vec 0‖ ^ 2)) * (pr a g x * pr b h x)) = …
    rw [sub_eq_neg_add 1,add_pow,sum_mul,show vec 0=0 from rfl,sub_zero];refine Finset.sum_congr rfl fun j _=>?_
    --> hj : j✝ < 1448;  x✝ : j ∈ range (n + 1)
    --> ⊢ bn n j * (Real.exp (-(6e-2 * ↑j * ‖x‖ ^ 2)) * (pr a g x * pr b h x)) = (-Real.exp (-(6e-2 * ‖x‖ ^ 2))) ^ j * 1 ^ (n - j) * ↑(n.choose j) * (pr a g x * pr b h x)
    rw [neg_pow,←Real.exp_nat_mul,bn];/-> ⊢ ↑(n.choose j) * (-1) ^ j * … = (-1) ^ j * Real.exp (↑j * -(6e-2 * ‖x‖ ^ 2)) * 1 ^ (n - j) * ↑(n.choose j) * (pr a g x * pr b h x) -/ ring_nf
  interval_cases k<;>simp only [op,mo0,Nat.reduceAdd,Nat.reduceEqDiff,if_true,if_false,OfNat.ofNat_ne_zero,one_ne_zero]
  --> hk : 0 < 4
  --> ⊢ HI (fun x => pr a g x * (-2 * (1 / ‖x - Nu 3‖) * pr b h x)) (ov a g b h * (-2 * kU (al a + al b) (dn a g b h 3))) ∧ HI (fun x => -2 * (1 / ‖x - Nu 3‖) * pr a g x * (-2 * (1 / ‖x - Nu 3‖) * pr b h x)) (ov a g b h * (4 * k2 (al a + al b) (dn a g b h 3)))
  · exact ⟨((U 3).mul (-2)).cg (fun _=>by ring) (by ring),((V 3).mul 4).cg (fun _=>by ring) (by ring)⟩
  --> hk : 1 < 4
  --> ⊢ HI (fun x => pr a g x * (-4 * (1 / ‖x - Nu 5‖) * pr b h x)) (ov a g b h * (-4 * kU (al a + al b) (dn a g b h 5))) ∧ HI (fun x => -4 * (1 / ‖x - Nu 5‖) * pr a g x * (-4 * (1 / ‖x - Nu 5‖) * pr b h x)) (ov a g b h * (16 * k2 (al a + al b) (dn a g b h 5)))
  · exact ⟨((U 5).mul (-4)).cg (fun _=>by ring) (by ring),((V 5).mul 16).cg (fun _=>by ring) (by ring)⟩
  --> hk : 2 < 4
  --> ⊢ HI (fun x => pr a g x * (3 * Uu x * pr b h x)) (ov a g b h * (0.105 - 0.21 * kB 12 (al a + al b) (d0 a g b h))) ∧ HI (fun x => 3 * Uu x * pr a g x * (3 * Uu x * pr b h x)) (ov a g b h * (11025e-6 - 441e-4 * kB 12 (al a + al b) (d0 a g b h) + 441e-4 * kB 24 (al a + al b) (d0 a g b h)))
  · exact ⟨((T.1.mul 0.105).sub ((B 12).mul 0.21)).cg (fun _=>by unfold Uu uu;generalize 1-Real.exp _=t;ring) (by ring),(((T.1.mul 0.011025).sub ((B 12).mul 0.0441)).add ((B 24).mul 0.0441)).cg (fun _=>by unfold Uu uu;generalize 1-Real.exp _=t;ring) (by ring)⟩
  --> hk : 3 < 4
  --> ⊢ HI (fun x => pr a g x * tp b h x) (ov a g b h * (mu a b * (3 - 2 * dd a g b h))) ∧ HI (fun x => tp a g x * tp b h x) (ov a g b h * (mu a b ^ 2 * (15 - 20 * dd a g b h + 4 * dd a g b h ^ 2)))
  · refine ⟨(pr_T hb ha h g).2.1.cg (fun _=>mul_comm _ _) ?_,T.2.2⟩
    --> ⊢ ov b h a g * (mu b a * (3 - 2 * dd b h a g)) = ov a g b h * (mu a b * (3 - 2 * dd a g b h))
    have m:mu b a=mu a b:=by unfold mu;/-> ⊢ al b * al a / (al b + al a) = al a * al b / (al a + al b) -/ ring
    have d:dd b h a g=dd a g b h:=by simp only [dd,m,sr3];/-> ⊢ mu a b * ((cg b h 0 - cg a g 0) ^ 2 + (cg b h 1 - cg a g 1) ^ 2 + (cg b h 2 - cg a g 2) ^ 2) = mu a b * ((cg a g 0 - cg b h 0) ^ 2 + (cg a g 1 - cg b h 1) ^ 2 + (cg a g 2 - cg b h 2) ^ 2) -/ ring
    simp only [ov,m,d,add_comm]
lemma bi' {f g:ℕ→Space→ℝ} {M:ℕ→ℕ→ℝ} (h:∀i<1448,∀j<1448,HI (fun x=>f i x*g j x) (M i j)) (a b:ℕ→ℝ):HI (fun x=>(∑ i ∈ Finset.range (1448),a i*f i x)*∑ j ∈ Finset.range (1448),b j*g j x) (∑ i ∈ Finset.range (1448),a i*∑ j ∈ Finset.range (1448),M i j*b j):=
  (HI.bi h a b).cg (fun _=>rfl) (by simp only [mul_sum,mul_assoc])
lemma m8 (u v):HI (fun x=>lc u x*lc v x) (∑ i ∈ Finset.range (1448),u i*∑ j ∈ Finset.range (1448),mat i 8 j*v j):=bi' (fun _ a _ b=>mat8 a b) u v
lemma mk1 (h:k<4) (u a):HI (fun x=>lc u x*oc k (uv a) x) (∑ i ∈ Finset.range (1448),u i*Mu k i a):=bi' (fun _ a _ b=>(matk h a b).1) u _
lemma Gf_i (a b):HI (fun x=>phL a x*phL b x) (Gf a b):=by simpa only [lc_fv,Gf,Mf] using m8 (fv a) (fv b)
lemma Gf_le (c):QF 104 Gf c≤∑ a ∈ Finset.range (104),c a^2:=(psd_le f_gram c).trans (by simpa using (QF_d 104 (fun _=>1) c).le)
lemma ee_l (k a):L2 (ee k a):=(oc_l _ _).sub (lc_n _).l
lemma ee_i (h:k<4) (a b):ip (ee k a) (ee k b)=∑ i ∈ Finset.range (1448),(uv a i*Mu (k+4) i b-zv k a i*Mu k i b-zv k b i*Mu k i a+zv k a i*Mz k i b):=by
  have A:HI (fun x=>oc k (uv a) x*oc k (uv b) x) (∑ i ∈ Finset.range (1448),uv a i*Mu (k+4) i b):=bi' (fun _ a _ b=>(matk h a b).2) _ _
  exact ((((A.sub (mk1 h (zv k a) b)).sub (mk1 h (zv k b) a)).add (m8 (zv k a) (zv k b))).cg (fun x=>by unfold ee;ring) (by simp only [sum_add_distrib,sum_sub_distrib,Mz])).e
lemma rs_l (a):L2 (rs a):=L2.sum _ fun k _=>(ee_l k a).pj _
lemma rs_b (h:L2 f):∑ a ∈ Finset.range (104),ip (rs a) f^2/ga a≤ ip f f:=by
  obtain ⟨c,hc⟩:∃c:ℕ→ℝ,∀a,c a=ip (rs a) f/ga a:=⟨_,fun _=>rfl⟩
  let E (k s x):=∑ a ∈ Finset.range (104),(if syL a=s then c a else 0)*ee k a x
  have l (k s):L2 (E k s):=L2.sum _ fun a _=>(ee_l k a).mul _
  let R (k x):=∑ s ∈ Finset.range (4),Pj s (E k s) x
  have r (k):L2 (R k):=L2.sum _ fun s _=>(l k s).pj s
  have e (x):∑ a ∈ Finset.range (104),c a*(rs a x*f x)=(∑ k ∈ Finset.range (4),R k x)*f x:=by
    simp only [←mul_assoc,←sum_mul];congr 1
    --> ⊢ ∑ i ∈ range 104, c i * rs i x = ∑ k ∈ range 4, R k x
    simp only [rs,mul_sum];rw [sum_comm];refine Finset.sum_congr rfl fun k _=>?_
    --> k : ℕ;  x✝ : k ∈ range 4  ⊢ ∑ x_1 ∈ range 104, c x_1 * Pj (syL x_1) (ee k x_1) x = R k x
    have this (s):Pj s (E k s) x=∑ a ∈ Finset.range (104),(if syL a=s then c a else 0)*Pj s (ee k a) x:=by
      simp only [Pj,E,mul_sum];rw [sum_comm];/-> ⊢ ∑ y ∈ range 104, ∑ x_1 ∈ range 4, ch s x_1 / 4 * ((if syL y = s then c y else 0) * ee k y (fl x_1 x)) = ∑ a ∈ range 104, ∑ i ∈ range 4, (if syL a = s then c a else 0) * (ch s i / 4 * ee k a (fl i x)) -/ exact Finset.sum_congr rfl fun _ _=>Finset.sum_congr rfl fun _ _=>by ring
    simp only [R,this];rw [sum_comm];/-> ⊢ … = ∑ y ∈ range 104, ∑ x_1 ∈ range 4, (if syL y = x_1 then c y else 0) * Pj x_1 (ee k y) x -/ exact Finset.sum_congr rfl fun a h=>by simp [f_syL a (mr h)]
  have A:=((HI.sum (range 104) fun a _=>((rs_l a).hi h).mul (c a)).mul 2).le ((HI.sum (range 4) fun k _=>((r k).hi (r k)).mul (th k)).add (h.hi h)) fun x=>by
    --> x : Space
    --> ⊢ 2 * ∑ i ∈ range 104, c i * (rs i x * f x) ≤ ∑ i ∈ range 4, th i * (R i x * R i x) + f x * f x
    rw [e];clear_value R;norm_num [sr4,th]
    --> ⊢ 2 * ((R 0 x + R 1 x + R 2 x + R 3 x) * f x) ≤ 5 * (R 0 x * R 0 x) + 5 / 2 * (R 1 x * R 1 x) + 20 * (R 2 x * R 2 x) + 20 / 7 * (R 3 x * R 3 x) + f x * f x
    nlinarith [sq_nonneg (5*R 0 x-f x),sq_nonneg (5/2*R 1 x-f x),sq_nonneg (20*R 2 x-f x),sq_nonneg (20/7*R 3 x-f x)]
  --> A : 2 * ∑ i ∈ range 104, c i * ip (rs i) f ≤ ∑ i ∈ range 4, th i * ip (R i) (R i) + ip f f
  have B:∑ k ∈ Finset.range (4),th k*ip (R k) (R k)≤∑ a ∈ Finset.range (104),ga a*c a^2:=by
    rw [←QF_d];refine le_trans ?_ (psd_le f_res c)
    --> ⊢ … ≤ QF 104 (fun a b => if syL a = syL b then ∑ k ∈ range 4, th k * ∑ i ∈ range 1448, (uv a i * Mu (k + 4) i b - zv k a i * Mu k i b - zv k b i * Mu k i a + zv k a i * Mz k i b) else 0) c
    refine (sum_le_sum fun k _=>mul_le_mul_of_nonneg_left (Pj_le (l k)) (by unfold th;split_ifs<;>norm_num)).trans (le_of_eq ?_)
    --> ⊢ ∑ i ∈ range 4, th i * ∑ s ∈ range 4, ip (E i s) (E i s) = …
    have this (k s):ip (E k s) (E k s)=_:=(HI.bi (fun a _ b _=>(ee_l k a).hi (ee_l k b)) _ _).e
    --> this : ∀ (k s : ℕ), ip (E k s) (E k s) = ∑ i ∈ range 104, ∑ j ∈ range 104, (if syL i = s then c i else 0) * ip (ee k i) (ee k j) * if syL j = s then c j else 0
    simp only [this,sum_comm (s:=range 4) (t:=range 104),mul_sum (range 104)]
    --> ⊢ (∑ x ∈ range 104, ∑ y ∈ range 104, ∑ x_1 ∈ range 4, th x_1 * ∑ x_2 ∈ range 4, (if syL x = x_2 then c x else 0) * ip (ee x_1 x) (ee x_1 y) * if syL y = x_2 then c y else 0) = …
    refine Finset.sum_congr rfl fun a ha=>Finset.sum_congr rfl fun b hb=>?_
    --> a : ℕ;  ha : a ∈ range 104;  b : ℕ;  hb : b ∈ range 104
    --> ⊢ (∑ x ∈ range 4, th x * ∑ x_1 ∈ range 4, (if syL a = x_1 then c a else 0) * ip (ee x a) (ee x b) * if syL b = x_1 then c b else 0) = c a * … a b * c b
    dsimp only;split_ifs with q
    --> q : syL a = syL b  ⊢ … = (c a * …) * c b
    · rw [mul_sum,sum_mul];refine Finset.sum_congr rfl fun k hk=>?_
      --> k : ℕ;  hk : k ∈ range 4
      --> ⊢ (th k * ∑ x ∈ range 4, (if syL a = x then c a else 0) * ip (ee k a) (ee k b) * if syL b = x then c b else 0) = c a * (th k * …) * c b
      rw [←ee_i (mr hk)];simp [q,f_syL b (mr hb)];/-> ⊢ th k * (c a * ip (ee k a) (ee k b) * c b) = c a * (th k * ip (ee k a) (ee k b)) * c b -/ ring
    --> q : ¬syL a = syL b  ⊢ … = c a * 0 * c b
    · simp [q]
  have C:∑ a ∈ Finset.range (104),ga a*c a^2=∑ a ∈ Finset.range (104),ip (rs a) f^2/ga a:=Finset.sum_congr rfl fun a h=>by have:=(f_sg.2 a (mr h)).2;rw [hc];/-> a : ℕ;  h : a ∈ range 104;  this : 0 < ga a  ⊢ ga a * (ip (rs a) f / ga a) ^ 2 = ip (rs a) f ^ 2 / ga a -/ field_simp
  have D:∑ a ∈ Finset.range (104),c a*ip (rs a) f=∑ a ∈ Finset.range (104),ip (rs a) f^2/ga a:=Finset.sum_congr rfl fun a h=>by rw [hc];/-> a : ℕ;  h : a ∈ range 104  ⊢ ip (rs a) f / ga a * ip (rs a) f = ip (rs a) f ^ 2 / ga a -/ ring
  linarith
def Hu (a:ℕ) (x:Space):ℝ:=∑ k ∈ Finset.range (4),Pj (syL a) (oc k (uv a)) x
lemma uv_fl (h:a<104) {g} (hg:g<4) (x):lc (uv a) (fl g x)=ch (syL a) g*lc (uv a) x:=sy_fl pr_fl (lU a) (f_syL a h) hg x
lemma Hu_i (h:a<104) (n:Nice f):HI (fun x=>(Hu a x+0.824*lc (uv a) x)*f x) (hf 3 0.824 (lc (uv a)) f):=by
  have e (x):Hu a x=oc 3 (uv a) x+(3*Uu x-Vn x)*lc (uv a) x:=by
    have t {g} (hg:g<4):oc 3 (uv a) (fl g x)=ch (syL a) g*oc 3 (uv a) x:=by simpa only [oc,oq,if_true,uv] using sy_fl tp_fl (lU a) (f_syL a h) hg x
    rw [←mo_s];simp (disch:=omega) only [Hu,Pj,sr4,t,oc_e,uv_fl h];ring_nf;simp only [ch_sq];ring
  rw [show hf 3 0.824 (lc (uv a)) f=_ from hf_sum _ (fun i h=>pq_n (mr h)) n _ _ _]
  --> ⊢ HI (fun x => (Hu a x + 0.824 * lc (uv a) x) * f x) (∑ i ∈ range 1448, uv a i * hf 3 0.824 (pq i) f)
  refine (HI.sum _ fun i hi=>HI.mul (f:=fun x=>(oq 3 i x+(3*Uu x-Vn x+0.824)*pq i x)*f x) ?_ _).cg (fun x=>?_) rfl
  --> i : ℕ;  hi : i ∈ range 1448
  --> ⊢ HI (fun x => (oq 3 i x + (3 * Uu x - Vn x + 0.824) * pq i x) * f x) (hf 3 0.824 (pq i) f)
  · have p:=pq_n (mr hi)
    --> p : Nice (pq i)
    have k:kin (pq i) f=ip (oq 3 i) f:=TG_k (f_al _ (by have:=mr hi;omega)) _ n
    rw [hf,(p.h0 n _ _).e,k]
    --> ⊢ HI … (ip (oq 3 i) f + 3 * ip (fun x => Uu x * pq i x) f - ip (fun x => Vn x * pq i x) f + 0.824 * ip (pq i) f)
    exact (((((oq_l 3 (mr hi)).hi n.l).add ((p.l.uu.hi n.l).mul 3)).sub (p.vn.hi n.l)).add ((p.l.hi n.l).mul _)).cg (fun x=>by ring) rfl
  --> x : Space  ⊢ ∑ i ∈ range 1448, uv a i * ((oq 3 i x + (3 * Uu x - Vn x + 0.824) * pq i x) * f x) = …
  · rw [e];simp only [oc,lc,mul_sum,←sum_add_distrib,sum_mul];/-> ⊢ … = ∑ i ∈ range 1448, (uv a i * oq 3 i x + (3 * Uu x - Vn x) * (uv a i * pq i x) + 0.824 * (uv a i * pq i x)) * f x -/ exact Finset.sum_congr rfl fun _ _=>by ring
lemma Pj_id {s} {x} (h:∀g<4,f (fl g x)=ch s g*f x):Pj s f x=f x:=by
  simp (disch:=omega) only [Pj,sr4,h];ring_nf;simp only [ch_sq];/-> ⊢ 1 * f x * (1 / 4) + f x * 1 * (1 / 4) + f x * 1 * (1 / 4) + f x * 1 * (1 / 4) = f x -/ ring
lemma phL_fl (h:j<104) {g} (hg:g<4) (x):phL j (fl g x)=ch (syL j) g*phL j x:=orb_fl _ _ _ _ _ (f_syL j h) hg x
lemma Hu_e (h:a<104) (x):Hu a x+0.824*lc (uv a) x=rs a x+∑ j ∈ Finset.range (104),lw a j*phL j x:=by
  have s:=f_syL a h
  --> s : syL a < 4
  have z (x):lc (zv 3 a) x= -0.824*lc (uv a) x+(∑ j ∈ Finset.range (104),lw a j*phL j x)-∑ e ∈ Finset.range (3),Pj (syL a) (lc (lz e a)) x:=by
    simp only [Pj_lc s,←lc_fv];simp only [lc,mul_sum (range 1448)]
    --> ⊢ ∑ i ∈ range 1448, zv 3 a i * pq i x = ∑ i ∈ range 1448, -0.824 * (uv a i * pq i x) + ∑ x_1 ∈ range 104, ∑ i ∈ range 1448, lw a x_1 * (fv x_1 i * pq i x) - ∑ x_1 ∈ range 3, ∑ x_2 ∈ range 1448, (∑ h ∈ range 4, ch (syL a) h * lz x_1 a (4 * (x_2 / 4) + h)) / 4 * ch (syL a) (x_2 % 4) * pq x_2 x
    rw [sum_comm (s:=range 104),sum_comm (s:=range 3),←sum_add_distrib,←sum_sub_distrib];refine Finset.sum_congr rfl fun i _=>?_
    --> i : ℕ;  x✝ : i ∈ range 1448
    --> ⊢ zv 3 a i * pq i x = -0.824 * (uv a i * pq i x) + ∑ x_1 ∈ range 104, lw a x_1 * (fv x_1 i * pq i x) - ∑ x_1 ∈ range 3, (∑ h ∈ range 4, ch (syL a) h * lz x_1 a (4 * (i / 4) + h)) / 4 * ch (syL a) (i % 4) * pq i x
    simp only [zv,lt_irrefl,if_false,←mul_assoc,←sum_mul];/-> ⊢ (-0.824 * uv a i + ∑ j ∈ range 104, lw a j * fv j i - (∑ i_1 ∈ range 3, (∑ h ∈ range 4, ch (syL a) h * lz i_1 a (4 * (i / 4) + h)) / 4) * ch (syL a) (i % 4)) * pq i x = -0.824 * uv a i * pq i x + (∑ i_1 ∈ range 104, lw a i_1 * fv i_1 i) * pq i x - (∑ i_1 ∈ range 3, (∑ h ∈ range 4, ch (syL a) h * lz i_1 a (4 * (i / 4) + h)) / 4) * ch (syL a) (i % 4) * pq i x -/ ring
  have p:Pj (syL a) (lc (zv 3 a)) x=lc (zv 3 a) x:=Pj_id fun g hg=>by
    --> g : ℕ;  hg : g < 4  ⊢ lc (zv 3 a) (fl g x) = ch (syL a) g * lc (zv 3 a) x
    have u (v):Pj (syL a) (lc v) (fl g x)=ch (syL a) g*Pj (syL a) (lc v) x:=by
      simp only [Pj_lc s];/-> ⊢ lc (fun i => (∑ h ∈ range 4, ch (syL a) h * v (4 * (i / 4) + h)) / 4 * ch (syL a) (i % 4)) (fl g x) = ch (syL a) g * lc (fun i => (∑ h ∈ range 4, ch (syL a) h * v (4 * (i / 4) + h)) / 4 * ch (syL a) (i % 4)) x -/ exact sy_fl pr_fl (fun p=>(∑ h ∈ Finset.range (4),ch (syL a) h*v (4*p+h))/4) s hg x
    have w:∑ j ∈ Finset.range (104),lw a j*phL j (fl g x)=ch (syL a) g*∑ j ∈ Finset.range (104),lw a j*phL j x:=by
      rw [mul_sum];refine Finset.sum_congr rfl fun j hj=>?_
      --> j : ℕ;  hj : j ∈ range 104  ⊢ lw a j * phL j (fl g x) = ch (syL a) g * (lw a j * phL j x)
      rw [phL_fl (mr hj) hg];/-> ⊢ lw a j * (ch (syL j) g * phL j x) = ch (syL a) g * (lw a j * phL j x) -/ rcases f_lw a h j (mr hj) with e|e<;>rw [e]<;>ring
    simp only [z,u,w,uv_fl h hg,sr3];/-> ⊢ -0.824 * (ch (syL a) g * lc (uv a) x) + ch (syL a) g * ∑ j ∈ range 104, lw a j * phL j x - (ch (syL a) g * Pj (syL a) (lc (lz 0 a)) x + ch (syL a) g * Pj (syL a) (lc (lz 1 a)) x + ch (syL a) g * Pj (syL a) (lc (lz 2 a)) x) = ch (syL a) g * (-0.824 * lc (uv a) x + ∑ j ∈ range 104, lw a j * phL j x - (Pj (syL a) (lc (lz 0 a)) x + Pj (syL a) (lc (lz 1 a)) x + Pj (syL a) (lc (lz 2 a)) x)) -/ ring
  have q (k):Pj (syL a) (ee k a) x=Pj (syL a) (oc k (uv a)) x-Pj (syL a) (lc (zv k a)) x:=by simp only [Pj,ee,mul_sub,sum_sub_distrib]
  have y (k) (h:k<3):zv k a=lz k a:=by funext i;/-> i : ℕ  ⊢ zv k a i = lz k a i -/ simp only [zv,if_pos h]
  simp (disch:=omega) only [rs,Hu,q,sr4,p,z,sr3,y];ring
lemma Hu_s (h:a<104) (v) (e:∀g<4,∀x,lc v (fl g x)=ch (syL a) g*lc v x):hf 3 0.824 (lc (uv a)) (lc v)=∑ i ∈ Finset.range (1448),v i*Au a i:=by
  refine ((Hu_i h (lc_n v)).eq ((HI.sum (range 4) fun k hk=>HI.sum (range 4) fun g _=>((mk1 (mr hk) v a).mp (fl_mp g)).mul (1/4)).add ((m8 v (uv a)).mul 0.824)) fun x=>?_).trans ?_
  --> x : Space
  --> ⊢ (Hu a x + 0.824 * lc (uv a) x) * lc v x = ∑ i ∈ range 4, ∑ i_1 ∈ range 4, 1 / 4 * (lc v (fl i_1 x) * oc i (uv a) (fl i_1 x)) + 0.824 * (lc v x * lc (uv a) x)
  · simp (disch:=omega) only [Hu,Pj,sr4,e];ring
  --> ⊢ ∑ i ∈ range 4, ∑ i_1 ∈ range 4, 1 / 4 * ∑ i_2 ∈ range 1448, v i_2 * Mu i i_2 a + 0.824 * ∑ i ∈ range 1448, v i * ∑ j ∈ range 1448, mat i 8 j * uv a j = ∑ i ∈ range 1448, v i * Au a i
  · simp only [sr4,Au,←Mu.eq_1];simp only [mul_sum,←sum_add_distrib];exact Finset.sum_congr rfl fun _ _=>by ring

end
noncomputable section open MeasureTheory Numerics Finset Filter Topology --Le
variable [FF] {f:Space→ℝ} {a b:ℕ}
lemma Hu_m (ha:a<104) (hb:b<104) (v) (e:∀g<4,∀x,lc v (fl g x)=ch (syL b) g*lc v x):hf 3 0.824 (lc (uv a)) (lc v)=if syL a=syL b then ∑ i ∈ Finset.range (1448),v i*Au a i else 0:=by
  split_ifs with h
  --> h : syL a = syL b  ⊢ hf 3 0.824 (lc (uv a)) (lc v) = ∑ i ∈ range 1448, v i * Au a i
  · exact Hu_s ha v (h ▸ e)
  --> h : ¬syL a = syL b  ⊢ hf 3 0.824 (lc (uv a)) (lc v) = 0
  have Z {w} (l:L2 w):HI (fun x=>Pj (syL a) w x*lc v x) 0:=by
    refine (HI.sum (range 4) fun g _=>((l.hi (lc_n v).l).mp (fl_mp g)).mul (ch (syL a) g*ch (syL b) g/4)).cg (fun x=>?_) ?_
    --> x : Space
    --> ⊢ ∑ i ∈ range 4, ch (syL a) i * ch (syL b) i / 4 * (w (fl i x) * lc v (fl i x)) = Pj (syL a) w x * lc v x
    · rw [Pj,sum_mul];refine Finset.sum_congr rfl fun g hg=>?_
      --> g : ℕ;  hg : g ∈ range 4
      --> ⊢ ch (syL a) g * ch (syL b) g / 4 * (w (fl g x) * lc v (fl g x)) = ch (syL a) g / 4 * w (fl g x) * lc v x
      rw [e g (mr hg)];/-> ⊢ ch (syL a) g * ch (syL b) g / 4 * (w (fl g x) * (ch (syL b) g * lc v x)) = … -/ linear_combination (ch (syL a) g/4*w (fl g x)*lc v x)*ch_sq (syL b) g
    --> ⊢ ∑ i ∈ range 4, ch (syL a) i * ch (syL b) i / 4 * ip w (lc v) = 0
    · have A:=f_syL a ha;have B:=f_syL b hb
      --> A : syL a < 4;  B : syL b < 4
      generalize syL a=s at A h;generalize syL b=t at B h
      --> s : ℕ;  A : s < 4;  t : ℕ;  B : t < 4;  h : ¬s = t
      --> ⊢ ∑ i ∈ range 4, ch s i * ch t i / 4 * ip w (lc v) = 0
      rw [←sum_mul,sr4];apply mul_eq_zero_of_left
      --> ⊢ ch s 0 * ch t 0 / 4 + ch s 1 * ch t 1 / 4 + ch s 2 * ch t 2 / 4 + ch s 3 * ch t 3 / 4 = 0
      interval_cases s<;>interval_cases t<;>first|exact absurd rfl h|norm_num [ch]
  have:=(Hu_i ha (lc_n v)).eq ((HI.sum (range 4) fun k _=>Z (oc_l k (uv a))).add ((Z (lc_n (uv a)).l).mul 0.824)) fun x=>by
    --> x : Space
    --> ⊢ (Hu a x + 0.824 * lc (uv a) x) * lc v x = ∑ i ∈ range 4, Pj (syL a) (oc i (uv a)) x * lc v x + 0.824 * (Pj (syL a) (lc (uv a)) x * lc v x)
    rw [Pj_id (f:=lc (uv a)) fun g hg=>uv_fl ha hg x,←sum_mul,Hu];/-> ⊢ (∑ k ∈ range 4, Pj (syL a) (oc k (uv a)) x + 0.824 * lc (uv a) x) * lc v x = (∑ i ∈ range 4, Pj (syL a) (oc i (uv a)) x) * lc v x + 0.824 * (lc (uv a) x * lc v x) -/ ring
  --> this : hf 3 0.824 (lc (uv a)) (lc v) = ∑ i ∈ range 4, 0 + 0.824 * 0
  simpa using this
lemma leh (C:Count) (n:Nice f):∑ a ∈ Finset.range (104),sg a*hf 3 0.824 (lc (uv a)) f^2≤ hf 3 0.824 f f:=by
  obtain ⟨ι,_,l,cd,ll,H⟩:=C
  --> ι : Type;  w✝ : Fintype ι;  l : ι → Space → ℝ;  cd : Fintype.card ι = 26;  ll : ∀ (i : ι), L2 (l i)
  --> H : ∀ (f : Space → ℝ), Nice f → (∀ (i : ι), ip f (l i) = 0) → 0 ≤ hf 3 0.824 f f
  let U (c:ℕ→ℝ):=fun x=>∑ a ∈ Finset.range (104),c a*lc (uv a) x
  have N (c):Nice (U c):=Nice.sum _ fun a _=>(lc_n _).mul _
  have S (c) {g} (k:Nice g):hf 3 0.824 (U c) g=∑ a ∈ Finset.range (104),c a*hf 3 0.824 (lc (uv a)) g:=hf_sum _ (fun a _=>lc_n _) k _ _ _
  have I (c i):ip (U c) (l i)=∑ a ∈ Finset.range (104),c a*ip (lc (uv a)) (l i):=ip_sum _ (fun a _=>(lc_n _).l) (ll i) _
  have A (c):hf 3 0.824 (U c) (U c)≤∑ a ∈ Finset.range (104),sg a*c a^2:=by
    rw [←QF_d];refine le_of_eq_of_le ?_ (psd_le f_auu c)
    --> ⊢ hf 3 0.824 (U c) (U c) = QF 104 (fun a b => if syL a = syL b then ∑ i ∈ range 1448, uv b i * Au a i else 0) c
    rw [S c (N c)];refine Finset.sum_congr rfl fun a ha=>?_
    --> a : ℕ;  ha : a ∈ range 104  ⊢ c a * hf 3 0.824 (lc (uv a)) (U c) = ∑ j ∈ range 104, c a * … a j * c j
    rw [hf_comm,S c (lc_n _),mul_sum];refine Finset.sum_congr rfl fun b hb=>?_
    --> b : ℕ;  hb : b ∈ range 104  ⊢ c a * (c b * hf 3 0.824 (lc (uv b)) (lc (uv a))) = c a * … a b * c b
    rw [hf_comm,Hu_m (mr ha) (mr hb) _ fun g hg=>uv_fl (mr hb) hg];/-> ⊢ c a * (c b * …) = c a * (fun a b => if syL a = syL b then ∑ i ∈ range 1448, uv b i * Au a i else 0) a b * c b -/ ring
  let s:=(range 104).filter fun a=>sg a<0
  let E:(s→ℝ)→ₗ[ℝ]ℕ→ℝ:=LinearMap.pi fun a=>if h:a∈s then LinearMap.proj ⟨a,h⟩ else 0
  have Es (v) (a) (h:a∈range 104):sg a*E v a^2= -E v a^2:=by
    obtain e|⟨e,_⟩:=(f_sg.2 a (mr h)).1
    --> e : sg a = 1
    · have:a∉s:=by simp [s,e]
      simp [E,this]
    --> e : sg a = -1;  right✝ : ga a < sla
    · simp [e]
  let T:(s→ℝ)→ₗ[ℝ]ι→ℝ:={toFun:=fun v i=>ip (U (E v)) (l i),map_add':=fun x y=>by ext i;simp [I,add_mul,sum_add_distrib],map_smul':=fun x y=>by ext i;simp [I,mul_sum,mul_assoc]}
  have J:Function.Injective T:=(injective_iff_map_eq_zero T).2 fun v h=>by
    --> v : ↥s → ℝ;  h : T v = 0  ⊢ v = 0
    have k:=(H _ (N (E v)) (congrFun h)).trans (A _)
    --> k : 0 ≤ ∑ a ∈ range 104, sg a * E v a ^ 2
    rw [sum_congr rfl (Es v),sum_neg_distrib] at k
    --> k : 0 ≤ -∑ x ∈ range 104, E v x ^ 2
    ext a
    --> a : ↥s  ⊢ v a = 0 a
    have:=single_le_sum (fun a _=>sq_nonneg (E v a)) (mem_filter.1 a.2).1
    --> this : E v ↑a ^ 2 ≤ ∑ x ∈ range 104, E v x ^ 2
    have:E v a=0:=by nlinarith
    simpa [E] using this
  obtain ⟨v,hv⟩:=(LinearMap.injective_iff_surjective_of_finrank_eq_finrank (by rw [Module.finrank_pi,Module.finrank_pi,cd,Fintype.card_coe,card_filter];exact f_neg)).1 J (fun i=>∑ a ∈ Finset.range (104),(sg a*hf 3 0.824 (lc (uv a)) f*ip (lc (uv a)) (l i))-ip f (l i))
  --> v : ↥s → ℝ
  --> hv : T v = fun i => ∑ a ∈ range 104, sg a * hf 3 0.824 (lc (uv a)) f * ip (lc (uv a)) (l i) - ip f (l i)
  let c (a):=E v a-sg a*hf 3 0.824 (lc (uv a)) f
  have m:=(N c).add n
  --> m : Nice fun x => U c x + f x
  have k:=H _ m fun i=>by
    --> i : ι  ⊢ ip (fun x => U c x + f x) (l i) = 0
    have h:ip (U (E v)) (l i)=_:=congrFun hv i
    --> h : ip (U (E v)) (l i) = ∑ a ∈ range 104, sg a * hf 3 0.824 (lc (uv a)) f * ip (lc (uv a)) (l i) - ip f (l i)
    rw [(m.l.hi (ll i)).eq (((N c).l.hi (ll i)).add (n.l.hi (ll i))) fun x=>by ring,I]
    --> ⊢ ∑ a ∈ range 104, c a * ip (lc (uv a)) (l i) + ip f (l i) = 0
    rw [I] at h;simp only [c,sub_mul,sum_sub_distrib];/-> h : ∑ a ∈ range 104, E v a * ip (lc (uv a)) (l i) = …  ⊢ ∑ x ∈ range 104, E v x * ip (lc (uv x)) (l i) - ∑ x ∈ range 104, sg x * hf 3 0.824 (lc (uv x)) f * ip (lc (uv x)) (l i) + ip f (l i) = 0 -/ linarith
  --> k : 0 ≤ hf 3 0.824 (fun x => U c x + f x) fun x => U c x + f x
  rw [hf_add (N c) n m,hf_comm _ _ (U c),hf_comm _ _ f,hf_add (N c) n n,hf_add (N c) n (N c),hf_comm _ _ f (U c),S c n] at k
  --> k : 0 ≤ hf 3 0.824 (U c) (U c) + ∑ a ∈ range 104, c a * hf 3 0.824 (lc (uv a)) f + (∑ a ∈ range 104, c a * hf 3 0.824 (lc (uv a)) f + hf 3 0.824 f f)
  have:∑ a ∈ Finset.range (104),(sg a*c a^2+2*(c a*hf 3 0.824 (lc (uv a)) f)+sg a*hf 3 0.824 (lc (uv a)) f^2)≤0:=sum_nonpos fun a h=>by
    --> a : ℕ;  h : a ∈ range 104
    --> ⊢ sg a * c a ^ 2 + 2 * (c a * hf 3 0.824 (lc (uv a)) f) + sg a * hf 3 0.824 (lc (uv a)) f ^ 2 ≤ 0
    have z:=Es v a h
    --> z : sg a * E v a ^ 2 = -E v a ^ 2
    obtain e|⟨e,_⟩:=(f_sg.2 a (mr h)).1<;>simp only [c,e] at z ⊢<;>linarith [sq_nonneg (E v a)]
  simp only [sum_add_distrib,←mul_sum] at this
  --> this : ∑ x ∈ range 104, sg x * c x ^ 2 + 2 * ∑ i ∈ range 104, c i * hf 3 0.824 (lc (uv i)) f + ∑ x ∈ range 104, sg x * hf 3 0.824 (lc (uv x)) f ^ 2 ≤ 0
  linarith [A c]
lemma oneB (C:Count):OneB:=fun f n=>by
  --> ⊢ ∑ i ∈ range 104, ∑ j ∈ range 104, ip (phL i) f * hm i j * ip (phL j) f + eo * (ip f f - ∑ i ∈ range 104, ip (phL i) f ^ 2) ≤ hf 3 0 f f
  let p (j):=ip (phL j) f
  have l (j):=(phL_n j).l
  --> l : ∀ (j : ℕ), L2 (phL j)
  let g (x):=f x-∑ j ∈ Finset.range (104),p j*phL j x
  have G:L2 g:=n.l.sub (L2.sum _ fun j _=>(l j).mul _)
  have I {w} (k:L2 w):HI (fun x=>w x*∑ j ∈ Finset.range (104),p j*phL j x) (∑ j ∈ Finset.range (104),p j*ip (phL j) w):=(HI.sum _ fun j _=>((l j).hi k).mul (p j)).cg (fun x=>by rw [mul_sum];exact Finset.sum_congr rfl fun _ _=>by ring) rfl
  have gg:ip g g=ip f f-2*(∑ j ∈ Finset.range (104),p j*p j)+QF 104 Gf p:=(G.hi G).eq (((n.l.hi n.l).sub ((I n.l).mul 2)).add (HI.bi (fun i _ j _=>Gf_i i j) p p)) fun x=>by simp only [g];/-> x : Space  ⊢ (f x - ∑ j ∈ range 104, p j * phL j x) * (f x - ∑ j ∈ range 104, p j * phL j x) = f x * f x - 2 * (f x * ∑ j ∈ range 104, p j * phL j x) + (∑ j ∈ range 104, p j * phL j x) * ∑ j ∈ range 104, p j * phL j x -/ ring
  have B {a} (h:a<104) {w} (k:Nice w):hf 3 0.824 (lc (uv a)) w=ip (rs a) w+∑ j ∈ Finset.range (104),lw a j*ip (phL j) w:=(Hu_i h k).eq (((rs_l a).hi k.l).add (HI.sum _ fun j _=>((l j).hi k.l).mul _)) fun x=>by
    --> a : ℕ;  h : a < 104;  w : Space → ℝ;  k : Nice w;  x : Space
    --> ⊢ (Hu a x + 0.824 * lc (uv a) x) * w x = rs a x * w x + ∑ i ∈ range 104, lw a i * (phL i x * w x)
    rw [Hu_e h];/-> ⊢ (rs a x + ∑ j ∈ range 104, lw a j * phL j x) * w x = rs a x * w x + ∑ i ∈ range 104, lw a i * (phL i x * w x) -/ simp only [add_mul,sum_mul,mul_assoc]
  have K (a) (h:a∈range 104):(∑ j ∈ Finset.range (104),la a j*p j)^2/(sg a+ga a/sla)≤ sg a*hf 3 0.824 (lc (uv a)) f^2+sla*(ip (rs a) g^2/ga a):=by
    replace h:=mr h
    --> h : a < 104
    have e:hf 3 0.824 (lc (uv a)) f=(∑ j ∈ Finset.range (104),la a j*p j)+ip (rs a) g:=by
      have:∑ j ∈ Finset.range (104),la a j*p j=∑ j ∈ Finset.range (104),(p j*ip (phL j) (rs a)+lw a j*p j):=Finset.sum_congr rfl fun j hj=>by
        --> j : ℕ;  hj : j ∈ range 104  ⊢ la a j * p j = p j * ip (phL j) (rs a) + lw a j * p j
        rw [la,←Hu_m h (mr hj) (fv j) (by rw [lc_fv];exact fun g hg=>phL_fl (mr hj) hg),lc_fv,B h (phL_n j),ip_comm (rs a)]
        --> ⊢ (ip (phL j) (rs a) + ∑ j_1 ∈ range 104, lw a j_1 * ip (phL j_1) (phL j) + lw a j - ∑ b ∈ range 104, lw a b * Gf b j) * p j = …
        simp only [show ∀b,ip (phL b) (phL j)=Gf b j from fun b=>(Gf_i b j).e];/-> ⊢ (ip (phL j) (rs a) + ∑ x ∈ range 104, lw a x * Gf x j + lw a j - ∑ x ∈ range 104, lw a x * Gf x j) * p j = … -/ ring
      rw [this,B h n,((rs_l a).hi G).eq (((rs_l a).hi n.l).sub (I (rs_l a))) fun x=>mul_sub _ _ _,sum_add_distrib];/-> ⊢ ip (rs a) f + ∑ j ∈ range 104, lw a j * ip (phL j) f = ∑ x ∈ range 104, p x * ip (phL x) (rs a) + ∑ x ∈ range 104, lw a x * p x + (ip (rs a) f - ∑ j ∈ range 104, p j * ip (phL j) (rs a)) -/ ring
    rw [e];generalize ip (rs a) g=r;generalize (∑ j ∈ Finset.range (104),la a j*p j)=u
    --> r u : ℝ  ⊢ u ^ 2 / (sg a + ga a / sla) ≤ sg a * (u + r) ^ 2 + sla * (r ^ 2 / ga a)
    have s:=f_sg.1;obtain ⟨o,g0⟩:=f_sg.2 a h
    --> s : 0 < sla;  o : sg a = 1 ∨ sg a = -1 ∧ ga a < sla;  g0 : 0 < ga a
    rw [show sla*(r^2/ga a)=r^2/(ga a/sla) by field_simp];rw [←div_lt_one s] at o
    --> o : sg a = 1 ∨ sg a = -1 ∧ ga a / sla < 1
    --> ⊢ u ^ 2 / (sg a + ga a / sla) ≤ sg a * (u + r) ^ 2 + r ^ 2 / (ga a / sla)
    have t0:=div_pos g0 s;generalize ga a/sla=t at o t0
    --> t : ℝ;  o : sg a = 1 ∨ sg a = -1 ∧ t < 1;  t0 : 0 < t
    --> ⊢ u ^ 2 / (sg a + t) ≤ sg a * (u + r) ^ 2 + r ^ 2 / t
    rw [←sub_nonneg]
    --> ⊢ 0 ≤ sg a * (u + r) ^ 2 + r ^ 2 / t - u ^ 2 / (sg a + t)
    obtain e|⟨e,k⟩:=o<;>rw [e]
    --> e : sg a = 1  ⊢ 0 ≤ 1 * (u + r) ^ 2 + r ^ 2 / t - u ^ 2 / (1 + t)
    · exact le_of_le_of_eq (b:=(t*u+(t+1)*r)^2/(t*(1+t))) (by positivity) (by field_simp;/-> ⊢ (t * u + (t + 1) * r) ^ 2 = (1 + t) * (t * (u + r) ^ 2 + r ^ 2) - t * u ^ 2 -/ ring)
    --> e : sg a = -1;  k : t < 1  ⊢ 0 ≤ -1 * (u + r) ^ 2 + r ^ 2 / t - u ^ 2 / (-1 + t)
    · have:0<1-t:=by linarith
      have: -1+t≠0:=by linarith
      exact le_of_le_of_eq (b:=(t*u+(t-1)*r)^2/(t*(1-t))) (by positivity) (by field_simp;/-> ⊢ (t * u + (t - 1) * r) ^ 2 * (-1 + t) = (1 - t) * ((-(t * (u + r) ^ 2) + r ^ 2) * (-1 + t) - t * u ^ 2) -/ ring)
  have k:=sum_le_sum K
  --> k : ∑ i ∈ range 104, (∑ j ∈ range 104, la i j * p j) ^ 2 / (sg i + ga i / sla) ≤ ∑ i ∈ range 104, (sg i * hf 3 0.824 (lc (uv i)) f ^ 2 + sla * (ip (rs i) g ^ 2 / ga i))
  rw [sum_add_distrib,←mul_sum] at k
  --> k : … ≤ ∑ x ∈ range 104, sg x * hf 3 0.824 (lc (uv x)) f ^ 2 + sla * ∑ i ∈ range 104, ip (rs i) g ^ 2 / ga i
  have e:QF 104 hm p=(∑ a ∈ Finset.range (104),(∑ j ∈ Finset.range (104),la a j*p j)^2/(sg a+ga a/sla))-QF 104 (fun a b=>dl a b*0.824) p:=by
    simp only [sq,sum_mul_sum,sum_div,QF]
    --> ⊢ ∑ i ∈ range 104, ∑ j ∈ range 104, p i * hm i j * p j = ∑ x ∈ range 104, ∑ x_1 ∈ range 104, ∑ i ∈ range 104, la x x_1 * p x_1 * (la x i * p i) / (sg x + ga x / sla) - ∑ x ∈ range 104, ∑ x_1 ∈ range 104, p x * (dl x x_1 * 0.824) * p x_1
    conv_rhs=>rw [sum_comm,←sum_sub_distrib]
    --> ⊢ … = ∑ x ∈ range 104, (∑ x_1 ∈ range 104, ∑ i ∈ range 104, la x_1 x * p x * (la x_1 i * p i) / (sg x_1 + ga x_1 / sla) - …)
    refine Finset.sum_congr rfl fun i _=>?_
    --> i : ℕ;  x✝ : i ∈ range 104
    --> ⊢ ∑ j ∈ range 104, p i * hm i j * p j = ∑ x ∈ range 104, ∑ i_1 ∈ range 104, la x i * p i * (la x i_1 * p i_1) / (sg x + ga x / sla) - ∑ x ∈ range 104, p i * (dl i x * 0.824) * p x
    rw [sum_comm,←sum_sub_distrib];refine Finset.sum_congr rfl fun j _=>?_
    --> j : ℕ;  x✝ : j ∈ range 104
    --> ⊢ p i * hm i j * p j = ∑ x ∈ range 104, la x i * p i * (la x j * p j) / (sg x + ga x / sla) - p i * (dl i j * 0.824) * p j
    rw [hm,mul_sub,sub_mul,mul_sum,sum_mul];/-> ⊢ ∑ i_1 ∈ range 104, p i * (la i_1 i * la i_1 j / (sg i_1 + ga i_1 / sla)) * p j - p i * (0.824 * dl i j) * p j = … -/ exact congrArg₂ _ (Finset.sum_congr rfl fun _ _=>by ring) (by ring)
  rw [QF_d,←mul_sum] at e
  --> e : QF 104 hm p = … - 0.824 * ∑ i ∈ range 104, p i ^ 2
  simp only [←sq] at gg
  --> gg : ip g g = ip f f - 2 * ∑ x ∈ range 104, p x ^ 2 + QF 104 Gf p
  have:=mul_le_mul_of_nonneg_left ((rs_b G).trans (show _≤ ip f f-∑ j ∈ Finset.range (104),p j^2 by linarith [Gf_le p])) f_sg.1.le
  --> this : sla * ∑ a ∈ range 104, ip (rs a) g ^ 2 / ga a ≤ sla * (ip f f - ∑ j ∈ range 104, p j ^ 2)
  change QF 104 hm p+eo*(_-∑ j ∈ Finset.range (104),p j^2)≤_
  --> ⊢ QF 104 hm p + eo * (ip f f - ∑ j ∈ range 104, p j ^ 2) ≤ hf 3 0 f f
  have z:=(n.h n 3 0.824).eq ((n.h n 3 0).add ((n.l.hi n.l).mul 0.824)) fun x=>by simp only [hden];/-> x : Space  ⊢ ∑ d, 1 / 2 * (Dv d f x * Dv d f x) + (3 * Uu x - Vn x + 0.824) * (f x * f x) = ∑ d, 1 / 2 * (Dv d f x * Dv d f x) + (3 * Uu x - Vn x + 0) * (f x * f x) + 0.824 * (f x * f x) -/ ring
  --> z : hf 3 0.824 f f = hf 3 0 f f + 0.824 * ip f f
  rw [eo];/-> ⊢ QF 104 hm p + (-0.824 - sla) * (ip f f - ∑ j ∈ range 104, p j ^ 2) ≤ hf 3 0 f f -/ linarith only [leh C n,k,e,this,z]

end
noncomputable section open MeasureTheory Numerics Finset Filter Topology --Le EL
lemma PL.sum {M sy np pi pj pos} (h:PL M sy np pi pj pos) (F:ℕ→ℕ→ℝ):∑ t ∈ Finset.range (4),∑ x ∈ Finset.range (np t),F (pi t x) (pj t x)=∑ j ∈ Finset.range (M),∑ i ∈ Finset.range (j),F i j:=by
  rw [sum_sigma',sum_sigma']
  --> ⊢ ∑ x ∈ (range 4).sigma fun t => range (np t), F (pi x.fst x.snd) (pj x.fst x.snd) = ∑ x ∈ (range M).sigma range, F x.snd x.fst
  refine sum_nbij' (fun p=>⟨pj p.1 p.2,pi p.1 p.2⟩) (fun p=>⟨xo (sy p.2) (sy p.1),pos p.2 p.1⟩) ?_ ?_ ?_ ?_ (fun _ _=>rfl)<;>rintro ⟨a,b⟩ k<;>simp only [mem_sigma,mem_range] at k
  --> a b : ℕ;  k : a < 4 ∧ b < np a
  --> ⊢ ⟨pj ⟨a, b⟩.fst ⟨a, b⟩.snd, pi ⟨a, b⟩.fst ⟨a, b⟩.snd⟩ ∈ (range M).sigma range
  · simp [h.a a k.1 b k.2]
  --> a b : ℕ;  k : a < M ∧ b < a
  --> ⊢ ⟨xo (sy ⟨a, b⟩.snd) (sy ⟨a, b⟩.fst), pos ⟨a, b⟩.snd ⟨a, b⟩.fst⟩ ∈ (range 4).sigma fun t => range (np t)
  · simp [h.b a k.1 b k.2,xo_lt]
  --> a b : ℕ;  k : a < 4 ∧ b < np a
  --> ⊢ ⟨xo (sy ⟨pj ⟨a, b⟩.fst ⟨a, b⟩.snd, pi ⟨a, b⟩.fst ⟨a, b⟩.snd⟩.snd) (sy ⟨pj ⟨a, b⟩.fst ⟨a, b⟩.snd, pi ⟨a, b⟩.fst ⟨a, b⟩.snd⟩.fst), pos ⟨pj ⟨a, b⟩.fst ⟨a, b⟩.snd, pi ⟨a, b⟩.fst ⟨a, b⟩.snd⟩.snd ⟨pj ⟨a, b⟩.fst ⟨a, b⟩.snd, pi ⟨a, b⟩.fst ⟨a, b⟩.snd⟩.fst⟩ = ⟨a, b⟩
  · simp [h.a a k.1 b k.2]
  --> a b : ℕ;  k : a < M ∧ b < a
  --> ⊢ ⟨pj ⟨xo (sy ⟨a, b⟩.snd) (sy ⟨a, b⟩.fst), pos ⟨a, b⟩.snd ⟨a, b⟩.fst⟩.fst ⟨xo (sy ⟨a, b⟩.snd) (sy ⟨a, b⟩.fst), pos ⟨a, b⟩.snd ⟨a, b⟩.fst⟩.snd, pi ⟨xo (sy ⟨a, b⟩.snd) (sy ⟨a, b⟩.fst), pos ⟨a, b⟩.snd ⟨a, b⟩.fst⟩.fst ⟨xo (sy ⟨a, b⟩.snd) (sy ⟨a, b⟩.fst), pos ⟨a, b⟩.snd ⟨a, b⟩.fst⟩.snd⟩ = ⟨a, b⟩
  · simp [h.b a k.1 b k.2]
lemma sytri (M) (F:ℕ→ℕ→ℝ) (s:∀i< M,∀j< M,F i j=F j i) (d:∀i,F i i=0):∑ i ∈ Finset.range (M),∑ j ∈ Finset.range (M),F i j=2*∑ j ∈ Finset.range (M),∑ i ∈ Finset.range (j),F i j:=by
  induction M with
  |zero=>simp
  |succ n h=>
    --> n : ℕ
    --> h : (∀ i < n, ∀ j < n, F i j = F j i) → ∑ i ∈ range n, ∑ j ∈ range n, F i j = 2 * ∑ j ∈ range n, ∑ i ∈ range j, F i j
    --> s : ∀ i < n + 1, ∀ j < n + 1, F i j = F j i
    --> ⊢ ∑ i ∈ range (n + 1), ∑ j ∈ range (n + 1), F i j = 2 * ∑ j ∈ range (n + 1), ∑ i ∈ range j, F i j
    simp only [sum_range_succ,sum_add_distrib,d]
    --> ⊢ ∑ x ∈ range n, ∑ j ∈ range n, F x j + ∑ j ∈ range n, F n j + (∑ x ∈ range n, F x n + 0) = 2 * (∑ j ∈ range n, ∑ i ∈ range j, F i j + ∑ x ∈ range n, F x n)
    rw [h fun i _ j _=>s i (by omega) j (by omega),show ∑ j ∈ Finset.range (n),F n j=∑ j ∈ Finset.range (n),F j n from Finset.sum_congr rfl fun j k=>s n (by omega) j (by have:=mr k;omega)];/-> ⊢ 2 * ∑ j ∈ range n, ∑ i ∈ range j, F i j + ∑ j ∈ range n, F j n + (∑ x ∈ range n, F x n + 0) = … -/ ring
lemma PL.sy {M sy np pi pj pos} (h:PL M sy np pi pj pos) (F:ℕ→ℕ→ℝ) (s:∀i< M,∀j< M,F i j=F j i) (d:∀i,F i i=0):∑ i ∈ Finset.range (M),∑ j ∈ Finset.range (M),F i j=2*∑ t ∈ Finset.range (4),∑ x ∈ Finset.range (np t),F (pi t x) (pj t x):=by rw [h.sum,sytri M F s d]
lemma scat {γ} [DecidableEq γ] (S:Finset γ) (k:γ→ℕ) (f:γ→ℕ→ℝ) (W:γ→ℕ→ℕ→ℝ) (n m:ℕ) (G:ℕ→ℕ→γ) (X:ℕ→ℕ→ℕ) (E U:γ→ℕ→ℕ) (v:ℕ→ℝ)
  (a:∀D< n,∀u< m,G D u∈S∧X D u< k (G D u)∧E (G D u) (X D u)=D∧U (G D u) (X D u)=u∧f (G D u) (X D u)=su u*v D)
  (b:∀g∈S,∀x< k g,f g x≠0→E g x< n∧U g x< m∧G (E g x) (U g x)=g∧X (E g x) (U g x)=x)
  (p:psd n fun D E=>∑ u ∈ Finset.range (m),∑ w ∈ Finset.range (m),if G D u=G E w then su u*su w*W (G D u) (X D u) (X E w) else 0):0≤∑ g∈S,QF (k g) (W g) (f g):=by
  have K (H:γ→ℕ→ℝ):∑ g∈S,∑ x ∈ Finset.range (k g),f g x*H g x=∑ D ∈ Finset.range (n),∑ u ∈ Finset.range (m),su u*v D*H (G D u) (X D u):=by
    rw [sum_sigma',sum_sigma'];symm
    --> ⊢ ∑ x ∈ (range n).sigma fun D => range m, su x.snd * v x.fst * H (G x.fst x.snd) (X x.fst x.snd) = ∑ x ∈ S.sigma fun g => range (k g), f x.fst x.snd * H x.fst x.snd
    have A (p:(_:ℕ)×ℕ) (h:p∈(range n).sigma fun _=>range m):=a p.1 (mr (mem_sigma.1 h).1) p.2 (mr (mem_sigma.1 h).2)
    --> A : ∀ p ∈ (range n).sigma fun x => range m, G p.fst p.snd ∈ S ∧ X p.fst p.snd < k (G p.fst p.snd) ∧ E (G p.fst p.snd) (X p.fst p.snd) = p.fst ∧ U (G p.fst p.snd) (X p.fst p.snd) = p.snd ∧ f (G p.fst p.snd) (X p.fst p.snd) = su p.snd * v p.fst
    refine sum_of_injOn (fun p=>⟨G p.1 p.2,X p.1 p.2⟩) (Set.LeftInvOn.injOn (f₁':=fun p=>⟨E p.1 p.2,U p.1 p.2⟩) fun p h=>by simp [A p h]) (fun p h=>by simp [A p h]) (fun p h z=>?_) (fun p h=>by simp [A p h])
    --> p : (_ : γ) × ℕ;  h : p ∈ S.sigma fun g => range (k g)
    --> z : p ∉ (fun p => ⟨G p.fst p.snd, X p.fst p.snd⟩) '' ↑((range n).sigma fun D => range m)
    --> ⊢ f p.fst p.snd * H p.fst p.snd = 0
    by_contra e
    --> e : ¬f p.fst p.snd * H p.fst p.snd = 0  ⊢ False
    have:=b p.1 (mem_sigma.1 h).1 p.2 (mr (mem_sigma.1 h).2) (left_ne_zero_of_mul e)
    --> this : E p.fst p.snd < n ∧ U p.fst p.snd < m ∧ G (E p.fst p.snd) (U p.fst p.snd) = p.fst ∧ X (E p.fst p.snd) (U p.fst p.snd) = p.snd
    exact z ⟨⟨E p.1 p.2,U p.1 p.2⟩,by simp [this],by simp [this]⟩
  have:∑ g∈S,QF (k g) (W g) (f g)=∑ g∈S,∑ x ∈ Finset.range (k g),f g x*∑ h∈S,∑ y ∈ Finset.range (k h),f h y*if g=h then W g x y else 0:=Finset.sum_congr rfl fun g hg=>Finset.sum_congr rfl fun x _=>by
    --> g : γ;  hg : g ∈ S;  x : ℕ;  x✝ : x ∈ range (k g)
    --> ⊢ ∑ j ∈ range (k g), f g x * W g x j * f g j = f g x * ∑ h ∈ S, ∑ y ∈ range (k h), f h y * if g = h then W g x y else 0
    rw [sum_eq_single_of_mem g hg fun h _ e=>by simp [e.symm],mul_sum];/-> ⊢ ∑ j ∈ range (k g), f g x * W g x j * f g j = ∑ i ∈ range (k g), f g x * (f g i * if g = g then W g x i else 0) -/ exact Finset.sum_congr rfl fun _ _=>by rw [if_pos rfl];/-> x✝ : x✝¹ ∈ range (k g)  ⊢ f g x * W g x x✝¹ * f g x✝¹ = f g x * (f g x✝¹ * W g x x✝¹) -/ ring
  rw [this];simp only [K];refine (p v).trans_eq (Finset.sum_congr rfl fun D _=>?_)
  --> D : ℕ;  x✝ : D ∈ range n
  --> ⊢ ∑ j ∈ range n, v D * (fun D E => ∑ u ∈ range m, ∑ w ∈ range m, if G D u = G E w then su u * su w * W (G D u) (X D u) (X E w) else 0) D j * v j = ∑ u ∈ range m, su u * v D * ∑ D_1 ∈ range n, ∑ u_1 ∈ range m, su u_1 * v D_1 * if G D u = G D_1 u_1 then W (G D u) (X D u) (X D_1 u_1) else 0
  simp only [mul_sum,sum_mul];rw [sum_comm];/-> ⊢ ∑ y ∈ range m, ∑ x ∈ range n, ∑ i ∈ range m, (v D * if G D y = G x i then su y * su i * W (G D y) (X D y) (X x i) else 0) * v x = ∑ x ∈ range m, ∑ x_1 ∈ range n, ∑ i ∈ range m, su x * v D * (su i * v x_1 * if G D x = G x_1 i then W (G D x) (X D x) (X x_1 i) else 0) -/ exact Finset.sum_congr rfl fun _ _=>Finset.sum_congr rfl fun _ _=>Finset.sum_congr rfl fun _ _=>by split_ifs<;>ring
lemma QF_a (n A B x):QF n (fun i j=>A i j+B i j) x=QF n A x+QF n B x:=by simp only [QF,mul_add,add_mul,sum_add_distrib]
lemma QF_s (n A B x):QF n (fun i j=>A i j-B i j) x=QF n A x-QF n B x:=by simp only [QF,mul_sub,sub_mul,sum_sub_distrib]
lemma QF_v (n A x) (r:ℝ):QF n (fun i j=>A i j/r) x=QF n A x/r:=by simp only [QF,sum_div];exact Finset.sum_congr rfl fun _ _=>Finset.sum_congr rfl fun _ _=>by ring
lemma QF_g (n m) (A B:ℕ→ℕ→ℝ) (f):QF n (fun i j=>∑ x ∈ Finset.range (m),A i x*B j x) f=∑ x ∈ Finset.range (m),(∑ i ∈ Finset.range (n),A i x*f i)*∑ i ∈ Finset.range (n),B i x*f i:=by
  simp only [sum_mul_sum];rw [sum_comm];refine Finset.sum_congr rfl fun _ _=>?_
  rw [sum_comm];simp only [mul_sum,sum_mul];exact Finset.sum_congr rfl fun _ _=>Finset.sum_congr rfl fun _ _=>by ring
structure AS (c:ℕ→ℕ→ℕ→ℕ→ℝ):Prop where
  a:∀i j k l,c i j k l= -c j i k l
  b:∀i j k l,c i j k l= -c i k j l
  d:∀i j k l,c i j k l= -c i j l k
lemma AS.z {c} (h:AS c) {i j k l} (e:i=k∨i=l∨j=k∨j=l):c i j k l=0:=by
  have:=h.a i j k l;have:=h.b j i k l;have:=h.b i j k l;have:=h.d i j k l;have:=h.b i j l k;have:=h.a i j l k;have:=h.b j i l k
  --> this✝⁵ : c i j k l = -c j i k l;  this✝⁴ : c j i k l = -c j k i l;  this✝³ : c i j k l = -c i k j l
  --> this✝² : c i j k l = -c i j l k;  this✝¹ : c i j l k = -c i l j k;  this✝ : c i j l k = -c j i l k
  --> this : c j i l k = -c j l i k
  rcases e with rfl|rfl|rfl|rfl<;>linarith
def ls (f:ℕ→ℕ→ℝ) (t x:ℕ):ℝ:=f (piL t x) (pjL t x)
def Bz (f:ℕ→ℕ→ℝ) (V:ℝ):Prop:=∀y:ℕ→ℕ→ℝ,∑ t ∈ Finset.range (4),(2*(∑ x ∈ Finset.range (npL t),y t x*ls f t x)-QF (npL t) (RRL t) (y t))≤ V
lemma spl {m n} (h:m≤ n) (f:ℕ→ℝ):∑ i ∈ Finset.range (n),f i=(∑ i ∈ Finset.range (m),f i)+∑ i∈Ico m n,f i:=(sum_range_add_sum_Ico f h).symm
lemma xo_e {a} (h:a<4) (b):xo b (xo b a)=a:=by rw [xo_comm,xo_d h]
variable [FF]
lemma kpl {t x} (h:t<4) (k:x< kp t):x< npL t:=k.trans_le (f_kp t h).1
lemma PLP:PL 26 syL kp piL pjL posL:=by
  refine ⟨fun t h x k=>?_,fun j h i k=>?_⟩
  --> t : ℕ;  h : t < 4;  x : ℕ;  k : x < kp t
  --> ⊢ piL t x < pjL t x ∧ pjL t x < 26 ∧ xo (syL (piL t x)) (syL (pjL t x)) = t ∧ posL (piL t x) (pjL t x) = x
  · have:=PLL.a t h x (kpl h k);have:=(f_kp t h).2 x (kpl h k);/-> this✝ : piL t x < pjL t x ∧ pjL t x < 104 ∧ xo (syL (piL t x)) (syL (pjL t x)) = t ∧ posL (piL t x) (pjL t x) = x;  this : x < kp t ∧ pjL t x < 26 ∨ kp t ≤ x ∧ 26 ≤ pjL t x -/ omega
  --> j : ℕ;  h : j < 26;  i : ℕ;  k : i < j
  --> ⊢ posL i j < kp (xo (syL i) (syL j)) ∧ piL (xo (syL i) (syL j)) (posL i j) = i ∧ pjL (xo (syL i) (syL j)) (posL i j) = j
  · have a:=PLL.b j (by omega) i k;have:=(f_kp _ (xo_lt _ _)).2 _ a.1;/-> a : posL i j < npL (xo (syL i) (syL j)) ∧ piL (xo (syL i) (syL j)) (posL i j) = i ∧ pjL (xo (syL i) (syL j)) (posL i j) = j;  this : posL i j < kp (xo (syL i) (syL j)) ∧ pjL (xo (syL i) (syL j)) (posL i j) < 26 ∨ kp (xo (syL i) (syL j)) ≤ posL i j ∧ 26 ≤ pjL (xo (syL i) (syL j)) (posL i j) -/ omega
section
variable {f:ℕ→ℕ→ℝ} (A:∀i j,f i j= -f j i)
include A
lemma shs (H:ℕ→ℕ→ℝ) {t b q} (e:xo (syL b) (syL q)=t) (hb:b<26) (s:∀j<26,syL q=syL j∨H q j=0):∑ c ∈ Finset.range (kp t),(dl b (piL t c)*H q (pjL t c)-dl b (pjL t c)*H q (piL t c))*ls f t c=∑ a ∈ Finset.range (26),H q a*f b a:=by
  have k:=PLP.sy (fun i j=>(dl b i*H q j-dl b j*H q i)*f i j) (fun i _ j _=>by rw [A i j];ring) (by simp)
  --> k : ∑ i ∈ range 26, ∑ j ∈ range 26, (dl b i * H q j - dl b j * H q i) * f i j = 2 * ∑ t ∈ range 4, ∑ x ∈ range (kp t), (dl b (piL t x) * H q (pjL t x) - dl b (pjL t x) * H q (piL t x)) * f (piL t x) (pjL t x)
  rw [sum_eq_single_of_mem (s:=range 4) t (mem_range.2 (e ▸ xo_lt _ _))] at k
  --> k : ∑ i ∈ range 26, ∑ j ∈ range 26, (dl b i * H q j - dl b j * H q i) * f i j = 2 * ∑ x ∈ range (kp t), (dl b (piL t x) * H q (pjL t x) - dl b (pjL t x) * H q (piL t x)) * f (piL t x) (pjL t x)
  · have:∑ i ∈ Finset.range (26),∑ j ∈ Finset.range (26),(dl b i*H q j-dl b j*H q i)*f i j=2*∑ a ∈ Finset.range (26),H q a*f b a:=by
      have:∑ a ∈ Finset.range (26),H q a*f a b= -∑ a ∈ Finset.range (26),H q a*f b a:=by rw [←sum_neg_distrib];/-> ⊢ ∑ a ∈ range 26, H q a * f a b = ∑ x ∈ range 26, -(H q x * f b x) -/ exact Finset.sum_congr rfl fun a _=>by rw [A];/-> a : ℕ;  x✝ : a ∈ range 26  ⊢ H q a * -f b a = -(H q a * f b a) -/ ring
      simp [sub_mul,dle,hb,this,two_mul]
    unfold ls;/-> ⊢ ∑ c ∈ range (kp t), … * f (piL t c) (pjL t c) = ∑ a ∈ range 26, H q a * f b a -/ linarith
  --> ⊢ ∀ b_1 ∈ range 4, b_1 ≠ t → ∑ x ∈ range (kp b_1), (dl b (piL b_1 x) * H q (pjL b_1 x) - dl b (pjL b_1 x) * H q (piL b_1 x)) * f (piL b_1 x) (pjL b_1 x) = 0
  refine fun u hu n=>sum_eq_zero fun x hx=>?_
  --> u : ℕ;  hu : u ∈ range 4;  n : u ≠ t;  x : ℕ;  hx : x ∈ range (kp u)
  --> ⊢ (dl b (piL u x) * H q (pjL u x) - dl b (pjL u x) * H q (piL u x)) * f (piL u x) (pjL u x) = 0
  obtain ⟨a,c,d,_⟩:=PLP.a u (mr hu) x (mr hx)
  --> a : piL u x < pjL u x;  c : pjL u x < 26;  d : xo (syL (piL u x)) (syL (pjL u x)) = u
  --> right✝ : posL (piL u x) (pjL u x) = x
  have Z (i j) (h:j<26) (d:xo (syL i) (syL j)=u):dl b i*H q j=0:=by
    rw [dle];have:=s j h;clear k A s;/-> this : syL q = syL j ∨ H q j = 0  ⊢ (if b = i then 1 else 0) * H q j = 0 -/ grind
  rw [Z _ _ c d,Z _ _ (a.trans c) (by rwa [xo_comm])];/-> ⊢ (0 - 0) * f (piL u x) (pjL u x) = 0 -/ simp
lemma shq (H:ℕ→ℕ→ℝ) (s:∀i<26,∀j<26,syL i=syL j∨H i j=0):∑ t ∈ Finset.range (4),QF (kp t) (fun c e=>(dl (piL t c) (piL t e)*H (pjL t c) (pjL t e)-dl (piL t c) (pjL t e)*H (pjL t c) (piL t e))-(dl (pjL t c) (piL t e)*H (piL t c) (pjL t e)-dl (pjL t c) (pjL t e)*H (piL t c) (piL t e))) (ls f t)=∑ j ∈ Finset.range (26),QF 26 H (f · j):=by
  let F (i j):=f i j*∑ a ∈ Finset.range (26),H j a*f i a
  have k:=PLP.sy (fun i j=>F i j+F j i) (fun _ _ _ _=>add_comm _ _) (fun i=>by simp [F,show f i i=0 by linarith [A i i]])
  --> k : ∑ i ∈ range 26, ∑ j ∈ range 26, (F i j + F j i) = 2 * ∑ t ∈ range 4, ∑ x ∈ range (kp t), (F (piL t x) (pjL t x) + F (pjL t x) (piL t x))
  have e:∑ j ∈ Finset.range (26),QF 26 H (f · j)=∑ i ∈ Finset.range (26),∑ j ∈ Finset.range (26),F i j:=Finset.sum_congr rfl fun i _=>Finset.sum_congr rfl fun j _=>by
    --> i : ℕ;  x✝¹ : i ∈ range 26;  j : ℕ;  x✝ : j ∈ range 26
    --> ⊢ ∑ j_1 ∈ range 26, (fun x => f x i) j * H j j_1 * (fun x => f x i) j_1 = F i j
    simp only [F,mul_sum];/-> ⊢ ∑ x ∈ range 26, f j i * H j x * f x i = ∑ i_1 ∈ range 26, f i j * (H j i_1 * f i i_1) -/ exact Finset.sum_congr rfl fun a _=>by rw [A i j,A i a];/-> a : ℕ;  x✝ : a ∈ range 26  ⊢ f j i * H j a * f a i = -f j i * (H j a * -f a i) -/ ring
  conv_lhs at k=>simp only [sum_add_distrib];arg 2;rw [sum_comm]
  --> k : ∑ x ∈ range 26, ∑ x_1 ∈ range 26, F x x_1 + ∑ y ∈ range 26, ∑ x ∈ range 26, F y x = …
  refine Eq.trans (b:=∑ t ∈ Finset.range (4),∑ x ∈ Finset.range (kp t),(F (piL t x) (pjL t x)+F (pjL t x) (piL t x))) (Finset.sum_congr rfl fun t ht=>Finset.sum_congr rfl fun x hx=>?_) (by linarith)
  --> t : ℕ;  ht : t ∈ range 4;  x : ℕ;  hx : x ∈ range (kp t)
  --> ⊢ ∑ j ∈ range (kp t), ls f t x * … x j * ls f t j = F (piL t x) (pjL t x) + F (pjL t x) (piL t x)
  obtain ⟨a,c,d,_⟩:=PLP.a t (mr ht) x (mr hx)
  --> a : piL t x < pjL t x;  c : pjL t x < 26;  d : xo (syL (piL t x)) (syL (pjL t x)) = t
  --> right✝ : posL (piL t x) (pjL t x) = x
  simp only [F]
  --> ⊢ ∑ x_1 ∈ range (kp t), ls f t x * (dl (piL t x) (piL t x_1) * H (pjL t x) (pjL t x_1) - dl (piL t x) (pjL t x_1) * H (pjL t x) (piL t x_1) - (dl (pjL t x) (piL t x_1) * H (piL t x) (pjL t x_1) - dl (pjL t x) (pjL t x_1) * H (piL t x) (piL t x_1))) * ls f t x_1 = f (piL t x) (pjL t x) * ∑ a ∈ range 26, H (pjL t x) a * f (piL t x) a + f (pjL t x) (piL t x) * ∑ a ∈ range 26, H (piL t x) a * f (pjL t x) a
  rw [←shs A H d (a.trans c) (s _ c),←shs A H ((xo_comm _ _).trans d) c (s _ (a.trans c)),mul_sum,mul_sum,←sum_add_distrib,A (pjL t x)]
  --> ⊢ … = ∑ x_1 ∈ range (kp t), (f (piL t x) (pjL t x) * ((dl (piL t x) (piL t x_1) * H (pjL t x) (pjL t x_1) - dl (piL t x) (pjL t x_1) * H (pjL t x) (piL t x_1)) * ls f t x_1) + -f (piL t x) (pjL t x) * ((dl (pjL t x) (piL t x_1) * H (piL t x) (pjL t x_1) - dl (pjL t x) (pjL t x_1) * H (piL t x) (piL t x_1)) * ls f t x_1))
  exact Finset.sum_congr rfl fun _ _=>by unfold ls;/-> x✝ : x✝¹ ∈ range (kp t)  ⊢ (long) -/ ring
lemma lsq (d:ℕ→ℕ→ℝ) (s:∀i<26,∀j<26,d i j=d j i):∑ t ∈ Finset.range (4),∑ x ∈ Finset.range (kp t),d (piL t x) (pjL t x)*ls f t x^2=(∑ j ∈ Finset.range (26),∑ i ∈ Finset.range (26),d i j*f i j^2)/2:=by
  rw [sum_comm (s:=range 26),PLP.sy (fun i j=>d i j*f i j^2) (fun i a j b=>by rw [A i j,s i a j b];ring) fun i=>by simp [show f i i=0 by linarith [A i i]]];/-> ⊢ … = (2 * ∑ t ∈ range 4, ∑ x ∈ range (kp t), d (piL t x) (pjL t x) * f (piL t x) (pjL t x) ^ 2) / 2 -/ simp [ls]
end
lemma Bz.x {f V} (h:Bz f V) (C:ℕ→ℕ→ℕ):∑ t ∈ Finset.range (4),(QF (kp t) (fun c e=>2*XD t (C t e) c-GX t (C t c) (C t e)) (ls f t)+∑ x∈Ico (kp t) (npL t),2*((∑ c ∈ Finset.range (kp t),XD t (C t c) x*ls f t c)*ls f t x))≤ V:=by
  refine le_of_eq_of_le (Finset.sum_congr rfl fun t ht=>?_) (h fun t x=>∑ c ∈ Finset.range (kp t),XD t (C t c) x*ls f t c)
  --> t : ℕ;  ht : t ∈ range 4
  --> ⊢ … + … = 2 * ∑ x ∈ range (npL t), (∑ c ∈ range (kp t), XD t (C t c) x * ls f t c) * ls f t x - QF (npL t) (RRL t) fun x => ∑ c ∈ range (kp t), XD t (C t c) x * ls f t c
  rw [QF_s,spl (f_kp t (mr ht)).1,←mul_sum,mul_add,add_sub_right_comm]
  --> ⊢ QF (kp t) (fun c e => 2 * XD t (C t e) c) (ls f t) - QF (kp t) (fun c e => GX t (C t c) (C t e)) (ls f t) + 2 * ∑ i ∈ Ico (kp t) (npL t), (∑ c ∈ range (kp t), XD t (C t c) i * ls f t c) * ls f t i = (2 * ∑ i ∈ range (kp t), (∑ c ∈ range (kp t), XD t (C t c) i * ls f t c) * ls f t i - …) + 2 * ∑ i ∈ Ico (kp t) (npL t), (∑ c ∈ range (kp t), XD t (C t c) i * ls f t c) * ls f t i
  congr 2
  --> ⊢ QF (kp t) (fun c e => 2 * XD t (C t e) c) (ls f t) = 2 * ∑ i ∈ range (kp t), (∑ c ∈ range (kp t), XD t (C t c) i * ls f t c) * ls f t i
  · simp only [QF,mul_sum,sum_mul];/-> ⊢ ∑ x ∈ range (kp t), ∑ x_1 ∈ range (kp t), ls f t x * (2 * XD t (C t x_1) x) * ls f t x_1 = ∑ x ∈ range (kp t), ∑ i ∈ range (kp t), 2 * (XD t (C t i) x * ls f t i * ls f t x) -/ exact Finset.sum_congr rfl fun _ _=>Finset.sum_congr rfl fun _ _=>by ring
  --> ⊢ QF (kp t) (fun c e => GX t (C t c) (C t e)) (ls f t) = QF (npL t) (RRL t) fun x => ∑ c ∈ range (kp t), XD t (C t c) x * ls f t c
  · unfold GX;rw [QF_g];refine Finset.sum_congr rfl fun x _=>?_
    --> x : ℕ;  x✝ : x ∈ range (npL t)
    --> ⊢ (∑ i ∈ range (kp t), XD t (C t i) x * ls f t i) * ∑ i ∈ range (kp t), RX t x (C t i) * ls f t i = ∑ j ∈ range (npL t), (fun x => …) x * RRL t x j * (fun x => ∑ c ∈ range (kp t), XD t (C t c) x * ls f t c) j
    simp only [mul_assoc,←mul_sum];congr 1
    --> ⊢ … = ∑ i ∈ range (npL t), RRL t x i * ∑ c ∈ range (kp t), XD t (C t c) i * ls f t c
    simp only [RX,sum_mul,mul_sum,mul_assoc];/-> ⊢ ∑ i ∈ range (kp t), ∑ x_1 ∈ range (npL t), RRL t x x_1 * (XD t (C t i) x_1 * ls f t i) = ∑ x_1 ∈ range (npL t), ∑ i ∈ range (kp t), RRL t x x_1 * (XD t (C t i) x_1 * ls f t i) -/ exact sum_comm
variable {c:ℕ→ℕ→ℕ→ℕ→ℝ} {V:ℕ→ℕ→ℝ}
lemma sec3 (A:AS c) (B:∀k l,Bz (c · · k l) (V k l)) (q):(∑ k ∈ Finset.range (26),∑ j ∈ Finset.range (26),∑ i ∈ Finset.range (26),(EL+d3 i j k)*c i j k q^2)≤6*(∑ k ∈ Finset.range (26),V k q)+3*∑ k ∈ Finset.range (26),∑ j ∈ Finset.range (26),QF 26 hp (c · j k q):=by
  let F (k t):=QF (kp t) (W3 t k) (ls (c · · k q) t)
  have P (v) (hv:v∈range 4):0≤∑ k ∈ Finset.range (26),F k (xo v (syL k)):=by
    replace hv:=mr hv
    --> hv : v < 4
    refine scat _ _ _ _ (n3 v) 3 (z3 v) (x3 v) (D3 v) (u3 v) (fun D=>c (o3 v D 0) (o3 v D 1) (o3 v D 2) q) (fun D hD u hu=>?_) (fun k hk x hx n=>?_) (f_p3 v hv)
    --> D : ℕ;  hD : D < n3 v;  u : ℕ;  hu : u < 3
    --> ⊢ z3 v D u ∈ range 26 ∧ x3 v D u < kp (xo v (syL (z3 v D u))) ∧ D3 v (z3 v D u) (x3 v D u) = D ∧ u3 v (z3 v D u) (x3 v D u) = u ∧ ls (fun x1 x2 => c x1 x2 (z3 v D u) q) (xo v (syL (z3 v D u))) (x3 v D u) = su u * c (o3 v D 0) (o3 v D 1) (o3 v D 2) q
    · obtain ⟨a,b,d,e,f,g,h⟩:=f_s3a v hv D hD u hu
      --> a : z3 v D u < 26;  b : x3 v D u < kp (xo v (syL (z3 v D u)));  d : D3 v (z3 v D u) (x3 v D u) = D
      --> e : u3 v (z3 v D u) (x3 v D u) = u;  f : piL (xo v (syL (z3 v D u))) (x3 v D u) = o3 v D (pa u)
      --> g : pjL (xo v (syL (z3 v D u))) (x3 v D u) = o3 v D (pb u);  h : z3 v D u = o3 v D (2 - u)
      refine ⟨mem_range.2 a,b,d,e,?_⟩
      --> ⊢ ls (fun x1 x2 => c x1 x2 (z3 v D u) q) (xo v (syL (z3 v D u))) (x3 v D u) = su u * c (o3 v D 0) (o3 v D 1) (o3 v D 2) q
      rw [ls,f,g,h];generalize o3 v D=o
      --> o : ℕ → ℕ  ⊢ c (o (pa u)) (o (pb u)) (o (2 - u)) q = su u * c (o 0) (o 1) (o 2) q
      interval_cases u<;>simp [pa,pb,su]<;>linarith [A.b (o 0) (o 1) (o 2) q,A.a (o 0) (o 1) (o 2) q,A.b (o 1) (o 0) (o 2) q]
    --> k : ℕ;  hk : k ∈ range 26;  x : ℕ;  hx : x < kp (xo v (syL k))
    --> n : ls (fun x1 x2 => c x1 x2 k q) (xo v (syL k)) x ≠ 0
    --> ⊢ D3 v k x < n3 v ∧ u3 v k x < 3 ∧ z3 v (D3 v k x) (u3 v k x) = k ∧ x3 v (D3 v k x) (u3 v k x) = x
    · obtain h|h|h:=f_s3b v hv k (mr hk) x hx
      --> h : piL (xo v (syL k)) x = k
      iterate 2 exact (n (A.z (by omega))).elim
      --> h : D3 v k x < n3 v ∧ u3 v k x < 3 ∧ z3 v (D3 v k x) (u3 v k x) = k ∧ x3 v (D3 v k x) (u3 v k x) = x
      exact h
  have K (k) (hk:k∈range 26):∑ v ∈ Finset.range (4),F k (xo v (syL k))≤ V k q+(∑ j ∈ Finset.range (26),QF 26 hp (c · j k q))/2-(∑ j ∈ Finset.range (26),∑ i ∈ Finset.range (26),(EL+d3 i j k)*c i j k q^2)/6:=by
    replace hk:=mr hk
    --> hk : k < 26
    have:∑ v ∈ Finset.range (4),F k (xo v (syL k))=∑ t ∈ Finset.range (4),F k t:=by
      have:=f_syL k (by omega);rw [sr4,sr4];/-> this : syL k < 4  ⊢ F k (xo 0 (syL k)) + F k (xo 1 (syL k)) + F k (xo 2 (syL k)) + F k (xo 3 (syL k)) = F k 0 + F k 1 + F k 2 + F k 3 -/ interval_cases syL k<;>norm_num [xo]<;>ring
    rw [this]
    --> ⊢ ∑ t ∈ range 4, F k t ≤ …
    have b:=(B k q).x fun _ c=>c
    --> b : ∑ t ∈ range 4, (QF (kp t) (fun c e => 2 * XD t e c - GX t c e) (ls (fun x1 x2 => c x1 x2 k q) t) + ∑ x ∈ Ico (kp t) (npL t), 2 * ((∑ c_1 ∈ range (kp t), XD t c_1 x * ls (fun x1 x2 => c x1 x2 k q) t c_1) * ls (fun x1 x2 => c x1 x2 k q) t x)) ≤ V k q
    rw [sum_add_distrib,sum_eq_zero (f:=fun t=>∑ x∈Ico (kp t) (npL t),_) fun t ht=>sum_eq_zero fun x hx=>by rw [sum_eq_zero fun e he=>by rw [(f_x0 t (mr ht) e (mr he) x (mem_Ico.1 hx).2).resolve_left (mem_Ico.1 hx).1.not_gt,zero_mul]];simp] at b
    --> b : ∑ x ∈ range 4, QF (kp x) (fun c e => 2 * XD x e c - GX x c e) (ls (fun x1 x2 => c x1 x2 k q) x) + 0 ≤ V k q
    have e:=shq (A.a · · k q) hp f_hsym.2
    --> e : ∑ t ∈ range 4, QF (kp t) (fun c e => dl (piL t c) (piL t e) * hp (pjL t c) (pjL t e) - dl (piL t c) (pjL t e) * hp (pjL t c) (piL t e) - (dl (pjL t c) (piL t e) * hp (piL t c) (pjL t e) - dl (pjL t c) (pjL t e) * hp (piL t c) (piL t e))) (ls (fun x1 x2 => c x1 x2 k q) t) = ∑ j ∈ range 26, QF 26 hp fun x => c x j k q
    have g:=lsq (A.a · · k q) (fun i j=>EL+d3 i j k) fun i a j b=>by rw [(f_d3 i a j b k hk).1]
    --> g : ∑ t ∈ range 4, ∑ x ∈ range (kp t), (EL + d3 (piL t x) (pjL t x) k) * ls (fun x1 x2 => c x1 x2 k q) t x ^ 2 = (∑ j ∈ range 26, ∑ i ∈ range 26, (EL + d3 i j k) * c i j k q ^ 2) / 2
    simp only [F];unfold W3 Numerics.sp;simp only [QF_s,QF_a,QF_v,QF_d,sum_add_distrib,sum_sub_distrib,←sum_div] at b e ⊢;/-> b : ∑ x ∈ range 4, QF (kp x) (fun i j => 2 * XD x j i) (ls (fun x1 x2 => c x1 x2 k q) x) - ∑ x ∈ range 4, QF (kp x) (GX x) (ls (fun x1 x2 => c x1 x2 k q) x) + 0 ≤ V k q  ⊢ (long) -/ linarith
  have k:=sum_le_sum K
  --> k : ∑ i ∈ range 26, ∑ v ∈ range 4, F i (xo v (syL i)) ≤ ∑ i ∈ range 26, (V i q + (∑ j ∈ range 26, QF 26 hp fun x => c x j i q) / 2 - (∑ j ∈ range 26, ∑ i_1 ∈ range 26, (EL + d3 i_1 j i) * c i_1 j i q ^ 2) / 6)
  rw [sum_comm] at k;simp only [sum_sub_distrib,sum_add_distrib,←sum_div] at k
  --> k : ∑ y ∈ range 4, ∑ x ∈ range 26, F x (xo y (syL x)) ≤ ∑ x ∈ range 26, V x q + (∑ i ∈ range 26, ∑ j ∈ range 26, QF 26 hp fun x => c x j i q) / 2 - (∑ i ∈ range 26, ∑ j ∈ range 26, …) / 6
  linarith [sum_nonneg P]
def Gq (N:ℕ) (c:ℕ→ℕ→ℕ→ℕ→ℝ) (b k l:ℕ):ℝ:=(∑ q∈Ico 26 104,2*c q b k l*∑ a ∈ Finset.range (26),hh q a*c a b k l)+∑ q∈Ico 26 N,(d3 b k l+eq q)*c q b k l^2
lemma d3p {i j k q} (a:i<26) (b:j<26) (c:k<26) (h:26≤ q):0< d3 i j k+eq q:=by
  convert (f_d3 i a j b k c).2.2 (min (q-26) 78) (by omega) using 2
  --> ⊢ eq q = eq (26 + min (q - 26) 78)
  unfold Numerics.eq;/-> ⊢ (if q < 104 then eq0 q else eo) = if 26 + min (q - 26) 78 < 104 then eq0 (26 + min (q - 26) 78) else eo -/ grind
lemma d2p {i j q} (a:i<26) (b:j<26) (c:i≠j) (h:26≤ q):0< hd i+hd j-EL+2*ep q:=by
  convert (f_d2 i a j b (min (q-26) 78) (by omega)).resolve_left c using 3
  --> ⊢ ep q = ep (26 + min (q - 26) 78)
  unfold ep;/-> ⊢ (if q < 104 then ep0 q else eo) = if 26 + min (q - 26) 78 < 104 then ep0 (26 + min (q - 26) 78) else eo -/ grind
lemma wvp (b):0< wv b:=by unfold wv;/-> ⊢ 0 < if b < 6 then 1 else 3.7 -/ split_ifs<;>norm_num
lemma omp (b k l):0< om b k l:=div_pos (wvp _) (add_pos (add_pos (wvp _) (wvp _)) (wvp _))
lemma ico {N} (h:104≤ N) {f:ℕ→ℝ} (p:∀q,26≤ q→0≤ f q):∑ q∈Ico 26 104,f q≤∑ q∈Ico 26 N,f q:=sum_le_sum_of_subset_of_nonneg (Ico_subset_Ico_right h) fun q k _=>p q (mem_Ico.1 k).1
def Zk (N:ℕ) (c:ℕ→ℕ→ℕ→ℕ→ℝ) (V:ℕ→ℕ→ℝ) (k l:ℕ):ℝ:=V k l+(∑ b ∈ Finset.range (26),om b k l*Gq N c b k l)+(∑ j∈Ico 26 N,∑ i∈Ico 26 N,(hd k+hd l-EL+ep i+ep j)*c i j k l^2)/2+(∑ j ∈ Finset.range (26),QF 26 hh (c · j k l))/3-(∑ j ∈ Finset.range (26),∑ i ∈ Finset.range (26),EL*c i j k l^2)/12
variable {N:ℕ}
lemma spec (hN:104≤ N) (A:AS c) {k l} (kl:k< l) (hl:l<26) (B:Bz (c · · k l) (V k l)):∑ t ∈ Finset.range (4),(QF (kp t) (Wb k l t) (ls (c · · k l) t)-∑ x∈Ico (kp t) (npL t),((∑ e ∈ Finset.range (kp t),yy k l t e x*ls (c · · k l) t e)/√(den k l (piL t x) (pjL t x)))^2)≤ Zk N c V k l:=by
  have hk:=kl.trans hl
  --> hk : k < 26
  have a:=fun i j=>A.a i j k l
  --> a : ∀ (i j : ℕ), c i j k l = -c j i k l
  have D {i j} (a:26≤ i) (b:26≤ j):0< hd k+hd l-EL+ep i+ep j:=by linarith [d2p hk hl kl.ne a,d2p hk hl kl.ne b]
  let T (i j):ℝ:=if j<26 then 0 else den k l i j*c i j k l^2+2*c i j k l*if i<26 then om i k l*∑ a ∈ Finset.range (26),hh j a*c i a k l else 0
  have T1:∑ j ∈ Finset.range (104),∑ i ∈ Finset.range (j),T i j≤(∑ b ∈ Finset.range (26),om b k l*Gq N c b k l)+(∑ j∈Ico 26 N,∑ i∈Ico 26 N,(hd k+hd l-EL+ep i+ep j)*c i j k l^2)/2:=by
    rw [spl (show 26≤104 by omega),sum_eq_zero fun j h=>sum_eq_zero fun i _=>if_pos (mr h),zero_add,sum_congr rfl fun j h=>spl (mem_Ico.1 h).1 (T · j),sum_add_distrib,sum_comm]
    --> ⊢ ∑ y ∈ range 26, ∑ x ∈ Ico 26 104, T y x + ∑ x ∈ Ico 26 104, ∑ i ∈ Ico 26 x, T i x ≤ …
    refine add_le_add (sum_le_sum fun b hb=>?_) ?_
    --> b : ℕ;  hb : b ∈ range 26  ⊢ ∑ x ∈ Ico 26 104, T b x ≤ om b k l * Gq N c b k l
    · refine le_of_eq_of_le ?_ (mul_le_mul_of_nonneg_left (add_le_add le_rfl (ico hN fun q h=>mul_nonneg (d3p (mr hb) hk hl h).le (sq_nonneg _))) (omp _ _ _).le)
      --> ⊢ ∑ x ∈ Ico 26 104, T b x = om b k l * (∑ q ∈ Ico 26 104, 2 * c q b k l * ∑ a ∈ range 26, hh q a * c a b k l + ∑ q ∈ Ico 26 104, (d3 b k l + eq q) * c q b k l ^ 2)
      rw [←sum_add_distrib,mul_sum];refine Finset.sum_congr rfl fun q h=>?_
      --> q : ℕ;  h : q ∈ Ico 26 104
      --> ⊢ T b q = om b k l * (2 * c q b k l * ∑ a ∈ range 26, hh q a * c a b k l + (d3 b k l + eq q) * c q b k l ^ 2)
      simp only [T,den,if_pos (mr hb),if_neg (mem_Ico.1 h).1.not_gt,a b,mul_neg,sum_neg_distrib];/-> ⊢ om b k l * (d3 b k l + eq q) * (-c q b k l) ^ 2 + -(-(2 * c q b k l) * (om b k l * ∑ x ∈ range 26, hh q x * c x b k l)) = … -/ ring
    --> ⊢ ∑ x ∈ Ico 26 104, ∑ i ∈ Ico 26 x, T i x ≤ (∑ j ∈ Ico 26 N, ∑ i ∈ Ico 26 N, (hd k + hd l - EL + ep i + ep j) * c i j k l ^ 2) / 2
    · refine le_of_eq_of_le ?_ (div_le_div_of_nonneg_right ((sum_le_sum fun j h=>ico hN fun i p=>mul_nonneg (D p (mem_Ico.1 h).1).le (sq_nonneg (c i j k l))).trans (ico hN fun j p=>sum_nonneg fun i h=>mul_nonneg (D (mem_Ico.1 h).1 p).le (sq_nonneg _))) zero_le_two)
      --> ⊢ … = (∑ i ∈ Ico 26 104, ∑ q ∈ Ico 26 104, (hd k + hd l - EL + ep q + ep i) * c q i k l ^ 2) / 2
      simp only [sum_Ico_eq_sum_range,Nat.add_sub_cancel_left]
      --> ⊢ ∑ x ∈ range (104 - 26), ∑ x_1 ∈ range x, T (26 + x_1) (26 + x) = (∑ k_1 ∈ range (104 - 26), ∑ k_2 ∈ range (104 - 26), (hd k + hd l - EL + ep (26 + k_2) + ep (26 + k_1)) * c (26 + k_2) (26 + k_1) k l ^ 2) / 2
      rw [sytri _ _ (fun i _ j _=>by rw [a];ring) fun i=>by simp [show c (26+i) (26+i) k l=0 by linarith [a (26+i) (26+i)]],mul_div_cancel_left₀ _ two_ne_zero]
      --> ⊢ … = ∑ j ∈ range (104 - 26), ∑ i ∈ range j, (hd k + hd l - EL + ep (26 + j) + ep (26 + i)) * c (26 + j) (26 + i) k l ^ 2
      refine Finset.sum_congr rfl fun j _=>Finset.sum_congr rfl fun i _=>?_
      --> j : ℕ;  x✝¹ : j ∈ range (104 - 26);  i : ℕ;  x✝ : i ∈ range j
      --> ⊢ T (26 + i) (26 + j) = (hd k + hd l - EL + ep (26 + j) + ep (26 + i)) * c (26 + j) (26 + i) k l ^ 2
      simp only [T,den,if_neg (Nat.le_add_right _ _).not_gt];rw [a];/-> ⊢ (hd k + hd l - EL + ep (26 + i) + ep (26 + j)) * (-c (26 + j) (26 + i) k l) ^ 2 + 2 * -c (26 + j) (26 + i) k l * 0 = … -/ ring
  rw [←PLL.sum] at T1
  --> T1 : ∑ t ∈ range 4, ∑ x ∈ range (npL t), T (piL t x) (pjL t x) ≤ …
  have b:=B.x fun t=>col t k l
  --> b : ∑ t ∈ range 4, (QF (kp t) (fun c e => 2 * XD t (col t k l e) c - GX t (col t k l c) (col t k l e)) (ls (fun x1 x2 => c x1 x2 k l) t) + ∑ x ∈ Ico (kp t) (npL t), 2 * ((∑ c_1 ∈ range (kp t), XD t (col t k l c_1) x * ls (fun x1 x2 => c x1 x2 k l) t c_1) * ls (fun x1 x2 => c x1 x2 k l) t x)) ≤ V k l
  have e:=shq a hh fun i h=>f_hsym.1 i (by omega)
  --> e : ∑ t ∈ range 4, QF (kp t) (fun c e => dl (piL t c) (piL t e) * hh (pjL t c) (pjL t e) - dl (piL t c) (pjL t e) * hh (pjL t c) (piL t e) - (dl (pjL t c) (piL t e) * hh (piL t c) (pjL t e) - dl (pjL t c) (pjL t e) * hh (piL t c) (piL t e))) (ls (fun i j => c i j k l) t) = ∑ j ∈ range 26, QF 26 hh fun x => c x j k l
  have g:=lsq a (fun _ _=>EL) (by simp)
  --> g : ∑ t ∈ range 4, ∑ x ∈ range (kp t), EL * ls (fun i j => c i j k l) t x ^ 2 = (∑ j ∈ range 26, ∑ i ∈ range 26, EL * c i j k l ^ 2) / 2
  refine le_trans ?_ ((add_le_add (add_le_add b T1) (congrArg₂ (fun x y:ℝ=>x/3-y/6) e g).le).trans_eq (by unfold Zk;ring))
  rw [sum_div,sum_div,←sum_sub_distrib,←sum_add_distrib,←sum_add_distrib];refine sum_le_sum fun t ht=>?_
  --> t : ℕ;  ht : t ∈ range 4  ⊢ (long)
  replace ht:=mr ht
  --> ht : t < 4  ⊢ (long)
  rw [spl (f_kp t ht).1,sum_eq_zero (f:=fun x=>T (piL t x) (pjL t x)) (s:=range (kp t)) fun x h=>if_pos (PLP.a t ht x (mr h)).2.1]
  have:0≤∑ x∈Ico (kp t) (npL t),(((∑ e ∈ Finset.range (kp t),yy k l t e x*ls (c · · k l) t e)/√(den k l (piL t x) (pjL t x)))^2+2*((∑ e ∈ Finset.range (kp t),XD t (col t k l e) x*ls (c · · k l) t e)*ls (c · · k l) t x)+T (piL t x) (pjL t x)):=sum_nonneg fun x h=>by
    --> x : ℕ;  h : x ∈ Ico (kp t) (npL t)
    --> ⊢ 0 ≤ … + 2 * ((∑ e ∈ range (kp t), XD t (col t k l e) x * ls (fun x1 x2 => c x1 x2 k l) t e) * ls (fun x1 x2 => c x1 x2 k l) t x) + T (piL t x) (pjL t x)
    rw [mem_Ico] at h
    --> h : kp t ≤ x ∧ x < npL t
    obtain ⟨_,j1,sy,_⟩:=PLL.a t ht x h.2
    --> left✝ : piL t x < pjL t x;  j1 : pjL t x < 104;  sy : xo (syL (piL t x)) (syL (pjL t x)) = t
    --> right✝ : posL (piL t x) (pjL t x) = x
    have j0:26≤ pjL t x:=by have:=(f_kp t ht).2 x h.2;/-> this : x < kp t ∧ pjL t x < 26 ∨ kp t ≤ x ∧ 26 ≤ pjL t x -/ omega
    have p:0< den k l (piL t x) (pjL t x):=by
      unfold den;split_ifs with i;/-> i : piL t x < 26  ⊢ 0 < om (piL t x) k l * (d3 (piL t x) k l + eq (pjL t x)) -/ exacts [mul_pos (omp _ _ _) (d3p i hk hl j0),D (by omega) j0]
    have:∑ e ∈ Finset.range (kp t),yy k l t e x*ls (c · · k l) t e=(∑ e ∈ Finset.range (kp t),XD t (col t k l e) x*ls (c · · k l) t e)+if piL t x<26 then om (piL t x) k l*∑ a ∈ Finset.range (26),hh (pjL t x) a*c (piL t x) a k l else 0:=by
      simp only [yy,add_mul,sum_add_distrib];congr 1;split_ifs with i
      --> i : piL t x < 26
      --> ⊢ ∑ x_1 ∈ range (kp t), om (piL t x) k l * sh t (piL t x) (pjL t x) x_1 * ls (fun x1 x2 => c x1 x2 k l) t x_1 = …
      · rw [←shs a hh sy i (f_hsym.1 _ j1),mul_sum];/-> ⊢ … = ∑ i ∈ range (kp t), om (piL t x) k l * ((dl (piL t x) (piL t i) * hh (pjL t x) (pjL t i) - dl (piL t x) (pjL t i) * hh (pjL t x) (piL t i)) * ls (fun i j => c i j k l) t i) -/ exact Finset.sum_congr rfl fun _ _=>mul_assoc _ _ _
      --> i : ¬piL t x < 26  ⊢ ∑ x ∈ range (kp t), 0 * ls (fun x1 x2 => c x1 x2 k l) t x = 0
      · simp
    rw [this,div_pow,Real.sq_sqrt p.le];simp only [T,if_neg j0.not_gt]
    have K {d:ℝ} (p:0< d) (u w f:ℝ):0≤(u+w)^2/d+2*(u*f)+(d*f^2+2*f*w):=le_of_le_of_eq (b:=(u+w+d*f)^2/d) (by positivity) (by field_simp;/-> d : ℝ;  p : 0 < d;  u w f : ℝ  ⊢ (u + w + d * f) ^ 2 = (u + w) ^ 2 + u * d * f * 2 + d * f * (d * f + w * 2) -/ ring)
    exact K p _ _ _
  rw [sum_add_distrib,sum_add_distrib] at this
  --> this : 0 ≤ ∑ x ∈ Ico (kp t) (npL t), … + ∑ x ∈ Ico (kp t) (npL t), … + ∑ x ∈ Ico (kp t) (npL t), T (piL t x) (pjL t x)
  --> ⊢ (long)
  unfold Wb sh;rw [QF_s,QF_a,QF_v,QF_v,QF_d];linarith
lemma sec4 (hN:104≤ N) (A:AS c) (B:∀k l,Bz (c · · k l) (V k l)) (S:∀k l,V k l=V l k) (Z:∀i<26,∀j<26,∀k<26,∀l<26,∀s,xo (xo (syL i) (syL j)) (xo (syL k) (syL l))=s→s=0∨s=3→c i j k l=0):0≤∑ l ∈ Finset.range (26),∑ k ∈ Finset.range (26),Zk N c V k l:=by
  let F (k l t):=QF (kp t) (Wb k l t) (ls (c · · k l) t)-∑ x∈Ico (kp t) (npL t),((∑ e ∈ Finset.range (kp t),yy k l t e x*ls (c · · k l) t e)/√(den k l (piL t x) (pjL t x)))^2
  let H (s t):=∑ z ∈ Finset.range (kp s),F (piL s z) (pjL s z) t
  have P (v) (hv:v<2):0≤∑ t ∈ Finset.range (4),H (xo t (v+1)) t:=by
    have:=scat ((range 4).sigma fun t=>range (kp (xo t (v+1)))) (fun g=>kp g.1) (fun g=>ls (c · · (piL (xo g.1 (v+1)) g.2) (pjL (xo g.1 (v+1)) g.2)) g.1) (fun g=>W4 v g.1 g.2) (n4 v) 6 (fun D u=>⟨t4 v D u,z4 v D u⟩) (x4 v) (fun g=>D4 v g.1 g.2) (fun g=>u4 v g.1 g.2) (fun D=>c (o4 v D 0) (o4 v D 1) (o4 v D 2) (o4 v D 3)) (fun D hD u hu=>by
      --> D : ℕ;  hD : D < n4 v;  u : ℕ;  hu : u < 6  ⊢ (long)
      obtain ⟨a,b,d,e,f,g,h,i,j⟩:=f_s4a v hv D hD u hu
      --> a : t4 v D u < 4;  b : z4 v D u < kp (xo (t4 v D u) (v + 1));  d : x4 v D u < kp (t4 v D u)
      --> e : D4 v (t4 v D u) (z4 v D u) (x4 v D u) = D;  f : u4 v (t4 v D u) (z4 v D u) (x4 v D u) = u
      --> g : piL (t4 v D u) (x4 v D u) = o4 v D (pa u);  h : pjL (t4 v D u) (x4 v D u) = o4 v D (pb u)
      --> i : piL (xo (t4 v D u) (v + 1)) (z4 v D u) = o4 v D (pa (5 - u))
      --> j : pjL (xo (t4 v D u) (v + 1)) (z4 v D u) = o4 v D (pb (5 - u))  ⊢ (long)
      refine ⟨by simp [a,b],d,e,f,?_⟩
      --> ⊢ ls (fun x1 x2 => c x1 x2 (piL (xo ⟨t4 v D u, z4 v D u⟩.fst (v + 1)) ⟨t4 v D u, z4 v D u⟩.snd) (pjL (xo ⟨t4 v D u, z4 v D u⟩.fst (v + 1)) ⟨t4 v D u, z4 v D u⟩.snd)) ⟨t4 v D u, z4 v D u⟩.fst (x4 v D u) = su u * c (o4 v D 0) (o4 v D 1) (o4 v D 2) (o4 v D 3)
      simp only [ls,g,h,i,j];generalize o4 v D=o
      --> o : ℕ → ℕ
      --> ⊢ c (o (pa u)) (o (pb u)) (o (pa (5 - u))) (o (pb (5 - u))) = su u * c (o 0) (o 1) (o 2) (o 3)
      interval_cases u<;>simp [pa,pb,su]<;>linarith [A.b (o 0) (o 1) (o 2) (o 3),A.d (o 0) (o 1) (o 2) (o 3),A.b (o 0) (o 1) (o 3) (o 2),A.a (o 0) (o 1) (o 2) (o 3),A.b (o 1) (o 0) (o 2) (o 3),A.d (o 1) (o 0) (o 2) (o 3),A.b (o 1) (o 0) (o 3) (o 2),A.a (o 0) (o 2) (o 1) (o 3),A.d (o 2) (o 0) (o 1) (o 3),A.b (o 2) (o 0) (o 3) (o 1)]) (fun g hg x hx n=>by
      --> g : (_ : ℕ) × ℕ;  hg : g ∈ (range 4).sigma fun t => range (kp (xo t (v + 1)));  x : ℕ
      --> hx : x < kp g.fst
      --> n : ls (fun x1 x2 => c x1 x2 (piL (xo g.fst (v + 1)) g.snd) (pjL (xo g.fst (v + 1)) g.snd)) g.fst x ≠ 0
      --> ⊢ D4 v g.fst g.snd x < n4 v ∧ u4 v g.fst g.snd x < 6 ∧ ⟨t4 v (D4 v g.fst g.snd x) (u4 v g.fst g.snd x), z4 v (D4 v g.fst g.snd x) (u4 v g.fst g.snd x)⟩ = g ∧ x4 v (D4 v g.fst g.snd x) (u4 v g.fst g.snd x) = x
      obtain h|h|h|h|h:=f_s4b v hv g.1 (mr (mem_sigma.1 hg).1) g.2 (mr (mem_sigma.1 hg).2) x hx
      --> h : piL g.fst x = piL (xo g.fst (v + 1)) g.snd
      iterate 4 exact (n (A.z (by omega))).elim
      --> h : D4 v g.fst g.snd x < n4 v ∧ u4 v g.fst g.snd x < 6 ∧ t4 v (D4 v g.fst g.snd x) (u4 v g.fst g.snd x) = g.fst ∧ z4 v (D4 v g.fst g.snd x) (u4 v g.fst g.snd x) = g.snd ∧ x4 v (D4 v g.fst g.snd x) (u4 v g.fst g.snd x) = x
      simp [h]) (by simpa only [Sigma.mk.injEq,heq_eq_eq] using f_p4 v hv)
    --> this : 0 ≤ ∑ g ∈ (range 4).sigma fun t => range (kp (xo t (v + 1))), QF (kp g.fst) (W4 v g.fst g.snd) (ls (fun x1 x2 => c x1 x2 (piL (xo g.fst (v + 1)) g.snd) (pjL (xo g.fst (v + 1)) g.snd)) g.fst)
    rw [sum_sigma] at this;refine this.trans_eq (Finset.sum_congr rfl fun t ht=>Finset.sum_congr rfl fun z hz=>?_)
    --> this : 0 ≤ ∑ a ∈ range 4, ∑ s ∈ range (kp (xo a (v + 1))), QF (kp ⟨a, s⟩.fst) (W4 v ⟨a, s⟩.fst ⟨a, s⟩.snd) (ls (fun x1 x2 => c x1 x2 (piL (xo ⟨a, s⟩.fst (v + 1)) ⟨a, s⟩.snd) (pjL (xo ⟨a, s⟩.fst (v + 1)) ⟨a, s⟩.snd)) ⟨a, s⟩.fst)
    --> t : ℕ;  ht : t ∈ range 4;  z : ℕ;  hz : z ∈ range (kp (xo t (v + 1)))
    --> ⊢ QF (kp ⟨t, z⟩.fst) (W4 v ⟨t, z⟩.fst ⟨t, z⟩.snd) (ls (fun x1 x2 => c x1 x2 (piL (xo ⟨t, z⟩.fst (v + 1)) ⟨t, z⟩.snd) (pjL (xo ⟨t, z⟩.fst (v + 1)) ⟨t, z⟩.snd)) ⟨t, z⟩.fst) = F (piL (xo t (v + 1)) z) (pjL (xo t (v + 1)) z) t
    have Y (a b):yg v t z (max a b) (min a b)=∑ x ∈ Finset.range (npL t),ys v t z a x*ys v t z b x:=by
      rw [yg,if_pos min_le_max];/-> ⊢ ∑ x ∈ range (npL t), ys v t z (max a b) x * ys v t z (min a b) x = … -/ rcases le_total a b with h|h<;>simp [h,mul_comm]
    dsimp only [F];unfold W4;simp only [Y];rw [QF_s,QF_g];congr 1
    rw [spl (f_kp t (mr ht)).1,sum_eq_zero fun x h=>by simp [ys,isd,(mr h).not_ge],zero_add]
    refine Finset.sum_congr rfl fun x h=>?_
    --> x : ℕ;  h : x ∈ Ico (kp t) (npL t)  ⊢ (long)
    rw [←sq,sum_div];congr 1;refine Finset.sum_congr rfl fun e he=>?_
    --> e : ℕ;  he : e ∈ range (kp t)
    --> ⊢ ys v t z e x * ls (fun x1 x2 => c x1 x2 (piL (xo t (v + 1)) z) (pjL (xo t (v + 1)) z)) t e = yy (piL (xo t (v + 1)) z) (pjL (xo t (v + 1)) z) t e x * ls (fun x1 x2 => c x1 x2 (piL (xo t (v + 1)) z) (pjL (xo t (v + 1)) z)) t e / √(den (piL (xo t (v + 1)) z) (pjL (xo t (v + 1)) z) (piL t x) (pjL t x))
    rw [ys,isd,if_pos ⟨mr hz,mr he⟩,if_pos ⟨mr hz,mem_Ico.1 h⟩];/-> ⊢ … * (1 / …) * ls (fun x1 x2 => c x1 x2 (piL (xo t (v + 1)) z) (pjL (xo t (v + 1)) z)) t e = yy (piL (xo t (v + 1)) z) (pjL (xo t (v + 1)) z) t e x * ls (fun x1 x2 => c x1 x2 (piL (xo t (v + 1)) z) (pjL (xo t (v + 1)) z)) t e / √(den (piL (xo t (v + 1)) z) (pjL (xo t (v + 1)) z) (piL t x) (pjL t x)) -/ ring
  have O (s t) (h:s<4∧t<4∧(xo t s=0∨xo t s=3)):H s t=0:=sum_eq_zero fun z hz=>by
    --> s t : ℕ;  h : s < 4 ∧ t < 4 ∧ (xo t s = 0 ∨ xo t s = 3);  z : ℕ;  hz : z ∈ range (kp s)
    --> ⊢ F (piL s z) (pjL s z) t = 0
    have this (x) (hx:x∈range (kp t)):ls (c · · (piL s z) (pjL s z)) t x=0:=by
      obtain ⟨a,b,d,_⟩:=PLP.a s h.1 z (mr hz);obtain ⟨e,f,g,_⟩:=PLP.a t h.2.1 x (mr hx)
      --> a : piL s z < pjL s z;  b : pjL s z < 26;  d : xo (syL (piL s z)) (syL (pjL s z)) = s
      --> right✝¹ : posL (piL s z) (pjL s z) = z;  e : piL t x < pjL t x;  f : pjL t x < 26
      --> g : xo (syL (piL t x)) (syL (pjL t x)) = t;  right✝ : posL (piL t x) (pjL t x) = x
      exact Z _ (e.trans f) _ f _ (a.trans b) _ b _ (by rw [d,g]) h.2.2
    simp +contextual only [F,QF,this];/-> ⊢ ∑ x ∈ range (kp t), ∑ x_1 ∈ range (kp t), 0 * Wb (piL s z) (pjL s z) t x x_1 * 0 - ∑ x ∈ Ico (kp t) (npL t), ((∑ x_1 ∈ range (kp t), yy (piL s z) (pjL s z) t x_1 x * 0) / √(den (piL s z) (pjL s z) (piL t x) (pjL t x))) ^ 2 = 0 -/ simp
  have Q:0≤∑ l ∈ Finset.range (26),∑ k ∈ Finset.range (l),Zk N c V k l:=by
    refine le_trans (b:=∑ l ∈ Finset.range (26),∑ k ∈ Finset.range (l),∑ t ∈ Finset.range (4),F k l t) ?_ (sum_le_sum fun l a=>sum_le_sum fun k b=>spec hN A (mr b) (mr a) (B k l))
    --> ⊢ 0 ≤ ∑ l ∈ range 26, ∑ k ∈ range l, ∑ t ∈ range 4, F k l t
    rw [←PLP.sum];refine le_of_le_of_eq (b:=∑ s ∈ Finset.range (4),∑ t ∈ Finset.range (4),H s t) ?_ (Finset.sum_congr rfl fun _ _=>sum_comm)
    --> ⊢ 0 ≤ ∑ s ∈ range 4, ∑ t ∈ range 4, H s t
    have a:=P 0 (by omega);have b:=P 1 (by omega)
    --> a : 0 ≤ ∑ t ∈ range 4, H (xo t (0 + 1)) t;  b : 0 ≤ ∑ t ∈ range 4, H (xo t (1 + 1)) t
    simp only [sr4] at a b ⊢;norm_num [xo] at a b
    --> a : 0 ≤ H 1 0 + H 0 1 + H 3 2 + H 2 3;  b : 0 ≤ H 2 0 + H 3 1 + H 0 2 + H 1 3
    --> ⊢ 0 ≤ H 0 0 + H 0 1 + H 0 2 + H 0 3 + (H 1 0 + H 1 1 + H 1 2 + H 1 3) + (H 2 0 + H 2 1 + H 2 2 + H 2 3) + (H 3 0 + H 3 1 + H 3 2 + H 3 3)
    linarith [O 0 0 (by decide),O 1 1 (by decide),O 2 2 (by decide),O 3 3 (by decide),O 0 3 (by decide),O 3 0 (by decide),O 1 2 (by decide),O 2 1 (by decide)]
  have e:=sytri 26 (fun k l=>if k=l then 0 else Zk N c V k l) (fun k a l b=>by
    --> k : ℕ;  a : k < 26;  l : ℕ;  b : l < 26
    --> ⊢ (if k = l then 0 else Zk N c V k l) = if l = k then 0 else Zk N c V l k
    refine if_congr eq_comm rfl ?_
    --> ⊢ Zk N c V k l = Zk N c V l k
    have:∑ b ∈ Finset.range (26),om b k l*Gq N c b k l=∑ b ∈ Finset.range (26),om b l k*Gq N c b l k:=Finset.sum_congr rfl fun i h=>by
      --> i : ℕ;  h : i ∈ range 26  ⊢ om i k l * Gq N c i k l = om i l k * Gq N c i l k
      simp only [om,Gq,A.d _ _ k l,(f_d3 i (mr h) k a l b).2.1,add_right_comm _ (wv k),neg_sq,mul_neg,neg_mul,sum_neg_distrib,neg_neg]
    simp only [Zk,this,S k l,QF,A.d _ _ k l,add_comm (hd k),neg_sq,mul_neg,neg_mul,neg_neg]) (by simp)
  --> e : (∑ i ∈ range 26, ∑ j ∈ range 26, if i = j then 0 else Zk N c V i j) = 2 * ∑ j ∈ range 26, ∑ i ∈ range j, if i = j then 0 else Zk N c V i j
  rw [sum_congr rfl fun l _=>sum_congr rfl fun k (h:k∈range l)=>if_neg (mr h).ne,sum_comm] at e
  --> e : (∑ y ∈ range 26, ∑ x ∈ range 26, if x = y then 0 else Zk N c V x y) = 2 * ∑ l ∈ range 26, ∑ i ∈ range l, Zk N c V i l
  refine ((mul_nonneg zero_le_two Q).trans e.ge).trans (sum_le_sum fun l _=>sum_le_sum fun k _=>?_)
  --> l : ℕ;  x✝¹ : l ∈ range 26;  k : ℕ;  x✝ : k ∈ range 26
  --> ⊢ (if k = l then 0 else Zk N c V k l) ≤ Zk N c V k l
  split_ifs with h
  --> h : k = l  ⊢ 0 ≤ Zk N c V k l
  · have this (i j):c i j l l=0:=by linarith [A.d i j l l]
    simpa [h,Zk,Gq,QF,this] using B l l 0
  --> h : ¬k = l  ⊢ Zk N c V k l ≤ Zk N c V k l
  · rfl
def Ob (N:ℕ) (x:ℕ→ℝ):ℝ:=QF 104 hm x+∑ i∈Ico 104 N,eo*x i^2
lemma model (hN:104≤ N) {L:ℕ→ℕ→ℝ} {e:ℕ→ℝ} (h:psd 104 fun i j=>hm i j-if j<26 then L i j else dl i j*e i) (k:∀q,¬q<104→e q≤ eo) (x):QF 26 L x+(∑ i∈Ico 26 104,∑ j ∈ Finset.range (26),x i*L i j*x j)+∑ i∈Ico 26 N,e i*x i^2≤ Ob N x:=by
  have o:26≤104:=by omega
  rw [←sum_Ico_consecutive _ o hN,←add_assoc]
  --> ⊢ … + ∑ i ∈ Ico 26 104, e i * x i ^ 2 + ∑ i ∈ Ico 104 N, e i * x i ^ 2 ≤ Ob N x
  refine add_le_add (le_of_eq_of_le ?_ (psd_le h x)) (sum_le_sum fun q h=>mul_le_mul_of_nonneg_right (k q (mem_Ico.1 h).1.not_gt) (sq_nonneg _))
  --> ⊢ … = QF 104 (fun a b => if b < 26 then L a b else dl a b * e a) x
  rw [QF,←spl o,sum_comm];symm;rw [QF,sum_comm,spl o]
  --> ⊢ ∑ i ∈ range 26, ∑ x_1 ∈ range 104, (x x_1 * if i < 26 then L x_1 i else dl x_1 i * e x_1) * x i + ∑ i ∈ Ico 26 104, ∑ x_1 ∈ range 104, (x x_1 * if i < 26 then L x_1 i else dl x_1 i * e x_1) * x i = ∑ y ∈ range 26, ∑ x_1 ∈ range 104, x x_1 * L x_1 y * x y + ∑ i ∈ Ico 26 104, e i * x i ^ 2
  refine congrArg₂ _ (Finset.sum_congr rfl fun j h=>Finset.sum_congr rfl fun i _=>by rw [if_pos (mr h)]) (Finset.sum_congr rfl fun j h=>?_)
  --> j : ℕ;  h : j ∈ Ico 26 104
  --> ⊢ ∑ x_1 ∈ range 104, (x x_1 * if j < 26 then L x_1 j else dl x_1 j * e x_1) * x j = e j * x j ^ 2
  rw [mem_Ico] at h;simp [h.1.not_gt,dle,h.2];/-> h : 26 ≤ j ∧ j < 104  ⊢ x j * e j * x j = e j * x j ^ 2 -/ ring
def S3 (A B C:Finset ℕ) (F:ℕ→ℕ→ℕ→ℝ):ℝ:=∑ l∈C,∑ k∈B,∑ j∈A,F j k l
lemma alg (hN:104≤ N) (A:AS c) (B:∀k l,Bz (c · · k l) (V k l)) (S:∀k l,V k l=V l k) (Z:∀i<26,∀j<26,∀k<26,∀l<26,∀s,xo (xo (syL i) (syL j)) (xo (syL k) (syL l))=s→s=0∨s=3→c i j k l=0):0≤(∑ l ∈ Finset.range (N),∑ k ∈ Finset.range (N),∑ j ∈ Finset.range (N),(4*Ob N (c · j k l)-EL*∑ i ∈ Finset.range (N),c i j k l^2))+12*∑ l ∈ Finset.range (N),∑ k ∈ Finset.range (N),V k l:=by
  have o:26≤ N:=by omega
  let F (j k l):=4*Ob N (c · j k l)-EL*∑ i ∈ Finset.range (N),c i j k l^2
  have f1 (a b d):S3 a b d F=S3 b a d F:=Finset.sum_congr rfl fun l _=>sum_comm.trans (Finset.sum_congr rfl fun j _=>Finset.sum_congr rfl fun k _=>by simp only [F,Ob,QF,A.b _ j k l,neg_sq,mul_neg,neg_mul,neg_neg])
  have f2 (a b d):S3 a b d F=S3 a d b F:=sum_comm.trans (Finset.sum_congr rfl fun k _=>Finset.sum_congr rfl fun l _=>Finset.sum_congr rfl fun j _=>by simp only [F,Ob,QF,A.d _ j k l,neg_sq,mul_neg,neg_mul,neg_neg])
  let P:=range 26;let Q:=Ico 26 N
  have e:∑ l ∈ Finset.range (N),∑ k ∈ Finset.range (N),∑ j ∈ Finset.range (N),F j k l=S3 P P P F+3*S3 P P Q F+3*S3 P Q Q F+S3 Q Q Q F:=by
    have a:=f1 Q P P;have b:=f2 P Q P;have d:=f2 Q Q P;have e:=f1 Q P Q
    --> a : S3 Q P P F = S3 P Q P F;  b : S3 P Q P F = S3 P P Q F;  d : S3 Q Q P F = S3 Q P Q F
    --> e : S3 Q P Q F = S3 P Q Q F
    simp only [S3,P,Q,spl o,sum_add_distrib] at a b d e ⊢;linarith
  have v:(∑ l ∈ Finset.range (26),∑ k ∈ Finset.range (26),V k l)+2*∑ l∈Q,∑ k ∈ Finset.range (26),V k l≤∑ l ∈ Finset.range (N),∑ k ∈ Finset.range (N),V k l:=by
    have:∑ l ∈ Finset.range (26),∑ k∈Q,V k l=∑ l∈Q,∑ k ∈ Finset.range (26),V k l:=sum_comm.trans (Finset.sum_congr rfl fun _ _=>Finset.sum_congr rfl fun _ _=>S _ _)
    have:0≤∑ l∈Q,∑ k∈Q,V k l:=sum_nonneg fun l _=>sum_nonneg fun k _=>by simpa [QF] using B k l 0
    simp only [spl o,sum_add_distrib];/-> ⊢ … ≤ ∑ l ∈ range 26, ∑ k ∈ range 26, V k l + ∑ x ∈ range 26, ∑ k ∈ Ico 26 N, V k x + (∑ l ∈ Ico 26 N, ∑ k ∈ range 26, V k l + ∑ x ∈ Ico 26 N, ∑ k ∈ Ico 26 N, V k x) -/ linarith
  have m1 (j k l):4*QF 26 hh (c · j k l)+4*Gq N c j k l-4*(∑ i∈Q,d3 j k l*c i j k l^2)-EL*∑ i ∈ Finset.range (N),c i j k l^2≤ F j k l:=by
    have:QF 26 hh (c · j k l)+Gq N c j k l-∑ i∈Q,d3 j k l*c i j k l^2≤ Ob N (c · j k l):=by
      refine le_of_eq_of_le ?_ (model hN f_h1 (fun q h=>(if_neg h).le) _)
      --> ⊢ … = (QF 26 (fun i j => if i < 26 then hh i j else 2 * hh i j) fun x => c x j k l) + ∑ i ∈ Ico 26 104, ∑ j_1 ∈ range 26, (c i j k l * if i < 26 then hh i j_1 else 2 * hh i j_1) * c j_1 j k l + ∑ i ∈ Ico 26 N, eq i * c i j k l ^ 2
      rw [Gq,←add_assoc,add_sub_assoc,←sum_sub_distrib]
      --> ⊢ (QF 26 hh fun x => c x j k l) + ∑ q ∈ Ico 26 104, 2 * c q j k l * ∑ a ∈ range 26, hh q a * c a j k l + ∑ x ∈ Ico 26 N, ((d3 j k l + eq x) * c x j k l ^ 2 - d3 j k l * c x j k l ^ 2) = …
      refine congrArg₂ _ (congrArg₂ _ (Finset.sum_congr rfl fun i h=>Finset.sum_congr rfl fun _ _=>by simp [mr h]) (Finset.sum_congr rfl fun i h=>?_)) (Finset.sum_congr rfl fun _ _=>by ring)
      --> i : ℕ;  h : i ∈ Ico 26 104  ⊢ 2 * c i j k l * ∑ a ∈ range 26, hh i a * c a j k l = …
      rw [mul_sum];/-> ⊢ ∑ i_1 ∈ range 26, 2 * c i j k l * (hh i i_1 * c i_1 j k l) = … -/ exact Finset.sum_congr rfl fun _ _=>by rw [if_neg (mem_Ico.1 h).1.not_gt];/-> x✝ : x✝¹ ∈ range 26  ⊢ 2 * c i j k l * (hh i x✝¹ * c x✝¹ j k l) = c i j k l * (2 * hh i x✝¹) * c x✝¹ j k l -/ ring
    simp only [F];/-> ⊢ … ≤ (4 * Ob N fun x => c x j k l) - EL * ∑ i ∈ range N, c i j k l ^ 2 -/ linarith
  have m2 (j k l):4*(QF 26 hp (c · j k l)+0+∑ i∈Q,ep i*c i j k l^2)-EL*∑ i ∈ Finset.range (N),c i j k l^2≤ F j k l:=by
    refine sub_le_sub_right (mul_le_mul_of_nonneg_left (le_of_eq_of_le ?_ (model hN f_h2 (fun q h=>(if_neg h).le) _)) (by norm_num)) _
    --> ⊢ (QF 26 hp fun x => c x j k l) + 0 + ∑ i ∈ Q, ep i * c i j k l ^ 2 = (QF 26 (fun i j => if i < 26 then hp i j else 0) fun x => c x j k l) + ∑ i ∈ Ico 26 104, ∑ j_1 ∈ range 26, (c i j k l * if i < 26 then hp i j_1 else 0) * c j_1 j k l + ∑ i ∈ Ico 26 N, ep i * c i j k l ^ 2
    exact congrArg₂ _ (congrArg₂ _ (Finset.sum_congr rfl fun i h=>Finset.sum_congr rfl fun _ _=>by simp [mr h]) (sum_eq_zero fun i h=>by simp [(mem_Ico.1 h).1.not_gt]).symm) rfl
  have m3 (j k l):4*((∑ i ∈ Finset.range (26),hd i*c i j k l^2)+0+∑ i∈Q,-1.4*c i j k l^2)-EL*∑ i ∈ Finset.range (N),c i j k l^2≤ F j k l:=by
    refine sub_le_sub_right (mul_le_mul_of_nonneg_left (le_of_eq_of_le ?_ (model hN (e:=fun _=> -1.4) f_h3 (fun q h=>f_hd.1.le) _)) (by norm_num)) _
    --> ⊢ … + ∑ i ∈ Q, -1.4 * c i j k l ^ 2 = (QF 26 (fun i j => dl i j * hd j) fun x => c x j k l) + ∑ i ∈ Ico 26 104, ∑ j_1 ∈ range 26, c i j k l * (dl i j_1 * hd j_1) * c j_1 j k l + ∑ i ∈ Ico 26 N, -1.4 * c i j k l ^ 2
    refine congrArg₂ _ (congrArg₂ _ (Finset.sum_congr rfl fun i h=>by simp [dle,mr h];ring) (sum_eq_zero fun i h=>by simp [dle,(mem_Ico.1 h).1.not_gt]).symm) rfl
  have M {G H:ℕ→ℕ→ℕ→ℝ} (h:∀j k l,G j k l≤ H j k l) (a b d):S3 a b d G≤ S3 a b d H:=sum_le_sum fun _ _=>sum_le_sum fun _ _=>sum_le_sum fun _ _=>h _ _ _
  let W (a b d e:Finset ℕ) (w:ℕ→ℕ→ℕ→ℕ→ℝ):=S3 b d e fun j k l=>∑ i∈a,w i j k l*c i j k l^2
  have w1 {a b d e w}:W a b d e w=W b a d e fun i j k l=>w j i k l:=Finset.sum_congr rfl fun _ _=>Finset.sum_congr rfl fun _ _=>sum_comm.trans (Finset.sum_congr rfl fun _ _=>Finset.sum_congr rfl fun _ _=>by rw [A.a,neg_sq])
  have w2 {a b d e w}:W a b d e w=W a d b e fun i j k l=>w i k j l:=Finset.sum_congr rfl fun _ _=>sum_comm.trans (Finset.sum_congr rfl fun _ _=>Finset.sum_congr rfl fun _ _=>Finset.sum_congr rfl fun _ _=>by rw [A.b,neg_sq])
  have w3 {a b d e w}:W a b d e w=W a b e d fun i j k l=>w i j l k:=sum_comm.trans (Finset.sum_congr rfl fun _ _=>Finset.sum_congr rfl fun _ _=>Finset.sum_congr rfl fun _ _=>Finset.sum_congr rfl fun _ _=>by rw [A.d,neg_sq])
  have r (a b d e w):W a b d e w=W b d e a fun i j k l=>w l i j k:=w1.trans (w2.trans w3)
  have g:S3 P P P (Gq N c)=3*S3 P P P fun j k l=>om j k l*Gq N c j k l:=by
    have a:(S3 P P P fun j k l=>om j k l*Gq N c j k l)=S3 P P P fun j k l=>om k j l*Gq N c j k l:=Finset.sum_congr rfl fun l z=>sum_comm.trans (Finset.sum_congr rfl fun j x=>Finset.sum_congr rfl fun k y=>by
      --> l : ℕ;  z : l ∈ P;  j : ℕ;  x : j ∈ P;  k : ℕ;  y : k ∈ P
      --> ⊢ (fun j k l => om j k l * Gq N c j k l) j k l = (fun j k l => om k j l * Gq N c j k l) k j l
      simp only [Gq,A.b _ j k l,(f_d3 j (mr x) k (mr y) l (mr z)).1,neg_sq,mul_neg,neg_mul,sum_neg_distrib,neg_neg])
    have b:(S3 P P P fun j k l=>om k j l*Gq N c j k l)=S3 P P P fun j k l=>om l j k*Gq N c j k l:=sum_comm.trans (Finset.sum_congr rfl fun k y=>Finset.sum_congr rfl fun l z=>Finset.sum_congr rfl fun j x=>by
      --> k : ℕ;  y : k ∈ P;  l : ℕ;  z : l ∈ P;  j : ℕ;  x : j ∈ P
      --> ⊢ (fun j k l => om k j l * Gq N c j k l) j k l = (fun j k l => om l j k * Gq N c j k l) j l k
      simp only [Gq,A.d _ j k l,(f_d3 j (mr x) k (mr y) l (mr z)).2.1,neg_sq,mul_neg,neg_mul,sum_neg_distrib,neg_neg])
    have:S3 P P P (Gq N c)=S3 P P P fun j k l=>om j k l*Gq N c j k l+om k j l*Gq N c j k l+om l j k*Gq N c j k l:=Finset.sum_congr rfl fun l _=>Finset.sum_congr rfl fun k _=>Finset.sum_congr rfl fun j _=>by
      --> l : ℕ;  x✝² : l ∈ P;  k : ℕ;  x✝¹ : k ∈ P;  j : ℕ;  x✝ : j ∈ P
      --> ⊢ Gq N c j k l = (fun j k l => om j k l * Gq N c j k l + om k j l * Gq N c j k l + om l j k * Gq N c j k l) j k l
      have:=wvp j;have:=wvp k;have:=wvp l;simp only [om];field_simp;/-> this✝¹ : 0 < wv j;  this✝ : 0 < wv k;  this : 0 < wv l  ⊢ Gq N c j k l * (wv j + wv k + wv l) * (wv k + wv j + wv l) * (wv l + wv j + wv k) = Gq N c j k l * ((wv j * (wv k + wv j + wv l) + wv k * (wv j + wv k + wv l)) * (wv l + wv j + wv k) + wv l * (wv j + wv k + wv l) * (wv k + wv j + wv l)) -/ ring
    simp only [S3,sum_add_distrib] at a b this ⊢;linarith
  have s4:=sec4 hN A B S Z
  --> s4 : 0 ≤ ∑ l ∈ range 26, ∑ k ∈ range 26, Zk N c V k l
  have s3:=sum_le_sum (s:=Q) fun q _=>sec3 A B q
  --> s3 : ∑ i ∈ Q, ∑ k ∈ range 26, ∑ j ∈ range 26, ∑ i_1 ∈ range 26, (EL + d3 i_1 j k) * c i_1 j k i ^ 2 ≤ ∑ i ∈ Q, (6 * ∑ k ∈ range 26, V k i + 3 * ∑ k ∈ range 26, ∑ j ∈ range 26, QF 26 hp fun x => c x j k i)
  have a1:=M m1 P P P;have a2:=M m2 P P Q;have a3:=M m3 P Q Q;have a4:=M m3 Q Q Q
  --> a1 : (S3 P P P fun j k l => (4 * QF 26 hh fun x => c x j k l) + 4 * Gq N c j k l - 4 * ∑ i ∈ Q, d3 j k l * c i j k l ^ 2 - EL * ∑ i ∈ range N, c i j k l ^ 2) ≤ S3 P P P F
  --> a2 : (S3 P P Q fun j k l => 4 * ((QF 26 hp fun x => c x j k l) + 0 + ∑ i ∈ Q, ep i * c i j k l ^ 2) - EL * ∑ i ∈ range N, c i j k l ^ 2) ≤ S3 P P Q F
  --> a3 : (S3 P Q Q fun j k l => 4 * (∑ i ∈ range 26, hd i * c i j k l ^ 2 + 0 + ∑ i ∈ Q, -1.4 * c i j k l ^ 2) - EL * ∑ i ∈ range N, c i j k l ^ 2) ≤ S3 P Q Q F
  --> a4 : (S3 Q Q Q fun j k l => 4 * (∑ i ∈ range 26, hd i * c i j k l ^ 2 + 0 + ∑ i ∈ Q, -1.4 * c i j k l ^ 2) - EL * ∑ i ∈ range N, c i j k l ^ 2) ≤ S3 Q Q Q F
  have b1:=r Q P P P fun _ j k l=>EL+4*d3 j k l
  --> b1 : (W Q P P P fun x j k l => EL + 4 * d3 j k l) = W P P P Q fun i j k l => EL + 4 * d3 i j k
  have b2:=(r Q Q P P fun _ _ k _=>4*hd k-EL).trans (r _ _ _ _ _)
  --> b2 : (W Q Q P P fun x x_1 k x_2 => 4 * hd k - EL) = W P P Q Q fun i j k l => 4 * hd i - EL
  have b3:=@w1 Q Q P P fun i _ _ _=>ep i
  --> b3 : (W Q Q P P fun i x x_1 x_2 => ep i) = W Q Q P P fun i j k l => ep j
  have b4:=@w3 Q Q P P fun _ _ k _=>hd k
  --> b4 : (W Q Q P P fun x x_1 k x_2 => hd k) = W Q Q P P fun i j k l => hd l
  have b5:=(@w2 Q Q P P fun i _ _ _=>4*ep i-EL).trans w3
  --> b5 : (W Q Q P P fun i x x_1 x_2 => 4 * ep i - EL) = W Q P P Q fun i j k l => 4 * ep i - EL
  have b6:=@w1 Q P Q Q fun _ _ _ _=>EL+5.6
  --> b6 : (W Q P Q Q fun x x_1 x_2 x_3 => EL + 5.6) = W P Q Q Q fun i j k l => EL + 5.6
  have b7:0≤ W P Q Q Q fun i _ _ _=>hd i-EL-4.2:=sum_nonneg fun _ _=>sum_nonneg fun _ _=>sum_nonneg fun _ _=>sum_nonneg fun i h=>mul_nonneg (by linarith only [f_hd.2.2 i (mr h)]) (sq_nonneg _)
  --> b7 : 0 ≤ W P Q Q Q fun i x x_1 x_2 => hd i - EL - 4.2
  have b8:0≤ W Q Q Q Q fun i _ _ _=> -5.6-EL:=sum_nonneg fun _ _=>sum_nonneg fun _ _=>sum_nonneg fun _ _=>sum_nonneg fun i h=>mul_nonneg (by linarith only [f_hd.2.1]) (sq_nonneg _)
  --> b8 : 0 ≤ W Q Q Q Q fun i x x_1 x_2 => -5.6 - EL
  rw [e]
  --> ⊢ 0 ≤ S3 P P P F + 3 * S3 P P Q F + 3 * S3 P Q Q F + S3 Q Q Q F + 12 * ∑ l ∈ range N, ∑ k ∈ range N, V k l
  simp only [sum_const_zero,W,S3,Zk,P,Q,spl o,add_mul,sub_mul,mul_assoc,sum_add_distrib,sum_sub_distrib,←mul_sum,←sum_div] at v g s4 s3 a1 a2 a3 a4 b1 b2 b3 b4 b5 b6 b7 b8 ⊢
  --> v : … + 2 * ∑ l ∈ Ico 26 N, ∑ k ∈ range 26, V k l ≤ ∑ l ∈ range 26, ∑ k ∈ range 26, V k l + ∑ x ∈ range 26, ∑ k ∈ Ico 26 N, V k x + (∑ l ∈ Ico 26 N, ∑ k ∈ range 26, V k l + ∑ x ∈ Ico 26 N, ∑ k ∈ Ico 26 N, V k x)
  --> g : ∑ x ∈ range 26, ∑ x_1 ∈ range 26, ∑ j ∈ range 26, Gq N c j x_1 x = 3 * ∑ x ∈ range 26, ∑ x_1 ∈ range 26, ∑ x_2 ∈ range 26, om x_2 x_1 x * Gq N c x_2 x_1 x
  --> s3 : EL * ∑ i ∈ Ico 26 N, ∑ i_1 ∈ range 26, ∑ i_2 ∈ range 26, ∑ i_3 ∈ range 26, c i_3 i_2 i_1 i ^ 2 + ∑ x ∈ Ico 26 N, ∑ x_1 ∈ range 26, ∑ x_2 ∈ range 26, ∑ x_3 ∈ range 26, d3 x_3 x_2 x_1 * c x_3 x_2 x_1 x ^ 2 ≤ 6 * ∑ i ∈ Ico 26 N, ∑ k ∈ range 26, V k i + 3 * ∑ i ∈ Ico 26 N, …
  --> b1 : EL * ∑ i ∈ range 26, ∑ i_1 ∈ range 26, ∑ i_2 ∈ range 26, ∑ i_3 ∈ Ico 26 N, c i_3 i_2 i_1 i ^ 2 + 4 * ∑ i ∈ range 26, ∑ i_1 ∈ range 26, ∑ i_2 ∈ range 26, d3 i_2 i_1 i * ∑ i_3 ∈ Ico 26 N, c i_3 i_2 i_1 i ^ 2 = EL * ∑ i ∈ Ico 26 N, ∑ i_1 ∈ range 26, ∑ i_2 ∈ range 26, ∑ i_3 ∈ range 26, c i_3 i_2 i_1 i ^ 2 + 4 * ∑ i ∈ Ico 26 N, ∑ i_1 ∈ range 26, ∑ i_2 ∈ range 26, ∑ i_3 ∈ range 26, d3 i_3 i_2 i_1 * c i_3 i_2 i_1 i ^ 2
  --> b2 : 4 * ∑ i ∈ range 26, ∑ i_1 ∈ range 26, hd i_1 * ∑ i_2 ∈ Ico 26 N, ∑ i_3 ∈ Ico 26 N, c i_3 i_2 i_1 i ^ 2 - EL * ∑ i ∈ range 26, ∑ i_1 ∈ range 26, ∑ i_2 ∈ Ico 26 N, ∑ i_3 ∈ Ico 26 N, c i_3 i_2 i_1 i ^ 2 = 4 * ∑ i ∈ Ico 26 N, ∑ i_1 ∈ Ico 26 N, ∑ i_2 ∈ range 26, ∑ i_3 ∈ range 26, hd i_3 * c i_3 i_2 i_1 i ^ 2 - EL * ∑ i ∈ Ico 26 N, ∑ i_1 ∈ Ico 26 N, ∑ i_2 ∈ range 26, ∑ i_3 ∈ range 26, c i_3 i_2 i_1 i ^ 2
  --> b3 : ∑ x ∈ range 26, ∑ x_1 ∈ range 26, ∑ x_2 ∈ Ico 26 N, ∑ x_3 ∈ Ico 26 N, ep x_3 * c x_3 x_2 x_1 x ^ 2 = ∑ x ∈ range 26, ∑ x_1 ∈ range 26, ∑ x_2 ∈ Ico 26 N, ep x_2 * ∑ i ∈ Ico 26 N, c i x_2 x_1 x ^ 2
  --> b4 : ∑ x ∈ range 26, ∑ x_1 ∈ range 26, hd x_1 * ∑ i ∈ Ico 26 N, ∑ i_1 ∈ Ico 26 N, c i_1 i x_1 x ^ 2 = ∑ x ∈ range 26, hd x * ∑ i ∈ range 26, ∑ i_1 ∈ Ico 26 N, ∑ i_2 ∈ Ico 26 N, c i_2 i_1 i x ^ 2
  --> b5 : 4 * ∑ i ∈ range 26, ∑ i_1 ∈ range 26, ∑ i_2 ∈ Ico 26 N, ∑ i_3 ∈ Ico 26 N, ep i_3 * c i_3 i_2 i_1 i ^ 2 - EL * ∑ i ∈ range 26, ∑ i_1 ∈ range 26, ∑ i_2 ∈ Ico 26 N, ∑ i_3 ∈ Ico 26 N, c i_3 i_2 i_1 i ^ 2 = 4 * ∑ i ∈ Ico 26 N, ∑ i_1 ∈ range 26, ∑ i_2 ∈ range 26, ∑ i_3 ∈ Ico 26 N, ep i_3 * c i_3 i_2 i_1 i ^ 2 - EL * ∑ i ∈ Ico 26 N, ∑ i_1 ∈ range 26, ∑ i_2 ∈ range 26, ∑ i_3 ∈ Ico 26 N, c i_3 i_2 i_1 i ^ 2
  --> b6 : EL * ∑ i ∈ Ico 26 N, ∑ i_1 ∈ Ico 26 N, ∑ i_2 ∈ range 26, ∑ i_3 ∈ Ico 26 N, c i_3 i_2 i_1 i ^ 2 + 5.6 * ∑ i ∈ Ico 26 N, ∑ i_1 ∈ Ico 26 N, ∑ i_2 ∈ range 26, ∑ i_3 ∈ Ico 26 N, c i_3 i_2 i_1 i ^ 2 = EL * ∑ i ∈ Ico 26 N, ∑ i_1 ∈ Ico 26 N, ∑ i_2 ∈ Ico 26 N, ∑ i_3 ∈ range 26, c i_3 i_2 i_1 i ^ 2 + 5.6 * ∑ i ∈ Ico 26 N, ∑ i_1 ∈ Ico 26 N, ∑ i_2 ∈ Ico 26 N, ∑ i_3 ∈ range 26, c i_3 i_2 i_1 i ^ 2
  --> b7 : 0 ≤ ∑ x ∈ Ico 26 N, ∑ x_1 ∈ Ico 26 N, ∑ x_2 ∈ Ico 26 N, ∑ x_3 ∈ range 26, hd x_3 * c x_3 x_2 x_1 x ^ 2 - EL * ∑ i ∈ Ico 26 N, ∑ i_1 ∈ Ico 26 N, ∑ i_2 ∈ Ico 26 N, ∑ i_3 ∈ range 26, c i_3 i_2 i_1 i ^ 2 - 4.2 * ∑ i ∈ Ico 26 N, ∑ i_1 ∈ Ico 26 N, ∑ i_2 ∈ Ico 26 N, ∑ i_3 ∈ range 26, c i_3 i_2 i_1 i ^ 2
  --> b8 : 0 ≤ -5.6 * ∑ i ∈ Ico 26 N, ∑ i_1 ∈ Ico 26 N, ∑ i_2 ∈ Ico 26 N, ∑ i_3 ∈ Ico 26 N, c i_3 i_2 i_1 i ^ 2 - EL * ∑ i ∈ Ico 26 N, ∑ i_1 ∈ Ico 26 N, ∑ i_2 ∈ Ico 26 N, ∑ i_3 ∈ Ico 26 N, c i_3 i_2 i_1 i ^ 2
  --> ⊢ (long)
  linarith only [v,g,s4,s3,a1,a2,a3,a4,b1,b2,b3,b4,b5,b6,b7,b8]

end
noncomputable section open MeasureTheory Numerics Finset Filter Topology --Ke
abbrev Cf:=Fin 4→Space
abbrev Sp2:=Space×Space
section
variable {X Y:Type*} [MeasureSpace X] [MeasureSpace Y]
lemma HI.un {f:Y→ℝ} {a} {g:X≃ᵐY} (M:MeasurePreserving g) (h:HI (fun x=>f (g x)) a):HI f a:=(h.mp M.symm).cg (by simp) rfl
lemma L2.mp {f:Y→ℝ} (h:L2 f) {g:X→Y} (M:MeasurePreserving g):L2 fun x=>f (g x):=⟨h.m.comp_measurePreserving M⟩
lemma L2.sq {f:X→ℝ} (h:L2 f):HI (fun x=>f x^2) (ip f f):=(h.hi h).cg (fun x=>by ring) rfl
variable [SigmaFinite (volume:Measure X)] [SigmaFinite (volume:Measure Y)] {f:X→ℝ} {g:Y→ℝ}
lemma HI.pr {a b} (h:HI f a) (k:HI g b):HI (fun z:X×Y=>f z.1*g z.2) (a*b):=⟨h.i.mul_prod k.i,by rw [←h.e,←k.e];exact integral_prod_mul f g⟩
lemma L2.pr (h:L2 f) (k:L2 g):L2 fun z:X×Y=>f z.1*g z.2:=⟨(memLp_two_iff_integrable_sq (h.m.1.comp_fst.mul k.m.1.comp_snd)).2 ((h.sq.pr k.sq).cg (fun z=>(mul_pow _ _ _).symm) rfl).i⟩
end
def mA0:Cf≃ᵐSpace×Space×Sp2:=(MeasurableEquiv.piFinSuccAbove (fun _=>Space) 0).trans ((MeasurableEquiv.refl _).prodCongr ((MeasurableEquiv.piFinSuccAbove (fun _=>Space) 0).trans ((MeasurableEquiv.refl _).prodCongr MeasurableEquiv.finTwoArrow)))
def mA:=mA0.symm
def mB:Sp2×Sp2≃ᵐCf:=MeasurableEquiv.prodAssoc.trans mA
lemma mAe (z):mA z=![z.1,z.2.1,z.2.2.1,z.2.2.2]:=mA0.injective ((mA0.apply_symm_apply z).trans rfl)
lemma mBe (z):mB z=![z.1.1,z.1.2,z.2.1,z.2.2]:=mAe _
lemma mAp:MeasurePreserving mA:=MeasurePreserving.symm mA0 (((MeasurePreserving.id volume).prod (((MeasurePreserving.id volume).prod (volume_preserving_finTwoArrow Space)).comp (volume_preserving_piFinSuccAbove (fun _:Fin 3=>Space) 0))).comp (volume_preserving_piFinSuccAbove (fun _:Fin 4=>Space) 0))
lemma mBp:MeasurePreserving mB:=mAp.comp volume_preserving_prodAssoc
def Dk (i:Fin 4) (d:Fin 3) (ψ:Cf→ℝ) (x:Cf):ℝ:=fderiv ℝ ψ x (Pi.single i (EuclideanSpace.single d 1))
def one (c:ℝ) (ψ:Cf→ℝ) (i:Fin 4) (x:Cf):ℝ:=∑ d,Dk i d ψ x^2/2+(c*Uu (x i)-Vn (x i))*ψ x^2
def two (c:ℝ) (ψ:Cf→ℝ) (i j:Fin 4) (x:Cf):ℝ:=(1/‖x i-x j‖-c/3*(Uu (x i)+Uu (x j)))*ψ x^2
def eden (ψ:Cf→ℝ) (x:Cf):ℝ:=∑ i,∑ d,Dk i d ψ x^2/2+(∑ i,(∑ j∈Iio i,1/‖x i-x j‖-Vn (x i)))*ψ x^2
def An (ψ:Cf→ℝ):Prop:=∀i j:Fin 4,i≠j→∀x:Cf,ψ (x∘Equiv.swap i j)= -ψ x
structure St (ψ:Cf→ℝ):Prop where
  s:ContDiff ℝ (⊤:ℕ∞) ψ
  c:HasCompactSupport ψ
  a:An ψ
  o:∀x:Cf,ψ (fun i=>fl 3 (x i))= -ψ x
variable {ψ:Cf→ℝ}
lemma swp (i j:Fin 4):MeasurePreserving fun x:Cf=>x∘Equiv.swap i j:=volume_preserving_arrowCongr' (Equiv.swap i j) (MeasurableEquiv.refl Space) (.id _)
lemma An.sq (h:An ψ) (i j) (x:Cf):ψ (x∘Equiv.swap i j)^2=ψ x^2:=by
  by_cases e:i=j
  --> e : i = j
  · simp [e]
  --> e : ¬i = j
  · simp [h i j e]
lemma red (h:An ψ) {c a b} (A:HI (one c ψ 0) a) (B:HI (two c ψ 0 1) b):HI (eden ψ) (4*a+6*b):=by
  have O (i):HI (one c ψ i) a:=by
    by_cases e:(0:Fin 4)=i
    --> e : 0 = i
    · exact e▸A
    --> e : ¬0 = i
    refine (A.mp (swp 0 i)).cg (fun x=>?_) rfl
    --> x : Cf  ⊢ one c ψ 0 (x ∘ ⇑(Equiv.swap 0 i)) = one c ψ i x
    let L:Cf≃L[ℝ]Cf:=(LinearEquiv.funCongrLeft ℝ Space (Equiv.swap 0 i)).toContinuousLinearEquiv
    have D:=L.comp_right_fderiv (f:=ψ) (x:=x)
    --> D : fderiv ℝ (ψ ∘ ⇑L) x = fderiv ℝ ψ (L x) ∘SL ↑L
    rw [show ψ∘ L = -ψ from funext (h 0 i e),fderiv_neg,neg_eq_iff_eq_neg] at D
    --> D : fderiv ℝ ψ x = -fderiv ℝ ψ (L x) ∘SL ↑L
    have l (v):L v=v∘Equiv.swap 0 i:=rfl
    simp [one,h.sq,Dk,D,l,Pi.single_comp_equiv]
  have T {i j} (k l) (H:HI (two c ψ i j) b):HI (two c ψ (Equiv.swap k l i) (Equiv.swap k l j)) b:=(H.mp (swp k l)).cg (fun x=>by simp [two,h.sq]) rfl
  have a1:HI (two c ψ 1 0) b:=by simpa using T 0 1 B
  have a2:HI (two c ψ 2 0) b:=by simpa [Equiv.swap_apply_def] using T 1 2 a1
  have a3:HI (two c ψ 3 0) b:=by simpa [Equiv.swap_apply_def] using T 1 3 a1
  have a4:HI (two c ψ 2 1) b:=by simpa [Equiv.swap_apply_def] using T 0 1 a2
  have a5:HI (two c ψ 3 1) b:=by simpa [Equiv.swap_apply_def] using T 0 1 a3
  have a6:HI (two c ψ 3 2) b:=by simpa [Equiv.swap_apply_def] using T 0 2 a3
  refine ((HI.sum univ fun i _=>O i).add (((((a1.add a2).add a3).add a4).add a5).add a6)).cg (fun x=>?_) (by simp;/-> ⊢ b + b + b + b + b + b = 6 * b -/ ring)
  --> x : Cf
  --> ⊢ ∑ i, one c ψ i x + (two c ψ 1 0 x + two c ψ 2 0 x + two c ψ 3 0 x + two c ψ 2 1 x + two c ψ 3 1 x + two c ψ 3 2 x) = eden ψ x
  simp [eden,one,two,Fin.sum_univ_four,show Iio (0:Fin 4)=∅ by decide,show Iio (1:Fin 4)={0} by decide,show Iio (2:Fin 4)={0,1} by decide,show Iio (3:Fin 4)={0,1,2} by decide];ring
lemma mAu (x y):mA (x,y)=Function.update (mA (0,y)) 0 x:=by funext i;/-> i : Fin 4  ⊢ mA (x, y) i = Function.update (mA (0, y)) 0 x i -/ fin_cases i<;>simp [mAe]
lemma Dk_s (h:Differentiable ℝ ψ) (d x y):Dk 0 d ψ (mA (x,y))=Dv d (fun x=>ψ (mA (x,y))) x:=by
  have:=((h _).hasFDerivAt.comp x (hasFDerivAt_update (𝕜:=ℝ) (mA (0,y)) (i:=0) x)).fderiv
  --> this : fderiv ℝ (ψ ∘ Function.update (mA (0, y)) 0) x = fderiv ℝ ψ (Function.update (mA (0, y)) 0 x) ∘SL ContinuousLinearMap.pi (Pi.single 0 (ContinuousLinearMap.id ℝ Space))
  simp only [Function.comp_def,←mAu] at this
  --> this : fderiv ℝ (fun x => ψ (mA (x, y))) x = fderiv ℝ ψ (mA (x, y)) ∘SL …
  rw [Dv,this,Dk,ContinuousLinearMap.comp_apply];congr 1;funext i;/-> i : Fin 4  ⊢ Pi.single 0 (EuclideanSpace.single d 1) i = (ContinuousLinearMap.pi (Pi.single 0 (ContinuousLinearMap.id ℝ Space))) (EuclideanSpace.single d 1) i -/ fin_cases i<;>simp
lemma one_s (h:Differentiable ℝ ψ) (c x y):one c ψ 0 (mA (x,y))=hden c 0 (fun x=>ψ (mA (x,y))) (fun x=>ψ (mA (x,y))) x:=by
  simp only [one,hden,Dk_s h,Fin.sum_univ_three,show mA (x,y) 0=x by simp [mAe]];ring
lemma Dk_c (h:ContDiff ℝ (⊤:ℕ∞) ψ) (i d):Continuous (Dk i d ψ):=(h.continuous_fderiv (by simp)).clm_apply continuous_const
lemma St.l (h:St ψ):L2 ψ:=⟨h.s.continuous.memLp_of_hasCompactSupport h.c⟩
lemma St.n (h:St ψ) (y):Nice fun x=>ψ (mA (x,y)):=by
  rw [funext fun x=>congrArg ψ (mAu x y)]
  --> ⊢ Nice fun x => ψ (Function.update (mA (0, y)) 0 x)
  exact .cs ((h.s.of_le (by simp)).comp (contDiff_update _ _ _)) (h.c.comp_isClosedEmbedding (isClosedEmbedding_update _ _))
lemma St.dom (h:St ψ) {K:Cf→ℝ} {a} (k:HI (fun x=>K x*∏ i,Ga 1 0 (x i)) a):Integrable fun x=>K x*ψ x^2:=by
  have p (x:Cf):∏ i,Ga 1 0 (x i)≠0:=(prod_pos fun i _=>Ga_pos _ _ _).ne'
  have:=h.s.continuous
  --> this : Continuous ψ
  have c:Continuous fun x=>ψ x*(ψ x/∏ i,Ga 1 0 (x i)):=this.mul (this.div (by fun_prop) p)
  obtain ⟨C,b⟩:=c.bounded_above_of_compact_support h.c.mul_right
  --> C : ℝ;  b : ∀ (x : Cf), ‖ψ x * (ψ x / ∏ i, Ga 1 0 (x i))‖ ≤ C
  exact (k.i.bdd_mul c.aestronglyMeasurable (.of_forall b)).congr (.of_forall fun x=>by have:=p x;dsimp only;/-> x : Cf;  this : ∏ i, Ga 1 0 (x i) ≠ 0  ⊢ ψ x * (ψ x / ∏ i, Ga 1 0 (x i)) * (K x * ∏ i, Ga 1 0 (x i)) = K x * ψ x ^ 2 -/ field_simp)
lemma St.u (h:St ψ) (i):Integrable fun x=>Uu (x i)*ψ x^2:=h.l.sq.i.bdd_mul (Continuous.aestronglyMeasurable (by fun_prop)) (.of_forall fun x=>Uu_b _)
lemma St.i1 (h:St ψ) (c):∃a,HI (one c ψ 0) a:=by
  have G:=Ga_i one_pos 0
  --> G : HI (Ga 1 0) (p32 (Real.pi / 1))
  have V (A):Integrable fun x=>1/‖x 0-A‖*ψ x^2:=h.dom (.un mAp ((((avU one_pos (-A)).sh A).pr (G.pr (G.pr G))).cg (fun z=>by simp [mAe,Fin.prod_univ_four,Ga,mul_assoc]) rfl))
  have D (d):L2 (Dk 0 d ψ):=⟨(Dk_c h.s 0 d).memLp_of_hasCompactSupport (h.c.fderiv_apply ℝ _)⟩
  exact ⟨_,(((HI.sum univ fun d _=>(D d).sq.mul (1/2)).add ((HI.of (h.u 0)).mul c)).sub (HI.sum (range 6) fun A _=>.of (V (Nu A)))).cg (fun x=>by simp only [one,Vn,←sum_mul,Fin.sum_univ_three];ring) rfl⟩
lemma St.i2 (h:St ψ) (c):∃a,HI (two c ψ 0 1) a:=by
  have G:=Ga_i one_pos 0
  --> G : HI (Ga 1 0) (p32 (Real.pi / 1))
  have V:Integrable fun x=>1/‖x 0-x 1‖*ψ x^2:=h.dom (.un mBp (((av12 (K:=fun x=>1/‖x‖) (k:=kU) (by fun_prop) avU one_pos one_pos 0 0).pr (G.pr G)).cg (fun z=>by simp [mBe,Fin.prod_univ_four,mul_assoc]) rfl))
  exact ⟨_,((HI.of V).sub (((HI.of (h.u 0)).add (.of (h.u 1))).mul (c/3))).cg (fun x=>by unfold two;ring) rfl⟩

end
noncomputable section open MeasureTheory Numerics Finset Filter Topology --Co Ma
section
variable {X Y ι κ:Type} [MeasureSpace X] [MeasureSpace Y]
structure Par (e:ι→X→ℝ):Prop where
  l:∀i,L2 (e i)
  s:∀{f},L2 f→HasSum (fun i=>ip (e i) f^2) (ip f f)
lemma Par.p {e:ι→X→ℝ} (h:Par e) {f g} (a:L2 f) (b:L2 g):HasSum (fun i=>ip (e i) f*ip (e i) g) (ip f g):=by
  have A (i):=((h.l i).hi (a.add b)).eq (((h.l i).hi a).add ((h.l i).hi b)) fun x=>by ring
  --> A : ∀ (i : ι), (ip (e i) fun x => f x + g x) = ip (e i) f + ip (e i) g
  have B:=(a.add b).sq.eq ((a.sq.add b.sq).add ((a.hi b).mul 2)) fun x=>by ring
  --> B : (ip (fun x => f x + g x) fun x => f x + g x) = ip f f + ip g g + 2 * ip f g
  have:=(((h.s (a.add b)).sub (h.s a)).sub (h.s b)).div_const 2
  --> this : HasSum (fun i => ((ip (e i) fun x => f x + g x) ^ 2 - ip (e i) f ^ 2 - ip (e i) g ^ 2) / 2) (((ip (fun x => f x + g x) fun x => f x + g x) - ip f f - ip g g) / 2)
  simp only [A,B] at this
  --> this : HasSum (fun i => ((ip (e i) f + ip (e i) g) ^ 2 - ip (e i) f ^ 2 - ip (e i) g ^ 2) / 2) ((ip f f + ip g g + 2 * ip f g - ip f f - ip g g) / 2)
  convert this using 1<;>first|rfl|(funext i;ring)|ring
lemma L2.inn {f g:X→ℝ} (a:L2 f) (u:Lp ℝ 2 (volume:Measure X)) (e:u=ᵐ[volume]g):inner ℝ u (a.m.toLp f)=ip g f:=by
  rw [MeasureTheory.L2.inner_def];apply integral_congr_ae
  --> ⊢ (fun a_1 => inner ℝ (↑↑u a_1) (↑↑(MemLp.toLp f ⋯) a_1)) =ᵐ[volume] fun a => g a * f a
  filter_upwards [e,a.m.coeFn_toLp] with x p q
  --> x : X;  p : ↑↑u x = g x;  q : ↑↑(MemLp.toLp f ⋯) x = f x
  --> ⊢ inner ℝ (↑↑u x) (↑↑(MemLp.toLp f ⋯) x) = g x * f x
  simp [p,q,mul_comm]
variable [SigmaFinite (volume:Measure X)] [SigmaFinite (volume:Measure Y)] {F:X×Y→ℝ} {e:ι→X→ℝ}
def ctr (g:X→ℝ) (F:X×Y→ℝ) (y:Y):ℝ:=ip g fun x=>F (x,y)
lemma HI.fu {a} (h:HI F a):HI (fun y=>∫ x,F (x,y)) a:=⟨h.i.integral_prod_right,(integral_prod_symm F h.i).symm.trans h.e⟩
lemma Par.ae (h:Par e) (k:L2 F):∀ᵐ y,HasSum (fun i=>ctr (e i) F y^2) (∫ x,F (x,y)*F (x,y)):=by
  filter_upwards [k.sq.i.prod_left_ae,k.m.1.prodMk_right] with y a b
  --> y : Y;  a : Integrable (fun x => F (x, y) ^ 2) volume
  --> b : AEStronglyMeasurable (fun x => F (x, y)) volume
  exact h.s ⟨(memLp_two_iff_integrable_sq b).2 a⟩
lemma Par.c (h:Par e) (k:L2 F) (i):L2 (ctr (e i) F):=by
  have m:AEStronglyMeasurable (ctr (e i) F) volume:=((h.l i).m.1.comp_fst.mul k.m.1).prod_swap.integral_prod_right'
  refine ⟨(memLp_two_iff_integrable_sq m).2 ((k.hi k).fu.i.mono' (m.pow 2) ?_)⟩
  --> ⊢ ∀ᵐ (a : Y), ‖ctr (e i) F a ^ 2‖ ≤ ∫ (x : X), F (x, a) * F (x, a)
  filter_upwards [h.ae k] with y a
  --> y : Y;  a : HasSum (fun i => ctr (e i) F y ^ 2) (∫ (x : X), F (x, y) * F (x, y))
  --> ⊢ ‖ctr (e i) F y ^ 2‖ ≤ ∫ (x : X), F (x, y) * F (x, y)
  rw [Real.norm_of_nonneg (sq_nonneg _)];/-> ⊢ ctr (e i) F y ^ 2 ≤ ∫ (x : X), F (x, y) * F (x, y) -/ exact le_hasSum a i fun _ _=>sq_nonneg _
lemma Par.cs [Countable ι] (h:Par e) (k:L2 F):HasSum (fun i=>ip (ctr (e i) F) (ctr (e i) F)) (ip F F):=by
  rw [←(k.hi k).fu.e];simp only [←(h.c k _).sq.e]
  --> ⊢ HasSum (fun i => ∫ (x : Y), ctr (e i) F x ^ 2) (∫ (x : Y) (x_1 : X), F (x_1, x) * F (x_1, x))
  exact hasSum_integral_of_dominated_convergence (fun i y=>ctr (e i) F y^2) (fun i=>(h.c k i).sq.i.1) (fun i=>by simp) ((h.ae k).mono fun y a=>a.summable) ((k.hi k).fu.i.congr ((h.ae k).mono fun y a=>a.tsum_eq.symm)) (h.ae k)
lemma ctr_i {f:X→ℝ} {g:Y→ℝ} (a:L2 f) (b:L2 g) (k:L2 F):ip g (ctr f F)=ip (fun z:X×Y=>f z.1*g z.2) F:=by
  rw [←((a.pr b).hi k).fu.e];simp only [ip,ctr,←integral_const_mul];congr;funext y;congr;funext x;/-> y : Y;  x : X  ⊢ g y * (f x * F (x, y)) = f x * g y * F (x, y) -/ ring
def tn (e:ι→X→ℝ) (g:κ→Y→ℝ) (i:ι×κ) (z:X×Y):ℝ:=e i.1 z.1*g i.2 z.2
lemma Par.t [Countable ι] {g:κ→Y→ℝ} (h:Par e) (k:Par g):Par (tn e g):=by
  refine ⟨fun i=>(h.l _).pr (k.l _),fun {F} l=>?_⟩
  --> F : X × Y → ℝ;  l : L2 F  ⊢ HasSum (fun i => ip (tn e g i) F ^ 2) (ip F F)
  have A (i):HasSum (fun j=>ip (tn e g (i,j)) F^2) (ip (ctr (e i) F) (ctr (e i) F)):=by
    have:=k.s (h.c l i);simp only [ctr_i (h.l _) (k.l _) l] at this;/-> this : HasSum (fun i_1 => ip (fun z => e i z.1 * g i_1 z.2) F ^ 2) (ip (ctr (e i) F) (ctr (e i) F)) -/ exact this
  have S:Summable fun i=>ip (tn e g i) F^2:=(summable_prod_of_nonneg fun _=>sq_nonneg _).2 ⟨fun i=>(A i).summable,by simp only [(A _).tsum_eq];/-> ⊢ Summable fun x => ip (ctr (e x) F) (ctr (e x) F) -/ exact (h.cs l).summable⟩
  rw [(h.cs l).unique (S.hasSum.prod_fiberwise A)];/-> ⊢ HasSum (fun i => ip (tn e g i) F ^ 2) (∑' (b : ι × κ), ip (tn e g b) F ^ 2) -/ exact S.hasSum
end
lemma par0:∃e:ℕ→Space→ℝ,Par e:=by
  obtain ⟨w,b,-⟩:=exists_hilbertBasis ℝ (Lp ℝ 2 (volume:Measure Space))
  --> w : Set ↥(Lp ℝ 2 volume);  b : HilbertBasis ↑w ℝ ↥(Lp ℝ 2 volume)
  have:Fact ((2:ENNReal)≠⊤):=⟨by simp⟩
  have:Countable w:=Pairwise.countable_of_isOpen_disjoint (s:=fun i=>Metric.ball (b i) (1/2)) (fun i j n=>Metric.ball_disjoint_ball (by
    --> i j : ↑w;  n : i ≠ j  ⊢ 1 / 2 + 1 / 2 ≤ dist (b i) (b j)
    have:=norm_sub_sq_real (b i) (b j);rw [b.orthonormal.1,b.orthonormal.1,b.orthonormal.2 n] at this
    --> this : ‖b i - b j‖ ^ 2 = 1 ^ 2 - 2 * 0 + 1 ^ 2
    rw [dist_eq_norm];nlinarith [norm_nonneg (b i-b j)])) (fun _=>Metric.isOpen_ball) (fun _=>by simp)
  obtain ⟨g,I⟩:=Countable.exists_injective_nat w
  --> g : ↑w → ℕ;  I : Function.Injective g
  let E:=Function.extend g b 0
  refine ⟨fun n=>E n,fun n=>⟨Lp.memLp _⟩,fun {f} l=>?_⟩
  --> f : Space → ℝ;  l : L2 f  ⊢ HasSum (fun i => ip (↑↑(E i)) f ^ 2) (ip f f)
  rw [←l.inn _ l.m.coeFn_toLp];simp only [←l.inn (E _) .rfl]
  --> ⊢ HasSum (fun i => inner ℝ (E i) (MemLp.toLp f ⋯) ^ 2) (inner ℝ (MemLp.toLp f ⋯) (MemLp.toLp f ⋯))
  refine (I.hasSum_iff fun n h=>by simp [E,Function.extend_apply' _ _ _ h]).1 ?_
  --> ⊢ HasSum ((fun i => inner ℝ (E i) (MemLp.toLp f ⋯) ^ 2) ∘ g) (inner ℝ (MemLp.toLp f ⋯) (MemLp.toLp f ⋯))
  refine (b.hasSum_inner_mul_inner _ _).congr_fun fun i=>?_
  --> i : ↑w  ⊢ … i = inner ℝ (MemLp.toLp f ⋯) (b i) * inner ℝ (b i) (MemLp.toLp f ⋯)
  simp only [Function.comp,E,I.extend_apply,sq];/-> ⊢ inner ℝ (b i) (MemLp.toLp f ⋯) * inner ℝ (b i) (MemLp.toLp f ⋯) = … -/ rw [real_inner_comm]
lemma psd_sq {n M} (h:psd n M) (s:∀i j,M i j=M j i):∃B:ℕ→ℕ→ℝ,∀x,QF n M x=∑ k ∈ Finset.range (n),(∑ i ∈ Finset.range (n),B k i*x i)^2:=by
  have P:(Matrix.of fun i j:Fin n=>M i j).PosSemidef:=.of_dotProduct_mulVec_nonneg (by ext i j;exact s _ _) fun x=>by
    --> x : Fin n → ℝ  ⊢ 0 ≤ star x ⬝ᵥ (Matrix.of fun i j => M ↑i ↑j).mulVec x
    simpa [sum_range,dotProduct,Matrix.mulVec,mul_sum,mul_assoc] using h fun i=>if k:i< n then x ⟨i,k⟩ else 0
  open scoped MatrixOrder in obtain ⟨B,e⟩:=CStarAlgebra.nonneg_iff_eq_star_mul_self.1 P.nonneg
  --> B : Matrix (Fin n) (Fin n) ℝ;  e : (Matrix.of fun i j => M ↑i ↑j) = star B * B
  have E (i j:Fin n):M i j=∑ k,B k i*B k j:=congrFun (congrFun e i) j
  refine ⟨fun k i=>if h:k< n∧i< n then B ⟨k,h.1⟩ ⟨i,h.2⟩ else 0,fun x=>?_⟩
  --> x : ℕ → ℝ
  --> ⊢ QF n M x = ∑ k ∈ range n, (∑ i ∈ range n, (fun k i => if h : k < n ∧ i < n then B ⟨k, ⋯⟩ ⟨i, ⋯⟩ else 0) k i * x i) ^ 2
  simp only [QF,sum_range,E,Fin.is_lt,and_self,dite_true,sq,mul_sum,sum_mul,Fin.eta]
  --> ⊢ ∑ x_1, ∑ x_2, ∑ i, x ↑x_1 * (B i x_1 * B i x_2) * x ↑x_2 = ∑ x_1, ∑ x_2, ∑ x_3, B x_1 x_3 * x ↑x_3 * (B x_1 x_2 * x ↑x_2)
  symm;rw [sum_comm];refine Finset.sum_congr rfl fun i _=>?_;rw [sum_comm];/-> i : Fin n;  x✝ : i ∈ univ  ⊢ ∑ y, ∑ x_1, B x_1 y * x ↑y * (B x_1 i * x ↑i) = ∑ x_1, ∑ i_1, x ↑i * (B i_1 i * B i_1 x_1) * x ↑x_1 -/ exact Finset.sum_congr rfl fun j _=>Finset.sum_congr rfl fun k _=>by ring
lemma prep (n) (a e:ℕ→Space→ℝ) (f) {v} (h:HasSum (fun i=>ip (e i) f^2) v):HasSum (fun i=>ip (if i< n then a i else e (i-n)) f^2) (v+∑ i ∈ Finset.range (n),ip (a i) f^2):=by
  rw [show ∑ i ∈ Finset.range (n),ip (a i) f^2=∑ i ∈ Finset.range (n),ip (if i< n then a i else e (i-n)) f^2 from Finset.sum_congr rfl fun i hi=>by rw [if_pos (mr hi)]]
  --> ⊢ HasSum … (v + ∑ i ∈ range n, ip (if i < n then a i else e (i - n)) f ^ 2)
  exact (hasSum_nat_add_iff n).1 (by simpa using h)
variable [FF]
lemma par1:∃e:ℕ→Space→ℝ,Par e∧∀i<104,e i=phL i:=by
  obtain ⟨b,P⟩:=par0
  --> b : ℕ → Space → ℝ;  P : Par b
  obtain ⟨B,e⟩:=psd_sq f_gram fun i j=>by simp only [dle,eq_comm (a:=i),(Gf_i i j).eq (Gf_i j i) fun x=>mul_comm _ _]
  --> B : ℕ → ℕ → ℝ
  --> e : ∀ (x : ℕ → ℝ), QF 104 (fun a b => dl a b - Gf a b) x = ∑ k ∈ range 104, (∑ i ∈ range 104, B k i * x i) ^ 2
  let L (a:ℕ→ℝ) (x):=∑ i ∈ Finset.range (104),a i*phL i x
  have l (a):L2 (L a):=.sum _ fun i _=>(phL_n i).l.mul _
  have I (a) {f} (h:L2 f):ip (L a) f=∑ i ∈ Finset.range (104),a i*ip (phL i) f:=ip_sum _ (fun i _=>(phL_n i).l) h a
  let Q (f:Space→ℝ) (x):=f x-L (fun i=>ip (phL i) f) x
  have q {f} (h:L2 f):L2 (Q f):=h.sub (l _)
  have J {f g} (h:L2 f) (k:L2 g):ip (Q f) g=ip f g-∑ i ∈ Finset.range (104),ip (phL i) f*ip (phL i) g:=by
    rw [←I _ k];/-> ⊢ ip (Q f) g = ip f g - ip (L fun i => ip (phL i) f) g -/ exact ((q h).hi k).eq ((h.hi k).sub ((l _).hi k)) fun x=>sub_mul _ _ _
  refine ⟨fun i=>if i<104 then phL i else if i-104<104 then L (B (i-104)) else Q (b (i-104-104)),⟨fun i=>?_,fun {f} h=>?_⟩,fun i h=>if_pos h⟩
  --> i : ℕ
  --> ⊢ L2 (if i < 104 then phL i else if i - 104 < 104 then L (B (i - 104)) else Q (b (i - 104 - 104)))
  · split_ifs;/-> h✝ : i < 104  ⊢ L2 (phL i) -/ exacts [(phL_n i).l,l _,q (P.l _)]
  --> f : Space → ℝ;  h : L2 f
  --> ⊢ HasSum (fun i => ip (if i < 104 then phL i else if i - 104 < 104 then L (B (i - 104)) else Q (b (i - 104 - 104))) f ^ 2) (ip f f)
  have A:HasSum (fun i=>ip (Q (b i)) f^2) (ip (Q f) (Q f)):=(P.s (q h)).congr_fun fun i=>by
    --> i : ℕ  ⊢ ip (Q (b i)) f ^ 2 = ip (b i) (Q f) ^ 2
    rw [ip_comm (b i),J h (P.l i),J (P.l i) h,ip_comm f];/-> ⊢ (ip (b i) f - ∑ i_1 ∈ range 104, ip (phL i_1) (b i) * ip (phL i_1) f) ^ 2 = (ip (b i) f - ∑ i_1 ∈ range 104, ip (phL i_1) f * ip (phL i_1) (b i)) ^ 2 -/ simp only [mul_comm]
  have C:=prep 104 phL _ f (prep 104 (fun i=>L (B i)) _ f A)
  --> C : HasSum (fun i => ip (if i < 104 then phL i else if i - 104 < 104 then L (B (i - 104)) else Q (b (i - 104 - 104))) f ^ 2) (ip (Q f) (Q f) + ∑ i ∈ range 104, ip (L (B i)) f ^ 2 + ∑ i ∈ range 104, ip (phL i) f ^ 2)
  have D:=(q h).sq.eq ((h.sq.sub (((l fun i=>ip (phL i) f).hi h).mul 2)).add (HI.bi (n:=104) (m:=104) (fun i _ j _=>Gf_i i j) (fun i=>ip (phL i) f) fun i=>ip (phL i) f)) fun x=>by simp only [Q,L];/-> x : Space  ⊢ (f x - ∑ x_1 ∈ range 104, ip (phL x_1) f * phL x_1 x) ^ 2 = f x ^ 2 - 2 * ((∑ x_1 ∈ range 104, ip (phL x_1) f * phL x_1 x) * f x) + (∑ x_1 ∈ range 104, ip (phL x_1) f * phL x_1 x) * ∑ x_1 ∈ range 104, ip (phL x_1) f * phL x_1 x -/ ring
  --> D : ip (Q f) (Q f) = ip f f - 2 * ip (L fun i => ip (phL i) f) f + ∑ i ∈ range 104, ∑ j ∈ range 104, ip (phL i) f * Gf i j * ip (phL j) f
  have E:=e fun i=>ip (phL i) f
  --> E : (QF 104 (fun a b => dl a b - Gf a b) fun i => ip (phL i) f) = ∑ k ∈ range 104, (∑ i ∈ range 104, B k i * ip (phL i) f) ^ 2
  have G:=QF_d 104 (fun _=>1) fun i=>ip (phL i) f
  --> G : (QF 104 (fun a b => dl a b * 1) fun i => ip (phL i) f) = ∑ a ∈ range 104, 1 * ip (phL a) f ^ 2
  rw [QF_s] at E;simp only [I _ h,←sq,mul_one,one_mul,QF] at D E G
  --> D : ip (Q f) (Q f) = ip f f - 2 * ∑ x ∈ range 104, ip (phL x) f ^ 2 + …
  --> E : ∑ x ∈ range 104, ∑ x_1 ∈ range 104, ip (phL x) f * dl x x_1 * ip (phL x_1) f - ∑ x ∈ range 104, ∑ x_1 ∈ range 104, ip (phL x) f * Gf x x_1 * ip (phL x_1) f = …
  --> G : ∑ x ∈ range 104, ∑ x_1 ∈ range 104, ip (phL x) f * dl x x_1 * ip (phL x_1) f = ∑ x ∈ range 104, ip (phL x) f ^ 2
  refine (congrArg (HasSum _ ·) ?_).mp C
  --> ⊢ ip (Q f) (Q f) + ∑ i ∈ range 104, ip (L (B i)) f ^ 2 + ∑ i ∈ range 104, ip (phL i) f ^ 2 = ip f f
  simp only [I _ h];/-> ⊢ ip (Q f) (Q f) + ∑ x ∈ range 104, (∑ i ∈ range 104, B x i * ip (phL i) f) ^ 2 + ∑ i ∈ range 104, ip (phL i) f ^ 2 = ip f f -/ linarith
lemma KLp (x y:Space):0< KL ‖x-y‖:=by
  by_cases e:x=y
  --> e : x = y
  · have:=(f_gt 0 (by omega)).1.trans_le (gl_le (w:=0) (by norm_num) (by norm_num) (by norm_num))
    --> this : 0 < gs 0
    simpa [e,KL] using this
  --> e : ¬x = y
  · exact (kern x y e).1
lemma bazl {g:Sp2→ℝ} (l:L2 g) {f:ℕ→ℕ→ℝ} (h:∀i<104,∀j<104,HI (fun z:Sp2=>√(KL ‖z.1-z.2‖)*wd (phL i) (phL j) z*g z) (2*f i j)):Bz f (ip g g/2):=by
  intro y
  --> y : ℕ → ℕ → ℝ
  --> ⊢ ∑ t ∈ range 4, (2 * ∑ x ∈ range (npL t), y t x * ls f t x - QF (npL t) (RRL t) (y t)) ≤ ip g g / 2
  let W (t x) (z:Sp2):=√(KL ‖z.1-z.2‖)*wd (phL (piL t x)) (phL (pjL t x)) z
  have A:HI (fun z=>(∑ t ∈ Finset.range (4),∑ x ∈ Finset.range (npL t),y t x*W t x z)*g z) (2*∑ t ∈ Finset.range (4),∑ x ∈ Finset.range (npL t),y t x*ls f t x):=by
    simp only [sum_mul,mul_sum];refine .sum _ fun t ht=>.sum _ fun x hx=>?_
    --> t : ℕ;  ht : t ∈ range 4;  x : ℕ;  hx : x ∈ range (npL t)
    --> ⊢ HI (fun z => y t x * W t x z * g z) (2 * (y t x * ls f t x))
    obtain ⟨a,b,-⟩:=PLL.a t (mr ht) x (mr hx)
    --> a : piL t x < pjL t x;  b : pjL t x < 104
    exact ((h _ (a.trans b) _ b).mul (y t x)).cg (fun z=>by simp only [W];ring) (by unfold ls;/-> ⊢ y t x * (2 * f (piL t x) (pjL t x)) = 2 * (y t x * f (piL t x) (pjL t x)) -/ ring)
  have B:HI (fun z=>(∑ t ∈ Finset.range (4),∑ x ∈ Finset.range (npL t),y t x*W t x z)^2) (2*∑ t ∈ Finset.range (4),QF (npL t) (RRL t) (y t)):=by
    refine (HI.sum (range 4) fun t ht=>HI.sum (range 4) fun s hs=>HI.bi (f:=W t) (g:=W s) (fun i hi j hj=>(RRL_i (mr ht) (mr hs) hi hj).cg (fun z=>?_) rfl) (y t) (y s)).cg (fun z=>by rw [sq,sum_mul_sum]) ?_
    --> t : ℕ;  ht : t ∈ range 4;  s : ℕ;  hs : s ∈ range 4;  i : ℕ;  hi : i < npL t;  j : ℕ;  hj : j < npL s
    --> z : Space × Space
    --> ⊢ KL ‖z.1 - z.2‖ * (wd (phL (piL t i)) (phL (pjL t i)) z * wd (phL (piL s j)) (phL (pjL s j)) z) = W t i z * W s j z
    · simp only [W];/-> ⊢ … = √(KL ‖z.1 - z.2‖) * wd (phL (piL t i)) (phL (pjL t i)) z * (√(KL ‖z.1 - z.2‖) * wd (phL (piL s j)) (phL (pjL s j)) z) -/ rw [mul_mul_mul_comm,Real.mul_self_sqrt (KLp _ _).le]
    --> ⊢ ∑ i ∈ range 4, ∑ i_1 ∈ range 4, ∑ i_2 ∈ range (npL i), ∑ j ∈ range (npL i_1), (y i i_2 * if i = i_1 then 2 * RRL i i_2 j else 0) * y i_1 j = 2 * …
    rw [mul_sum];refine Finset.sum_congr rfl fun t ht=>?_
    --> t : ℕ;  ht : t ∈ range 4
    --> ⊢ ∑ i ∈ range 4, ∑ i_1 ∈ range (npL t), ∑ j ∈ range (npL i), (y t i_1 * if t = i then 2 * RRL t i_1 j else 0) * y i j = 2 * QF (npL t) (RRL t) (y t)
    rw [sum_eq_single_of_mem t ht fun s _ n=>by simp [n.symm]]
    --> ⊢ ∑ i ∈ range (npL t), ∑ j ∈ range (npL t), (y t i * if t = t then 2 * RRL t i j else 0) * y t j = 2 * QF (npL t) (RRL t) (y t)
    simp only [QF,mul_sum,if_true];/-> ⊢ ∑ x ∈ range (npL t), ∑ x_1 ∈ range (npL t), y t x * (2 * RRL t x x_1) * y t x_1 = ∑ x ∈ range (npL t), ∑ i ∈ range (npL t), 2 * (y t x * RRL t x i * y t i) -/ exact Finset.sum_congr rfl fun _ _=>Finset.sum_congr rfl fun _ _=>by ring
  have:=((A.mul 2).sub B).le l.sq fun z=>by nlinarith [sq_nonneg (g z-∑ t ∈ Finset.range (4),∑ x ∈ Finset.range (npL t),y t x*W t x z)]
  --> this : 2 * (2 * ∑ t ∈ range 4, ∑ x ∈ range (npL t), y t x * ls f t x) - 2 * ∑ t ∈ range 4, QF (npL t) (RRL t) (y t) ≤ ip g g
  rw [sum_sub_distrib,←mul_sum];/-> ⊢ 2 * ∑ i ∈ range 4, ∑ x ∈ range (npL i), y i x * ls f i x - ∑ x ∈ range 4, QF (npL x) (RRL x) (y x) ≤ ip g g / 2 -/ linarith
lemma tprd {ι} {s:ℕ→Finset ι} (h:Tendsto s atTop atTop):Tendsto (fun n=>range n×ˢs n) atTop atTop:=by
  refine tendsto_atTop.2 fun t=>(t.eventually_all (p:=fun i n=>i∈range n×ˢs n)).2 fun i _=>?_
  --> t : Finset (ℕ × ι);  i : ℕ × ι;  x✝ : i ∈ t  ⊢ ∀ᶠ (x : ℕ) in atTop, i ∈ range x ×ˢ s x
  filter_upwards [tendsto_atTop.1 h {i.2},eventually_gt_atTop i.1] with n a b
  --> n : ℕ;  a : {i.2} ⊆ s n;  b : i.1 < n  ⊢ i ∈ range n ×ˢ s n
  exact mem_product.2 ⟨mem_range.2 b,a (by simp)⟩
lemma low (O:OneB) {ψ} (h:St ψ):∃a,HI (eden ψ) a∧EL*ip ψ ψ≤ a:=by
  obtain ⟨a,A⟩:=h.i1 3;obtain ⟨b,B⟩:=h.i2 3
  --> a : ℝ;  A : HI (one 3 ψ 0) a;  b : ℝ;  B : HI (two 3 ψ 0 1) b
  refine ⟨_,red h.a A B,?_⟩
  --> ⊢ EL * ip ψ ψ ≤ 4 * a + 6 * b
  obtain ⟨e,P,E⟩:=par1
  --> e : ℕ → Space → ℝ;  P : Par e;  E : ∀ i < 104, e i = phL i
  have P2:=P.t P;have P3:=P.t P2;have P4:=P.t P3
  --> P2 : Par (tn e e);  P3 : Par (tn e (tn e e));  P4 : Par (tn e (tn e (tn e e)))
  let F (z):=ψ (mA z)
  have l:L2 F:=h.l.mp mAp
  have nn:ip F F=ip ψ ψ:=l.sq.eq (h.l.sq.mp mAp) fun _=>rfl
  let c (i j k l:ℕ):=ip (tn e (tn e (tn e e)) (i,j,k,l)) F
  have C (i j k m):HI (fun x:Cf=>e i (x 0)*(e j (x 1)*(e k (x 2)*e m (x 3)))*ψ x) (c i j k m):=.un mAp (((P4.l (i,j,k,m)).hi l).cg (fun z=>by simp [tn,F,mAe]) rfl)
  have as:AS c:=by
    constructor<;>intro i j k m<;>rw [←neg_one_mul]
    --> i j k m : ℕ  ⊢ c i j k m = -1 * c j i k m
    on_goal 1=>refine ((C i j k m).mp (swp 0 1)).eq ((C ..).mul _) fun x=>?_
    on_goal 2=>refine ((C i j k m).mp (swp 1 2)).eq ((C ..).mul _) fun x=>?_
    on_goal 3=>refine ((C i j k m).mp (swp 2 3)).eq ((C ..).mul _) fun x=>?_
    --> x : Cf
    --> ⊢ e i ((x ∘ ⇑(Equiv.swap 0 1)) 0) * (e j ((x ∘ ⇑(Equiv.swap 0 1)) 1) * (e k ((x ∘ ⇑(Equiv.swap 0 1)) 2) * e m ((x ∘ ⇑(Equiv.swap 0 1)) 3))) * ψ (x ∘ ⇑(Equiv.swap 0 1)) = -1 * (e j (x 0) * (e i (x 1) * (e k (x 2) * e m (x 3))) * ψ x)
    all_goals rw [h.a _ _ (by decide)];simp only [Function.comp,Equiv.swap_apply_def,Fin.reduceEq,↓reduceIte];ring
  let G (z:Sp2×Sp2):=ψ (mB z.swap)/√(KL ‖z.2.1-z.2.2‖)
  have M:MeasurePreserving fun z:Sp2×Sp2=>mB z.swap:=mBp.comp Measure.measurePreserving_swap
  have Gm:Measurable G:=(h.s.continuous.measurable.comp M.measurable).div (by fun_prop)
  have Gb:∀ᵐ z,G z^2≤ two 3 ψ 0 1 (mB z.swap):=by
    have:∀ᵐ z:Sp2,z.1≠z.2:=(Measure.ae_prod_iff_ae_ae (isOpen_ne_fun continuous_fst continuous_snd).measurableSet).2 (.of_forall fun x=>(ane x).mono fun _=>Ne.symm)
    filter_upwards [(Measure.quasiMeasurePreserving_snd (μ:=(volume:Measure Sp2))).ae this] with z n
    --> z : Sp2 × Sp2;  n : z.2.1 ≠ z.2.2
    simp only [G,two];rw [div_pow,Real.sq_sqrt (KLp _ _).le,←one_div_mul_eq_div];gcongr ?_*_
    --> ⊢ 1 / KL ‖z.2.1 - z.2.2‖ ≤ 1 / ‖mB z.swap 0 - mB z.swap 1‖ - 3 / 3 * (Uu (mB z.swap 0) + Uu (mB z.swap 1))
    have:=(kern _ _ n).2;simp [mBe] at this ⊢;/-> this : Uu z.2.1 + Uu z.2.2 + (KL ‖z.2.1 - z.2.2‖)⁻¹ ≤ ‖z.2.1 - z.2.2‖⁻¹  ⊢ (KL ‖z.2.1 - z.2.2‖)⁻¹ ≤ ‖z.2.1 - z.2.2‖⁻¹ - (Uu z.2.1 + Uu z.2.2) -/ linarith
  have Gl:L2 G:=.of Gm ((B.mp M).i.mono' (Gm.pow_const 2).aestronglyMeasurable (by simpa using Gb))
  have Gle:=Gl.sq.ae (B.mp M) Gb
  --> Gle : ip G G ≤ b
  let V (k m:ℕ):=ip (ctr (tn e e (k,m)) G) (ctr (tn e e (k,m)) G)/2
  have Vs (k m):V k m=V m k:=by
    have this (z):ctr (tn e e (k,m)) G z= -ctr (tn e e (m,k)) G z:=by
      simp only [ctr,ip];rw [←integral_neg];refine (integral_prod_swap _).symm.trans (integral_congr_ae (.of_forall fun w=>?_))
      --> w : Space × Space
      --> ⊢ (fun z_1 => tn e e (k, m) z_1.swap * G (z_1.swap, z)) w = (fun a => -(tn e e (m, k) a * G (a, z))) w
      have:mB (z,w.swap)=mB (z,w)∘Equiv.swap 2 3:=by rw [mBe,mBe];funext i;/-> i : Fin (Nat.succ 0).succ.succ.succ  ⊢ ![(z, w.swap).1.1, (z, w.swap).1.2, (z, w.swap).2.1, (z, w.swap).2.2] i = (![(z, w).1.1, (z, w).1.2, (z, w).2.1, (z, w).2.2] ∘ ⇑(Equiv.swap 2 3)) i -/ fin_cases i<;>rfl
      simp only [G,tn,Prod.swap_prod_mk,this,h.a 2 3 (by decide),Prod.fst_swap,Prod.snd_swap];/-> ⊢ e k w.2 * e m w.1 * (-ψ (mB (z, w)) / √(KL ‖z.1 - z.2‖)) = -(e m w.1 * e k w.2 * (ψ (mB (z, w)) / √(KL ‖z.1 - z.2‖))) -/ ring
    simp only [V,ip,this,neg_mul_neg]
  have Vb (k m):Bz (c · · k m) (V k m):=by
    have l':=h.l.mp M
    --> l' : L2 fun x => ψ (mB x.swap)
    have K (i j):HI (fun z:Sp2=>√(KL ‖z.1-z.2‖)*(e i z.1*e j z.2)*ctr (tn e e (k,m)) G z) (c i j k m):=by
      refine ((P2.l (i,j)).hi (P2.c l' (k,m))).cg (fun z=>?_) ?_
      --> z : Space × Space  ⊢ tn e e (i, j) z * ctr (tn e e (k, m)) (fun x => ψ (mB x.swap)) z = …
      · have:=Real.sqrt_pos.2 (KLp z.1 z.2)
        --> this : 0 < √(KL ‖z.1 - z.2‖)
        simp only [ctr,ip,G,←mul_div_assoc,integral_div];rw [eq_div_iff this.ne',tn];/-> ⊢ (e (i, j).1 z.1 * e (i, j).2 z.2 * ∫ (x : Space × Space), tn e e (k, m) x * ψ (mB (x, z).swap)) * √(KL ‖z.1 - z.2‖) = … * ∫ (a : Space × Space), tn e e (k, m) a * ψ (mB (a, z).swap) -/ ring
      --> ⊢ ip (tn e e (i, j)) (ctr (tn e e (k, m)) fun x => ψ (mB x.swap)) = c i j k m
      · rw [ctr_i (P2.l _) (P2.l _) l'];exact (((P2.l _).pr (P2.l _)).hi l').eq ((C i j k m).mp M) fun z=>by
          --> z : (Space × Space) × Space × Space
          --> ⊢ tn e e (k, m) z.1 * tn e e (i, j) z.2 * ψ (mB z.swap) = e i (mB z.swap 0) * (e j (mB z.swap 1) * (e k (mB z.swap 2) * e m (mB z.swap 3))) * ψ (mB z.swap)
          simp only [tn,mBe,Matrix.cons_val,Prod.fst_swap,Prod.snd_swap];/-> ⊢ e k z.1.1 * e m z.1.2 * (e i z.2.1 * e j z.2.2) * ψ ![z.2.1, z.2.2, z.1.1, z.1.2] = e i z.2.1 * (e j z.2.2 * (e k z.1.1 * e m z.1.2)) * ψ ![z.2.1, z.2.2, z.1.1, z.1.2] -/ ring
    exact bazl (P2.c Gl _) fun i hi j hj=>((K i j).sub (K j i)).cg (fun z=>by rw [wd,E i hi,E j hj];ring) (by rw [as.a j];/-> i : ℕ;  hi : i < 104;  j : ℕ;  hj : j < 104  ⊢ c i j k m - -c i j k m = 2 * c i j k m -/ ring)
  have Z (N) (n:104≤ N):=alg n as Vb Vs fun i hi j hj k hk m hm s q r=>by
    --> N : ℕ;  n : 104 ≤ N;  i : ℕ;  hi : i < 26;  j : ℕ;  hj : j < 26;  k : ℕ;  hk : k < 26;  m : ℕ
    --> hm : m < 26;  s : ℕ;  q : xo (xo (syL i) (syL j)) (xo (syL k) (syL m)) = s;  r : s = 0 ∨ s = 3
    --> ⊢ c i j k m = 0
    have S:ch s 3=1:=by rcases r with rfl|rfl<;>simp [ch]
    have y (i) (h:i<26):=f_syL i (by omega)
    --> y : ∀ i < 26, syL i < 4
    rw [←q,ch_xo _ _ _ (xo_lt _ _) (xo_lt _ _) (by omega),ch_xo _ _ _ (y i hi) (y j hj) (by omega),ch_xo _ _ _ (y k hk) (y m hm) (by omega)] at S
    --> S : ch (syL i) 3 * ch (syL j) 3 * (ch (syL k) 3 * ch (syL m) 3) = 1
    have u (i) (h:i<26) (x):e i (fl 3 x)=ch (syL i) 3*e i x:=by rw [E i (by omega),phL_fl (by omega) (by omega)]
    have:=((C i j k m).mp (volume_preserving_pi fun _:Fin 4=>fl_mp 3)).eq ((C i j k m).mul (-1)) fun x=>by
      --> x : Fin 4 → Space
      --> ⊢ (e i ((fun i => fl 3 (x i)) 0) * (e j ((fun i => fl 3 (x i)) 1) * (e k ((fun i => fl 3 (x i)) 2) * e m ((fun i => fl 3 (x i)) 3))) * ψ fun i => fl 3 (x i)) = -1 * (e i (x 0) * (e j (x 1) * (e k (x 2) * e m (x 3))) * ψ x)
      simp only [h.o,u i hi,u j hj,u k hk,u m hm];/-> ⊢ ch (syL i) 3 * e i (x 0) * (ch (syL j) 3 * e j (x 1) * (ch (syL k) 3 * e k (x 2) * (ch (syL m) 3 * e m (x 3)))) * -ψ x = … -/ linear_combination (-e i (x 0)*e j (x 1)*e k (x 2)*e m (x 3)*ψ x)*S
    --> this : c i j k m = -1 * c i j k m
    linarith
  --> Z : ∀ (N : ℕ), 104 ≤ N → 0 ≤ ∑ l ∈ range N, ∑ k ∈ range N, ∑ j ∈ range N, ((4 * Ob N fun x => c x j k l) - EL * ∑ i ∈ range N, c i j k l ^ 2) + 12 * ∑ l ∈ range N, ∑ k ∈ range N, V k l
  let g (i):=ctr (e i) F
  have gl (i):L2 (g i):=P.c l i
  have cg (i p):ip (tn e (tn e e) p) (g i)=c i p.1 p.2.1 p.2.2:=ctr_i (P.l _) (P3.l _) l
  have ob:=((HI.sum (range 104) fun i _=>HI.sum (range 104) fun j _=>((gl i).hi (gl j)).mul (hm i j)).add (((l.hi l).fu.sub (HI.sum (range 104) fun i _=>(gl i).sq)).mul eo)).le (A.mp mAp).fu fun y=>by
    --> y : Space × Sp2
    --> ⊢ ∑ i ∈ range 104, ∑ i_1 ∈ range 104, hm i i_1 * (g i y * g i_1 y) + eo * ((∫ (x : Space), F (x, y) * F (x, y)) - ∑ i ∈ range 104, g i y ^ 2) ≤ ∫ (x : Space), one 3 ψ 0 (mA (x, y))
    simp only [one_s (h.s.differentiable (by simp))]
    --> ⊢ … ≤ ∫ (x : Space), hden 3 0 (fun x => ψ (mA (x, y))) (fun x => ψ (mA (x, y))) x
    refine le_trans (le_of_eq ?_) (O _ (h.n y))
    --> ⊢ … = (∑ i ∈ range 104, ∑ j ∈ range 104, (ip (phL i) fun x => ψ (mA (x, y))) * hm i j * ip (phL j) fun x => ψ (mA (x, y))) + eo * ((ip (fun x => ψ (mA (x, y))) fun x => ψ (mA (x, y))) - ∑ i ∈ range 104, (ip (phL i) fun x => ψ (mA (x, y))) ^ 2)
    refine congrArg₂ _ (Finset.sum_congr rfl fun i hi=>Finset.sum_congr rfl fun j hj=>?_) (congrArg _ (congrArg₂ _ rfl (Finset.sum_congr rfl fun i hi=>?_)))
    --> i : ℕ;  hi : i ∈ range 104;  j : ℕ;  hj : j ∈ range 104
    --> ⊢ hm i j * (g i y * g j y) = (ip (phL i) fun x => ψ (mA (x, y))) * hm i j * ip (phL j) fun x => ψ (mA (x, y))
    · simp only [g,ctr,F,E i (mr hi),E j (mr hj)];/-> ⊢ hm i j * ((ip (phL i) fun x => ψ (mA (x, y))) * ip (phL j) fun x => ψ (mA (x, y))) = … -/ ring
    --> i : ℕ;  hi : i ∈ range 104  ⊢ g i y ^ 2 = (ip (phL i) fun x => ψ (mA (x, y))) ^ 2
    · simp only [g,ctr,F,E i (mr hi)]
  --> ob : ∑ i ∈ range 104, ∑ i_1 ∈ range 104, hm i i_1 * ip (g i) (g i_1) + eo * (ip F F - ∑ i ∈ range 104, ip (g i) (g i)) ≤ a
  have t2:=tprd tendsto_finset_range;have t3:=tprd t2
  --> t2 : Tendsto (fun n => range n ×ˢ range n) atTop atTop
  --> t3 : Tendsto (fun n => range n ×ˢ range n ×ˢ range n) atTop atTop
  have T1:=Tendsto.comp ((hasSum_sum (s:=range 104) fun i _=>hasSum_sum (s:=range 104) fun j _=>(P3.p (gl i) (gl j)).mul_left (hm i j)).sub ((hasSum_sum (s:=range 104) fun i _=>P3.s (gl i)).mul_left eo)) t3
  --> T1 : Tendsto ((fun s => ∑ b ∈ s, (fun b => ∑ i ∈ range 104, ∑ i_1 ∈ range 104, hm i i_1 * (ip (tn e (tn e e) b) (g i) * ip (tn e (tn e e) b) (g i_1)) - eo * ∑ i ∈ range 104, ip (tn e (tn e e) b) (g i) ^ 2) b) ∘ fun n => range n ×ˢ range n ×ˢ range n) atTop (𝓝 (∑ i ∈ range 104, ∑ i_1 ∈ range 104, hm i i_1 * ip (g i) (g i_1) - eo * ∑ i ∈ range 104, ip (g i) (g i)))
  have T2:=Tendsto.comp (P4.s l) (tprd t3)
  --> T2 : Tendsto ((fun s => ∑ b ∈ s, (fun i => ip (tn e (tn e (tn e e)) i) F ^ 2) b) ∘ fun n => range n ×ˢ range n ×ˢ range n ×ˢ range n) atTop (𝓝 (ip F F))
  have T3:=Tendsto.comp ((P2.cs Gl).div_const 2) t2
  --> T3 : Tendsto ((fun s => ∑ b ∈ s, (fun i => ip (ctr (tn e e i) G) (ctr (tn e e i) G) / 2) b) ∘ fun n => range n ×ˢ range n) atTop (𝓝 (ip G G / 2))
  have:=ge_of_tendsto (b:=0) (((T1.const_mul 4).add (T2.const_mul (4*eo-EL))).add (T3.const_mul 12)) (eventually_atTop.2 ⟨104,fun N n=>(Z N n).trans_eq (by
    --> N : ℕ;  n : 104 ≤ N  ⊢ (long)
    simp only [Function.comp,cg]
    refine congrArg₂ _ ?_ (by rw [sum_product_right])
    --> ⊢ ∑ l ∈ range N, ∑ k ∈ range N, ∑ j ∈ range N, ((4 * Ob N fun x => c x j k l) - EL * ∑ i ∈ range N, c i j k l ^ 2) = 4 * ∑ x ∈ range N ×ˢ range N ×ˢ range N, (∑ x_1 ∈ range 104, ∑ x_2 ∈ range 104, hm x_1 x_2 * (c x_1 x.1 x.2.1 x.2.2 * c x_2 x.1 x.2.1 x.2.2) - eo * ∑ x_1 ∈ range 104, c x_1 x.1 x.2.1 x.2.2 ^ 2) + (4 * eo - EL) * ∑ x ∈ range N ×ˢ range N ×ˢ range N ×ˢ range N, ip (tn e (tn e (tn e e)) x) F ^ 2
    rw [sum_product_right (range N) (range N×ˢrange N×ˢrange N),mul_sum,mul_sum,←sum_add_distrib,sum_product_right,sum_product_right]
    --> ⊢ … = ∑ y ∈ range N, ∑ x ∈ range N, ∑ x_1 ∈ range N, (4 * (∑ x_2 ∈ range 104, ∑ x_3 ∈ range 104, hm x_2 x_3 * (c x_2 (x_1, x, y).1 (x_1, x, y).2.1 (x_1, x, y).2.2 * c x_3 (x_1, x, y).1 (x_1, x, y).2.1 (x_1, x, y).2.2) - eo * ∑ x_2 ∈ range 104, c x_2 (x_1, x, y).1 (x_1, x, y).2.1 (x_1, x, y).2.2 ^ 2) + (4 * eo - EL) * ∑ x_2 ∈ range N, ip (tn e (tn e (tn e e)) (x_2, x_1, x, y)) F ^ 2)
    refine Finset.sum_congr rfl fun m _=>Finset.sum_congr rfl fun k _=>Finset.sum_congr rfl fun j _=>?_
    --> m : ℕ;  x✝² : m ∈ range N;  k : ℕ;  x✝¹ : k ∈ range N;  j : ℕ;  x✝ : j ∈ range N
    --> ⊢ (4 * Ob N fun x => c x j k m) - EL * ∑ i ∈ range N, c i j k m ^ 2 = 4 * (∑ x ∈ range 104, ∑ x_1 ∈ range 104, hm x x_1 * (c x (j, k, m).1 (j, k, m).2.1 (j, k, m).2.2 * c x_1 (j, k, m).1 (j, k, m).2.1 (j, k, m).2.2) - eo * ∑ x ∈ range 104, c x (j, k, m).1 (j, k, m).2.1 (j, k, m).2.2 ^ 2) + (4 * eo - EL) * ∑ x ∈ range N, ip (tn e (tn e (tn e e)) (x, j, k, m)) F ^ 2
    change _=_+_*∑ i ∈ Finset.range (N),c i j k m^2
    --> ⊢ … = … + (4 * eo - EL) * ∑ i ∈ range N, c i j k m ^ 2
    simp only [Ob,QF,spl n,←mul_sum,mul_comm _ (hm _ _),mul_assoc];/-> ⊢ 4 * (∑ x ∈ range 104, ∑ x_1 ∈ range 104, hm x x_1 * (c x j k m * c x_1 j k m) + eo * ∑ i ∈ Ico 104 N, c i j k m ^ 2) - EL * (∑ i ∈ range 104, c i j k m ^ 2 + ∑ i ∈ Ico 104 N, c i j k m ^ 2) = 4 * (∑ x ∈ range 104, ∑ x_1 ∈ range 104, hm x x_1 * (c x j k m * c x_1 j k m) - eo * ∑ i ∈ range 104, c i j k m ^ 2) + (4 * eo - EL) * (∑ i ∈ range 104, c i j k m ^ 2 + ∑ i ∈ Ico 104 N, c i j k m ^ 2) -/ ring)⟩)
  --> this : 0 ≤ 4 * (∑ i ∈ range 104, ∑ i_1 ∈ range 104, hm i i_1 * ip (g i) (g i_1) - eo * ∑ i ∈ range 104, ip (g i) (g i)) + (4 * eo - EL) * ip F F + 12 * (ip G G / 2)
  rw [←nn];/-> ⊢ EL * ip F F ≤ 4 * a + 6 * b -/ linarith

end
noncomputable section open MeasureTheory Numerics Finset Filter Topology --Co Ma EU
def CI (F:ℝ→Cf→ℝ):Prop:=∃a:ℝ→ℝ,Continuous a∧∀s,HI (F s) (a s)
lemma CI.b {w g:Cf→ℝ} (c:Continuous w) (k:HasCompactSupport w) (h:Integrable g):CI fun s x=>w (s•x)*g x:=by
  obtain ⟨C,b⟩:=c.bounded_above_of_compact_support k
  --> C : ℝ;  b : ∀ (x : Cf), ‖w x‖ ≤ C
  have I (s:ℝ):Integrable fun x=>w (s•x)*g x:=h.bdd_mul (Continuous.aestronglyMeasurable (by fun_prop)) (.of_forall fun x=>b _)
  exact ⟨_,continuous_of_dominated (fun s=>(I s).1) (fun s=>.of_forall fun x=>by rw [norm_mul];gcongr;exact b _) (h.norm.const_mul C) (.of_forall fun x=>by fun_prop),fun s=>.of (I s)⟩
lemma cutf {ψ:Cf→ℝ} (S:ContDiff ℝ (⊤:ℕ∞) ψ) (an:An ψ) (o:∀x:Cf,ψ (fun i=>fl 3 (x i))= -ψ x) {a b n E} (A:HI (one 0 ψ 0) a) (B:HI (two 0 ψ 0 1) b) (N:HI (fun x=>ψ x^2) n) (D:∀d,L2 (Dk 0 d ψ)) (p:0< n) (e:4*a+6*b< E*n):∃φ a n,St φ∧HI (eden φ) a∧HI (fun x=>φ x^2) n∧0< n∧a< E*n:=by
  let w (x:Cf):=Real.smoothTransition (1-∑ i,‖x i‖^2)
  have ws:ContDiff ℝ (⊤:ℕ∞) w:=Real.smoothTransition.contDiff.comp (contDiff_const.sub (.sum fun i _=>(contDiff_apply ℝ Space i).norm_sq ℝ))
  have wk:HasCompactSupport w:=.intro (isCompact_closedBall 0 1) fun x h=>Real.smoothTransition.zero_of_nonpos (by
    --> x : Cf;  h : x ∉ Metric.closedBall 0 1  ⊢ 1 - ∑ i, ‖x i‖ ^ 2 ≤ 0
    rw [mem_closedBall_zero_iff,pi_norm_le_iff_of_nonneg zero_le_one] at h;push Not at h;obtain ⟨i,h⟩:=h
    --> i : Fin 4;  h : 1 < ‖x i‖
    have:=single_le_sum (f:=fun i=>‖x i‖^2) (fun _ _=>sq_nonneg _) (mem_univ i);/-> this : ‖x i‖ ^ 2 ≤ ∑ x_1, ‖x x_1‖ ^ 2 -/ nlinarith)
  have w0:w 0=1:=by simp [w]
  have wc:=ws.continuous
  --> wc : Continuous w
  let φ (s:ℝ) (x):=w (s•x)*ψ x
  have dφ (s d x):Dk 0 d (φ s) x=w (s•x)*Dk 0 d ψ x+ψ x*(s*Dk 0 d w (s•x)):=by
    have:HasFDerivAt (φ s) _ x:=((ws.differentiable (by simp) (s•x)).hasFDerivAt.comp x ((hasFDerivAt_id x).const_smul s)).mul (S.differentiable (by simp) x).hasFDerivAt
    --> this : HasFDerivAt (φ s) ((w ∘ HSMul.hSMul s) x • fderiv ℝ ψ x + ψ x • fderiv ℝ w (s • x) ∘SL (s • ContinuousLinearMap.id ℝ Cf)) x
    simp [Dk,this.fderiv]
  have l:L2 ψ:=.of S.continuous.measurable N.i
  have W {g:Cf→ℝ} (h:Integrable g):=CI.b (wc.mul wc) wk.mul_right h
  --> W : ∀ {g : Cf → ℝ}, Integrable g volume → CI fun s x => (w * w) (s • x) * g x
  obtain ⟨a1,c1,h1⟩:=W A.i;obtain ⟨b',c2,h2⟩:=W B.i;obtain ⟨n',c3,h3⟩:=W N.i
  --> a1 : ℝ → ℝ;  c1 : Continuous a1
  --> h1 : ∀ (s : ℝ), HI ((fun s x => (w * w) (s • x) * one 0 ψ 0 x) s) (a1 s);  b' : ℝ → ℝ
  --> c2 : Continuous b';  h2 : ∀ (s : ℝ), HI ((fun s x => (w * w) (s • x) * two 0 ψ 0 1 x) s) (b' s)
  --> n' : ℝ → ℝ;  c3 : Continuous n'
  --> h3 : ∀ (s : ℝ), HI ((fun s x => (w * w) (s • x) * (fun x => ψ x ^ 2) x) s) (n' s)
  choose a4 c4 h4 using fun d=>CI.b (wc.mul (Dk_c ws 0 d)) wk.mul_right (l.hi (D d)).i
  --> a4 : Fin 3 → ℝ → ℝ;  c4 : ∀ (d : Fin 3), Continuous (a4 d)
  --> h4 : ∀ (d : Fin 3) (s : ℝ), HI ((fun s x => (w * Dk 0 d w) (s • x) * (ψ x * Dk 0 d ψ x)) s) (a4 d s)
  choose a5 c5 h5 using fun d=>CI.b ((Dk_c ws 0 d).mul (Dk_c ws 0 d)) (wk.fderiv_apply ℝ _).mul_right N.i
  --> a5 : Fin 3 → ℝ → ℝ;  c5 : ∀ (d : Fin 3), Continuous (a5 d)
  --> h5 : ∀ (d : Fin 3) (s : ℝ), HI ((fun s x => (Dk 0 d w * Dk 0 d w) (s • x) * ψ x ^ 2) s) (a5 d s)
  have A' (s):HI (one 0 (φ s) 0) (a1 s+∑ d,(s*a4 d s+s^2/2*a5 d s)):=((h1 s).add (HI.sum univ fun d _=>((h4 d s).mul s).add ((h5 d s).mul (s^2/2)))).cg (fun x=>by simp only [one,dφ,Fin.sum_univ_three,Pi.mul_apply];simp only [φ];ring) rfl
  have e1:=(h1 0).eq A (by simp [w0]);have e2:=(h2 0).eq B (by simp [w0]);have e3:=(h3 0).eq N (by simp [w0])
  --> e1 : a1 0 = a;  e2 : b' 0 = b;  e3 : n' 0 = n
  have v1:∀ᶠ s in 𝓝 0,0< n' s:=continuousAt_const.eventually_lt c3.continuousAt (by rwa [e3])
  have v2:∀ᶠ s in 𝓝 (0:ℝ),4*(a1 s+∑ d,(s*a4 d s+s^2/2*a5 d s))+6*b' s< E*n' s:=ContinuousAt.eventually_lt (Continuous.continuousAt (by fun_prop)) (by fun_prop) (by simpa [e1,e2,e3])
  obtain ⟨s,⟨u,v⟩,z⟩:=(((v1.and v2).filter_mono (nhdsWithin_le_nhds (s:={0}ᶜ))).and self_mem_nhdsWithin).exists
  --> s : ℝ;  z : s ∉ {0};  u : 0 < n' s
  --> v : 4 * (a1 s + ∑ d, (s * a4 d s + s ^ 2 / 2 * a5 d s)) + 6 * b' s < E * n' s
  refine ⟨φ s,_,_,?S,red (St.a ?S) (A' s) ((h2 s).cg (fun x=>by simp only [two,φ,Pi.mul_apply];ring) rfl),(h3 s).cg (fun x=>by simp only [φ,Pi.mul_apply];ring) rfl,u,v⟩
  --> ⊢ St (φ s)
  refine ⟨(ws.comp (contDiff_const_smul s)).mul S,(wk.comp_smul z).mul_right,fun i j n x=>?_,fun x=>?_⟩
  --> N : HI (fun x => ψ x ^ 2) n✝;  p : 0 < n✝;  e : 4 * a + 6 * b < E * n✝;  e3 : n' 0 = n✝;  i j : Fin 4
  --> n : i ≠ j;  x : Cf  ⊢ φ s (x ∘ ⇑(Equiv.swap i j)) = -φ s x
  · simp only [φ,an i j n,w,Pi.smul_apply,Function.comp_apply,mul_neg];/-> ⊢ -((1 - ∑ x_1, ‖s • x ((Equiv.swap i j) x_1)‖ ^ 2).smoothTransition * ψ x) = -((1 - ∑ x_1, ‖s • x x_1‖ ^ 2).smoothTransition * ψ x) -/ rw [Equiv.sum_comp (Equiv.swap i j) fun i=>‖s•x i‖^2]
  --> x : Cf  ⊢ (φ s fun i => fl 3 (x i)) = -φ s x
  · have this (y):‖fl 3 y‖=‖y‖:=(flI 3).norm_map y
    simp [φ,o,w,norm_smul,this]
def WU (t x:ℕ):=wd (phU (piU t x)) (phU (pjU t x))
def RU (t x:ℕ) (w:Sp2):ℝ:=∑ z ∈ Finset.range (npU (xo t 1)),uF t x z*WU (xo t 1) z w
def SU:=(range 4).sigma fun t=>range (npU t)
def Psi (x:Cf):ℝ:=∑ p∈SU,RU p.1 p.2 (x 2,x 3)*WU p.1 p.2 (x 0,x 1)
lemma ucA:AS uc:=by
  have s (i j):sn i j= -sn j i:=by unfold sn;/-> ⊢ (if i < j then 1 else if j < i then -1 else 0) = -if j < i then 1 else if i < j then -1 else 0 -/ split_ifs<;>first|omega|simp
  have r (i j k l):rk i j k l=rk i k j l:=by unfold rk;congr 1;/-> ⊢ (((if j < i then 1 else 0) + if k < i then 1 else 0) + if l < i then 1 else 0) = ((if k < i then 1 else 0) + if j < i then 1 else 0) + if l < i then 1 else 0 -/ ring
  have q (i j k l):rk i j k l=rk i j l k:=by unfold rk;congr 1;/-> ⊢ (((if j < i then 1 else 0) + if k < i then 1 else 0) + if l < i then 1 else 0) = ((if j < i then 1 else 0) + if l < i then 1 else 0) + if k < i then 1 else 0 -/ ring
  have x (a b c d):xo (xo a b) (xo c d)=xo (xo a c) (xo b d):=by
    have this (a b c d):xo (xo a b) (xo c d)=(a+b+c+d)%2+2*((a/2+b/2+c/2+d/2)%2):=by rw [xo,Nat.add_mod,xo_m,xo_m,xo_h,xo_h];/-> ⊢ ((a + b) % 2 + (c + d) % 2) % 2 + 2 * (((a / 2 + b / 2) % 2 + (c / 2 + d / 2) % 2) % 2) = … -/ simp [add_assoc]
    rw [this,this,add_right_comm a,add_right_comm (a/2)]
  constructor<;>intro i j k l<;>unfold uc
  --> i j k l : ℕ
  --> ⊢ (sn i j * sn i k * sn i l * sn j k * sn j l * sn k l * if xo (xo (syU i) (syU j)) (xo (syU k) (syU l)) = 1 then ci (rk i j k l + rk j i k l + rk k i j l + rk l i j k) else 0) = -(sn j i * sn j k * sn j l * sn i k * sn i l * sn k l * if xo (xo (syU j) (syU i)) (xo (syU k) (syU l)) = 1 then ci (rk j i k l + rk i j k l + rk k j i l + rk l j i k) else 0)
  · rw [s j i,r k j,r l j,xo_comm (syU j),add_comm (rk j i k l)];/-> ⊢ … = -(-sn i j * sn j k * sn j l * sn i k * sn i l * sn k l * if xo (xo (syU i) (syU j)) (xo (syU k) (syU l)) = 1 then ci (rk i j k l + rk j i k l + rk k i j l + rk l i j k) else 0) -/ ring
  --> i j k l : ℕ
  --> ⊢ (sn i j * sn i k * sn i l * sn j k * sn j l * sn k l * if xo (xo (syU i) (syU j)) (xo (syU k) (syU l)) = 1 then ci (rk i j k l + rk j i k l + rk k i j l + rk l i j k) else 0) = -(sn i k * sn i j * sn i l * sn k j * sn k l * sn j l * if xo (xo (syU i) (syU k)) (xo (syU j) (syU l)) = 1 then ci (rk i k j l + rk k i j l + rk j i k l + rk l i k j) else 0)
  · rw [s k j,r i k,q l i k,x _ (syU k),add_right_comm _ (rk k i j l) (rk j i k l)];/-> ⊢ … = -(sn i k * sn i j * sn i l * -sn j k * sn k l * sn j l * if xo (xo (syU i) (syU j)) (xo (syU k) (syU l)) = 1 then ci (rk i j k l + rk j i k l + rk k i j l + rk l i j k) else 0) -/ ring
  --> i j k l : ℕ
  --> ⊢ (sn i j * sn i k * sn i l * sn j k * sn j l * sn k l * if xo (xo (syU i) (syU j)) (xo (syU k) (syU l)) = 1 then ci (rk i j k l + rk j i k l + rk k i j l + rk l i j k) else 0) = -(sn i j * sn i l * sn i k * sn j l * sn j k * sn l k * if xo (xo (syU i) (syU j)) (xo (syU l) (syU k)) = 1 then ci (rk i j l k + rk j i l k + rk l i j k + rk k i j l) else 0)
  · rw [s l k,q i j l,q j i l,xo_comm (syU l),add_right_comm _ (rk l i j k)];/-> ⊢ … = -(… * -sn k l * if xo (xo (syU i) (syU j)) (xo (syU k) (syU l)) = 1 then ci (rk i j k l + rk j i k l + rk k i j l + rk l i j k) else 0) -/ ring
variable [FF]
lemma wsum (F:ℕ→ℕ→ℝ) (h:∀i j,F i j= -F j i) (a b):∑ i ∈ Finset.range (68),∑ j ∈ Finset.range (68),F i j*(phU i a*phU j b)=∑ t ∈ Finset.range (4),∑ x ∈ Finset.range (npU t),F (piU t x) (pjU t x)*WU t x (a,b):=by
  have A:=PLU.sy (fun i j=>F i j*wd (phU i) (phU j) (a,b)) (fun i _ j _=>by rw [h i j,wd,wd];ring) (by simp [wd])
  --> A : ∑ i ∈ range 68, ∑ j ∈ range 68, F i j * wd (phU i) (phU j) (a, b) = 2 * ∑ t ∈ range 4, ∑ x ∈ range (npU t), F (piU t x) (pjU t x) * wd (phU (piU t x)) (phU (pjU t x)) (a, b)
  refine mul_left_cancel₀ two_ne_zero (Eq.trans ?_ A)
  --> ⊢ 2 * … = ∑ i ∈ range 68, ∑ j ∈ range 68, F i j * wd (phU i) (phU j) (a, b)
  simp only [wd,mul_sub,sum_sub_distrib];rw [two_mul,sub_eq_add_neg,add_right_inj,sum_comm];simp only [←sum_neg_distrib]
  --> ⊢ ∑ y ∈ range 68, ∑ x ∈ range 68, F x y * (phU x a * phU y b) = ∑ x ∈ range 68, ∑ x_1 ∈ range 68, -(F x x_1 * (phU x_1 a * phU x b))
  exact Finset.sum_congr rfl fun i _=>Finset.sum_congr rfl fun j _=>by rw [h i j];/-> i : ℕ;  x✝¹ : i ∈ range 68;  j : ℕ;  x✝ : j ∈ range 68  ⊢ F j i * (phU j a * phU i b) = -(-F j i * (phU j a * phU i b)) -/ ring
lemma Psi_e (x):Psi x=∑ i ∈ Finset.range (68),∑ j ∈ Finset.range (68),∑ k ∈ Finset.range (68),∑ l ∈ Finset.range (68),uc i j k l*(phU k (x 2)*phU l (x 3))*(phU i (x 0)*phU j (x 1)):=by
  simp only [←sum_mul]
  --> ⊢ Psi x = ∑ x_1 ∈ range 68, ∑ x_2 ∈ range 68, (∑ i ∈ range 68, ∑ i_1 ∈ range 68, uc x_1 x_2 i i_1 * (phU i (x 2) * phU i_1 (x 3))) * (phU x_1 (x 0) * phU x_2 (x 1))
  rw [wsum _ fun i j=>by simp only [ucA.a i j,neg_mul,sum_neg_distrib],Psi,SU,sum_sigma]
  --> ⊢ ∑ a ∈ range 4, ∑ s ∈ range (npU a), RU ⟨a, s⟩.fst ⟨a, s⟩.snd (x 2, x 3) * WU ⟨a, s⟩.fst ⟨a, s⟩.snd (x 0, x 1) = ∑ t ∈ range 4, ∑ x_1 ∈ range (npU t), (∑ i ∈ range 68, ∑ i_1 ∈ range 68, uc (piU t x_1) (pjU t x_1) i i_1 * (phU i (x 2) * phU i_1 (x 3))) * WU t x_1 (x 0, x 1)
  refine Finset.sum_congr rfl fun t ht=>Finset.sum_congr rfl fun y hy=>congrArg (·*_) ?_
  --> t : ℕ;  ht : t ∈ range 4;  y : ℕ;  hy : y ∈ range (npU t)
  --> ⊢ RU ⟨t, y⟩.fst ⟨t, y⟩.snd (x 2, x 3) = ∑ i ∈ range 68, ∑ i_1 ∈ range 68, uc (piU t y) (pjU t y) i i_1 * (phU i (x 2) * phU i_1 (x 3))
  rw [wsum _ (ucA.d _ _),sum_eq_single_of_mem (xo t 1) (mem_range.2 (xo_lt _ _))];/-> ⊢ RU ⟨t, y⟩.fst ⟨t, y⟩.snd (x 2, x 3) = ∑ x_1 ∈ range (npU (xo t 1)), uc (piU t y) (pjU t y) (piU (xo t 1) x_1) (pjU (xo t 1) x_1) * WU (xo t 1) x_1 (x 2, x 3) -/ rfl
  --> ⊢ ∀ b ∈ range 4, b ≠ xo t 1 → ∑ x_1 ∈ range (npU b), uc (piU t y) (pjU t y) (piU b x_1) (pjU b x_1) * WU b x_1 (x 2, x 3) = 0
  refine fun s hs n=>sum_eq_zero fun z hz=>?_
  --> s : ℕ;  hs : s ∈ range 4;  n : s ≠ xo t 1;  z : ℕ;  hz : z ∈ range (npU s)
  --> ⊢ uc (piU t y) (pjU t y) (piU s z) (pjU s z) * WU s z (x 2, x 3) = 0
  rw [uc,(PLU.a t (mr ht) y (mr hy)).2.2.1,(PLU.a s (mr hs) z (mr hz)).2.2.1,if_neg];/-> ⊢ sn (piU t y) (pjU t y) * sn (piU t y) (piU s z) * sn (piU t y) (pjU s z) * sn (pjU t y) (piU s z) * sn (pjU t y) (pjU s z) * sn (piU s z) (pjU s z) * 0 * WU s z (x 2, x 3) = 0 -/ simp
  --> ⊢ ¬xo t s = 1
  intro e;apply n;/-> e : xo t s = 1  ⊢ s = xo t 1 -/ rw [←e,xo_comm t,xo_d (mr hs)]
lemma Psi_a:An Psi:=by
  have a (a b c d):Psi ![a,b,c,d]= -Psi ![b,a,c,d]:=by
    simp only [Psi_e,Matrix.cons_val,←sum_neg_distrib];rw [sum_comm];/-> ⊢ ∑ y ∈ range 68, ∑ x ∈ range 68, ∑ k ∈ range 68, ∑ l ∈ range 68, uc x y k l * (phU k c * phU l d) * (phU x a * phU y b) = ∑ x ∈ range 68, ∑ x_1 ∈ range 68, ∑ x_2 ∈ range 68, ∑ x_3 ∈ range 68, -(uc x x_1 x_2 x_3 * (phU x_2 c * phU x_3 d) * (phU x b * phU x_1 a)) -/ exact Finset.sum_congr rfl fun i _=>Finset.sum_congr rfl fun j _=>Finset.sum_congr rfl fun k _=>Finset.sum_congr rfl fun l _=>by rw [ucA.a];/-> i : ℕ;  x✝³ : i ∈ range 68;  j : ℕ;  x✝² : j ∈ range 68;  k : ℕ;  x✝¹ : k ∈ range 68;  l : ℕ;  x✝ : l ∈ range 68  ⊢ -uc i j k l * (phU k c * phU l d) * (phU j a * phU i b) = -(uc i j k l * (phU k c * phU l d) * (phU i b * phU j a)) -/ ring
  have b (a b c d):Psi ![a,b,c,d]= -Psi ![a,c,b,d]:=by
    simp only [Psi_e,Matrix.cons_val,←sum_neg_distrib];refine Finset.sum_congr rfl fun i _=>?_;rw [sum_comm];/-> i : ℕ;  x✝ : i ∈ range 68  ⊢ ∑ y ∈ range 68, ∑ x ∈ range 68, ∑ l ∈ range 68, uc i x y l * (phU y c * phU l d) * (phU i a * phU x b) = ∑ x ∈ range 68, ∑ x_1 ∈ range 68, ∑ x_2 ∈ range 68, -(uc i x x_1 x_2 * (phU x_1 b * phU x_2 d) * (phU i a * phU x c)) -/ exact Finset.sum_congr rfl fun j _=>Finset.sum_congr rfl fun k _=>Finset.sum_congr rfl fun l _=>by rw [ucA.b];/-> j : ℕ;  x✝² : j ∈ range 68;  k : ℕ;  x✝¹ : k ∈ range 68;  l : ℕ;  x✝ : l ∈ range 68  ⊢ -uc i j k l * (phU j c * phU l d) * (phU i a * phU k b) = -(uc i j k l * (phU k b * phU l d) * (phU i a * phU j c)) -/ ring
  have c (a b c d):Psi ![a,b,c,d]= -Psi ![a,b,d,c]:=by
    simp only [Psi_e,Matrix.cons_val,←sum_neg_distrib];refine Finset.sum_congr rfl fun i _=>Finset.sum_congr rfl fun j _=>?_;rw [sum_comm];/-> i : ℕ;  x✝¹ : i ∈ range 68;  j : ℕ;  x✝ : j ∈ range 68  ⊢ ∑ y ∈ range 68, ∑ x ∈ range 68, uc i j x y * (phU x c * phU y d) * (phU i a * phU j b) = ∑ x ∈ range 68, ∑ x_1 ∈ range 68, -(uc i j x x_1 * (phU x d * phU x_1 c) * (phU i a * phU j b)) -/ exact Finset.sum_congr rfl fun k _=>Finset.sum_congr rfl fun l _=>by rw [ucA.d];/-> k : ℕ;  x✝¹ : k ∈ range 68;  l : ℕ;  x✝ : l ∈ range 68  ⊢ -uc i j k l * (phU l c * phU k d) * (phU i a * phU j b) = -(uc i j k l * (phU k d * phU l c) * (phU i a * phU j b)) -/ ring
  have e (x:Cf):Psi x=Psi ![x 0,x 1,x 2,x 3]:=by simp only [Psi,Matrix.cons_val]
  intro i j n x
  --> i j : Fin 4;  n : i ≠ j;  x : Cf  ⊢ Psi (x ∘ ⇑(Equiv.swap i j)) = -Psi x
  rw [e x,e (x∘_)]
  --> ⊢ Psi ![(x ∘ ⇑(Equiv.swap i j)) 0, (x ∘ ⇑(Equiv.swap i j)) 1, (x ∘ ⇑(Equiv.swap i j)) 2, (x ∘ ⇑(Equiv.swap i j)) 3] = -Psi ![x 0, x 1, x 2, x 3]
  fin_cases i<;>fin_cases j<;>simp [Equiv.swap_apply_def] at n ⊢<;>generalize x 0=p,x 1=q,x 2=r,x 3=s<;>linarith [a p q r s,b p q r s,c p q r s,b q p r s,a q r p s,c p r q s,b p r s q,a p s r q,b s p r q,c s r p q,b s r q p]
lemma WU_fl {t x g} (ht:t<4) (hx:x< npU t) (hg:g<4) (a b):WU t x (fl g a,fl g b)=ch t g*WU t x (a,b):=by
  obtain ⟨p,q,r,-⟩:=PLU.a t ht x hx
  --> p : piU t x < pjU t x;  q : pjU t x < 68;  r : xo (syU (piU t x)) (syU (pjU t x)) = t
  have u:=f_syU _ (p.trans q);have v:=f_syU _ q
  --> u : syU (piU t x) < 4;  v : syU (pjU t x) < 4
  have:=ch_xo _ _ g u v hg;rw [r] at this
  --> this : ch t g = ch (syU (piU t x)) g * ch (syU (pjU t x)) g
  simp only [WU,wd,phU,orb_fl _ _ _ _ _ u hg,orb_fl _ _ _ _ _ v hg,this];/-> ⊢ ch (syU (piU t x)) g * orb 362 42 syU CU (piU t x) a * (ch (syU (pjU t x)) g * orb 362 42 syU CU (pjU t x) b) - ch (syU (pjU t x)) g * orb 362 42 syU CU (pjU t x) a * (ch (syU (piU t x)) g * orb 362 42 syU CU (piU t x) b) = ch (syU (piU t x)) g * ch (syU (pjU t x)) g * (orb 362 42 syU CU (piU t x) a * orb 362 42 syU CU (pjU t x) b - orb 362 42 syU CU (pjU t x) a * orb 362 42 syU CU (piU t x) b) -/ ring
lemma mSU {p} (h:p∈SU):p.1<4∧p.2< npU p.1:=by simpa [SU] using h
lemma Psi_o (x:Cf):Psi (fun i=>fl 3 (x i))= -Psi x:=by
  simp only [Psi,RU,sum_mul,←sum_neg_distrib];refine Finset.sum_congr rfl fun p hp=>Finset.sum_congr rfl fun z hz=>?_
  --> p : (_ : ℕ) × ℕ;  hp : p ∈ SU;  z : ℕ;  hz : z ∈ range (npU (xo p.fst 1))
  --> ⊢ uF p.fst p.snd z * WU (xo p.fst 1) z (fl 3 (x 2), fl 3 (x 3)) * WU p.fst p.snd (fl 3 (x 0), fl 3 (x 1)) = -(uF p.fst p.snd z * WU (xo p.fst 1) z (x 2, x 3) * WU p.fst p.snd (x 0, x 1))
  obtain ⟨a,b⟩:=mSU hp
  --> a : p.fst < 4;  b : p.snd < npU p.fst
  have:∀t<4,ch t 3*ch (xo t 1) 3= -1:=by intro t h;/-> t : ℕ;  h : t < 4 -/ interval_cases t<;>simp [ch,xo]
  rw [WU_fl a b (by omega),WU_fl (xo_lt _ _) (mr hz) (by omega),←neg_one_mul,←this _ a];/-> ⊢ uF p.fst p.snd z * (ch (xo p.fst 1) 3 * WU (xo p.fst 1) z (x 2, x 3)) * (ch p.fst 3 * WU p.fst p.snd (x 0, x 1)) = ch p.fst 3 * ch (xo p.fst 1) 3 * … -/ ring
lemma orb_b (B:(Space→ℝ)→(Space→ℝ)→ℝ) (c:∀f g,B f g=B g f) (s:∀n (f:ℕ→Space→ℝ) (a:ℕ→ℝ) g,(∀i∈range n,Nice (f i))→Nice g→B (fun x=>∑ i ∈ Finset.range (n),a i*f i x) g=∑ i ∈ Finset.range (n),a i*B (f i) g) (k) (e:∀a<42,∀b<42,∀g h,B (pr (362+a) g) (pr (362+b) h)=uP k a g b h) (i j):B (phU i) (phU j)=uO k i j:=by
  have n {a} (h:a∈range 42) (g):Nice (pr (362+a) g):=pr_n (by have:=mr h;omega) g
  have A (i f) (h:Nice f):B (phU i) f=∑ a ∈ Finset.range (42),CU i a*∑ g ∈ Finset.range (4),ch (syU i) g*B (pr (362+a) g) f:=
    (s 42 _ _ f (fun a ha=>.sum _ fun g _=>(n ha g).mul _) h).trans (Finset.sum_congr rfl fun a ha=>congrArg _ (s 4 _ _ f (fun g _=>n ha g) h))
  rw [A _ _ (phU_n j),uO];refine Finset.sum_congr rfl fun a ha=>congrArg _ (Finset.sum_congr rfl fun g _=>congrArg _ ?_)
  --> a : ℕ;  ha : a ∈ range 42;  g : ℕ;  x✝ : g ∈ range 4
  --> ⊢ B (pr (362 + a) g) (phU j) = ∑ b ∈ range 42, CU j b * ∑ h ∈ range 4, ch (syU j) h * uP k a g b h
  rw [c,A _ _ (n ha g)];/-> ⊢ ∑ a_1 ∈ range 42, CU j a_1 * ∑ g_1 ∈ range 4, ch (syU j) g_1 * B (pr (362 + a_1) g_1) (pr (362 + a) g) = … -/ exact Finset.sum_congr rfl fun b hb=>congrArg _ (Finset.sum_congr rfl fun h _=>by rw [c,e a (mr ha) b (mr hb)])
lemma uO0 (i j):HI (fun x=>phU i x*phU j x) (uO 0 i j):=by
  rw [←orb_b ip ip_comm (fun n f a g h k=>ip_sum _ (fun i m=>(h i m).l) k.l a) 0 fun a _ b _ g h=>(pr_T (by omega) (by omega) g h).1.e.trans (by simp [uP])]
  --> ⊢ HI (fun x => phU i x * phU j x) (ip (phU i) (phU j))
  exact (phU_n i).l.hi (phU_n j).l
lemma uO1 (i j):HI (hden 0 0 (phU i) (phU j)) (uO 1 i j):=by
  rw [←orb_b (hf 0 0) (hf_comm 0 0) (fun n f a g h k=>hf_sum _ h k a 0 0) 1]
  --> ⊢ HI (hden 0 0 (phU i) (phU j)) (hf 0 0 (phU i) (phU j))
  · exact (phU_n i).h (phU_n j) 0 0
  --> ⊢ ∀ a < 42, ∀ b < 42, ∀ (g h : ℕ), hf 0 0 (pr (362 + a) g) (pr (362 + b) h) = uP 1 a g b h
  intro a _ b _ g h
  --> a : ℕ;  a✝¹ : a < 42;  b : ℕ;  a✝ : b < 42;  g h : ℕ
  have p:362+a<404:=by omega
  have q:362+b<404:=by omega
  have K:kin (pr (362+a) g) (pr (362+b) h)=_:=(TG_k (f_al _ p) _ (pr_n q h)).trans (pr_T p q g h).2.1.e
  --> K : kin (pr (362 + a) g) (pr (362 + b) h) = ov (362 + a) g (362 + b) h * (mu (362 + a) (362 + b) * (3 - 2 * dd (362 + a) g (362 + b) h))
  have V:=((pr_n p g).vn.hi (pr_n q h).l).eq (HI.sum (range 6) fun A _=>pr_U p q g h A) fun x=>by rw [mul_assoc,Vn,sum_mul]
  --> V : ip (fun x => Vn x * pr (362 + a) g x) (pr (362 + b) h) = ∑ i ∈ range 6, ov (362 + a) g (362 + b) h * kU (al (362 + a) + al (362 + b)) (dn (362 + a) g (362 + b) h i)
  rw [hf,((pr_n p g).h0 (pr_n q h) 0 0).e,K,V,←mul_sum,uP,if_neg one_ne_zero];ring
lemma WW_i (t x s y):∃v,HI (fun z=>WU t x z*WU s y z) v∧(t=s→v=2*uW 0 0 t x y):=by
  have P (a b c d):=((uO0 a c).pr (uO0 b d)).sub ((uO0 a d).pr (uO0 b c))
  --> P : ∀ (a b c d : ℕ), HI (fun x => phU a x.1 * phU c x.1 * (phU b x.2 * phU d x.2) - phU a x.1 * phU d x.1 * (phU b x.2 * phU c x.2)) (uO 0 a c * uO 0 b d - uO 0 a d * uO 0 b c)
  exact ⟨_,((P (piU t x) (pjU t x) (piU s y) (pjU s y)).sub (P (pjU t x) (piU t x) (piU s y) (pjU s y))).cg (fun z=>by simp only [WU,wd];ring) rfl,by rintro rfl;rw [uW];/-> ⊢ uO 0 (piU t x) (piU t y) * uO 0 (pjU t x) (pjU t y) - uO 0 (piU t x) (pjU t y) * uO 0 (pjU t x) (piU t y) - (uO 0 (pjU t x) (piU t y) * uO 0 (piU t x) (pjU t y) - uO 0 (pjU t x) (pjU t y) * uO 0 (piU t x) (piU t y)) = 2 * (uO 0 (piU t x) (piU t y) * uO 0 (pjU t x) (pjU t y) - uO 0 (piU t x) (pjU t y) * uO 0 (pjU t x) (piU t y)) -/ ring⟩
lemma RU_i {t s} (ht:t<4) (hs:s<4) (x y):HI (fun w=>RU t x w*RU s y w) (if t=s then 2*uD t x y else 0):=by
  choose v h e using WW_i
  --> v : ℕ → ℕ → ℕ → ℕ → ℝ;  h : ∀ (t x s y : ℕ), HI (fun z => WU t x z * WU s y z) (v t x s y)
  --> e : ∀ (t x s y : ℕ), t = s → v t x s y = 2 * uW 0 0 t x y
  split_ifs with n
  --> n : t = s  ⊢ HI (fun w => RU t x w * RU s y w) (2 * uD t x y)
  · subst n;refine (HI.bi (fun i _ j _=>h (xo t 1) i (xo t 1) j) (uF t x) (uF t y)).cg (fun _=>rfl) ?_
    --> hs : t < 4
    --> ⊢ ∑ i ∈ range (npU (xo t 1)), ∑ j ∈ range (npU (xo t 1)), uF t x i * v (xo t 1) i (xo t 1) j * uF t y j = 2 * uD t x y
    simp only [uD,uG,mul_sum];/-> ⊢ … = ∑ x_1 ∈ range (npU (xo t 1)), ∑ i ∈ range (npU (xo t 1)), 2 * (uF t x x_1 * (uF t y i * uW 0 0 (xo t 1) x_1 i)) -/ exact Finset.sum_congr rfl fun i _=>Finset.sum_congr rfl fun j _=>by rw [e _ _ _ _ rfl];/-> i : ℕ;  x✝¹ : i ∈ range (npU (xo t 1));  j : ℕ;  x✝ : j ∈ range (npU (xo t 1))  ⊢ uF t x i * (2 * uW 0 0 (xo t 1) i j) * uF t y j = 2 * (uF t x i * (uF t y j * uW 0 0 (xo t 1) i j)) -/ ring
  --> n : ¬t = s  ⊢ HI (fun w => RU t x w * RU s y w) 0
  refine (HI.bi (M:=fun _ _=>0) (n:=npU (xo t 1)) (m:=npU (xo s 1)) (fun i hi j hj=>e4z (h (xo t 1) i (xo s 1) j).i (xo_lt t 1) (xo_lt s 1) (fun e=>n (by rw [←xo_c ht (b:=1),e,xo_c hs])) fun g hg z=>?_) (uF t x) (uF s y)).cg (fun _=>rfl) (by simp)
  --> i : ℕ;  hi : i < npU (xo t 1);  j : ℕ;  hj : j < npU (xo s 1);  g : ℕ;  hg : g < 4;  z : Space × Space
  --> ⊢ WU (xo t 1) i (fl g z.1, fl g z.2) * WU (xo s 1) j (fl g z.1, fl g z.2) = ch (xo t 1) g * ch (xo s 1) g * (WU (xo t 1) i z * WU (xo s 1) j z)
  rw [WU_fl (xo_lt _ _) hi hg,WU_fl (xo_lt _ _) hj hg];/-> ⊢ ch (xo t 1) g * WU (xo t 1) i (z.1, z.2) * (ch (xo s 1) g * WU (xo s 1) j (z.1, z.2)) = … -/ ring
lemma Psi_g {G:ℕ→ℕ→ℕ→ℕ→Sp2→ℝ} {M:ℕ→ℕ→ℕ→ℝ} {f:Cf→ℝ} (h:∀t x s y,t<4∧x< npU t→s<4∧y< npU s→∃v,HI (G t x s y) v∧(t=s→v=M t x y)) (e:∀z w,f (mB (z,w))=∑ p∈SU,∑ q∈SU,G p.1 p.2 q.1 q.2 z*(RU p.1 p.2 w*RU q.1 q.2 w)):HI f (∑ t ∈ Finset.range (4),∑ x ∈ Finset.range (npU t),∑ y ∈ Finset.range (npU t),M t x y*(2*uD t x y)):=by
  refine .un mBp ((HI.sum SU fun p hp=>HI.sum SU (a:=fun q=>if p.1=q.1 then M p.1 p.2 q.2*(2*uD p.1 p.2 q.2) else 0) (f:=fun q (z:Sp2×Sp2)=>G p.1 p.2 q.1 q.2 z.1*(RU p.1 p.2 z.2*RU q.1 q.2 z.2)) fun q hq=>?_).cg (fun z=>(e z.1 z.2).symm) ?_)
  --> p : (_ : ℕ) × ℕ;  hp : p ∈ SU;  q : (_ : ℕ) × ℕ;  hq : q ∈ SU
  --> ⊢ HI (fun z => G p.fst p.snd q.fst q.snd z.1 * (RU p.fst p.snd z.2 * RU q.fst q.snd z.2)) (if p.fst = q.fst then M p.fst p.snd q.snd * (2 * uD p.fst p.snd q.snd) else 0)
  · obtain ⟨v,a,b⟩:=h _ _ _ _ (mSU hp) (mSU hq)
    --> v : ℝ;  a : HI (G p.fst p.snd q.fst q.snd) v;  b : p.fst = q.fst → v = M p.fst p.snd q.snd
    refine (a.pr (RU_i (mSU hp).1 (mSU hq).1 p.2 q.2)).cg (fun _=>rfl) ?_
    --> ⊢ (v * if p.fst = q.fst then 2 * uD p.fst p.snd q.snd else 0) = if p.fst = q.fst then … else 0
    split_ifs with n;rw [b n];/-> n : ¬p.fst = q.fst  ⊢ v * 0 = 0 -/ simp
  --> ⊢ (∑ i ∈ SU, ∑ i_1 ∈ SU, if i.fst = i_1.fst then M i.fst i.snd i_1.snd * (2 * uD i.fst i.snd i_1.snd) else 0) = ∑ t ∈ range 4, …
  simp only [SU,sum_sigma];refine Finset.sum_congr rfl fun t ht=>Finset.sum_congr rfl fun x _=>?_
  --> t : ℕ;  ht : t ∈ range 4;  x : ℕ;  x✝ : x ∈ range (npU t)
  --> ⊢ (∑ x_1 ∈ range 4, ∑ x_2 ∈ range (npU x_1), if t = x_1 then M t x x_2 * (2 * uD t x x_2) else 0) = …
  simp [mr ht]
lemma upp:∃φ a n,St φ∧HI (eden φ) a∧HI (fun x=>φ x^2) n∧0< n∧a< EU*n:=by
  have s (i):ContDiff ℝ (⊤:ℕ∞) (phU i):=by unfold phU orb pr;/-> ⊢ ContDiff ℝ ↑⊤ fun x => ∑ a ∈ range 42, CU i a * ∑ g ∈ range 4, ch (syU i) g * Ga (al (362 + a)) (vec (cg (362 + a) g)) x -/ exact ContDiff.sum fun a _=>contDiff_const.mul (.sum fun g _=>contDiff_const.mul (Ga_s _ _))
  have S:ContDiff ℝ (⊤:ℕ∞) Psi:=by unfold Psi RU WU wd;/-> ⊢ ContDiff ℝ ↑⊤ fun x => ∑ p ∈ SU, (∑ z ∈ range (npU (xo p.fst 1)), uF p.fst p.snd z * (phU (piU (xo p.fst 1) z) (x 2, x 3).1 * phU (pjU (xo p.fst 1) z) (x 2, x 3).2 - phU (pjU (xo p.fst 1) z) (x 2, x 3).1 * phU (piU (xo p.fst 1) z) (x 2, x 3).2)) * (phU (piU p.fst p.snd) (x 0, x 1).1 * phU (pjU p.fst p.snd) (x 0, x 1).2 - phU (pjU p.fst p.snd) (x 0, x 1).1 * phU (piU p.fst p.snd) (x 0, x 1).2) -/ fun_prop
  have E (z w):Psi (mB (z,w))=∑ p∈SU,RU p.1 p.2 w*WU p.1 p.2 z:=by simp [Psi,mBe]
  let W (d t x) (z:Sp2):=Dv d (phU (piU t x)) z.1*phU (pjU t x) z.2-Dv d (phU (pjU t x)) z.1*phU (piU t x) z.2
  have D (d z w):Dk 0 d Psi (mB (z,w))=∑ p∈SU,RU p.1 p.2 w*W d p.1 p.2 z:=by
    refine (Dk_s (S.differentiable (by simp)) d z.1 (z.2,w)).trans ?_
    --> ⊢ Dv d (fun x => Psi (mA (x, z.2, w))) z.1 = ∑ p ∈ SU, RU p.fst p.snd w * W d p.fst p.snd z
    have u (i j):=((phU_n i).df z.1).hasFDerivAt.mul_const (phU j z.2)
    --> u : ∀ (i j : ℕ), HasFDerivAt (fun y => phU i y * phU j z.2) (phU j z.2 • fderiv ℝ (phU i) z.1) z.1
    have:=(HasFDerivAt.fun_sum (u:=SU) fun p _=>((u (piU p.1 p.2) (pjU p.1 p.2)).fun_sub (u (pjU p.1 p.2) (piU p.1 p.2))).const_mul (RU p.1 p.2 w)).fderiv
    --> this : fderiv ℝ (fun y => ∑ i ∈ SU, RU i.fst i.snd w * (phU (piU i.fst i.snd) y * phU (pjU i.fst i.snd) z.2 - phU (pjU i.fst i.snd) y * phU (piU i.fst i.snd) z.2)) z.1 = ∑ i ∈ SU, RU i.fst i.snd w • (phU (pjU i.fst i.snd) z.2 • fderiv ℝ (phU (piU i.fst i.snd)) z.1 - phU (piU i.fst i.snd) z.2 • fderiv ℝ (phU (pjU i.fst i.snd)) z.1)
    simp only [Psi,mAe,Matrix.cons_val,WU,wd,Dv,Prod.mk.eta];rw [this];/-> ⊢ (∑ i ∈ SU, RU i.fst i.snd w • (phU (pjU i.fst i.snd) z.2 • fderiv ℝ (phU (piU i.fst i.snd)) z.1 - phU (piU i.fst i.snd) z.2 • fderiv ℝ (phU (pjU i.fst i.snd)) z.1)) (EuclideanSpace.single d 1) = … -/ simp [W,Dv,mul_comm]
  have z0 (z w):mB (z,w) 0=z.1∧mB (z,w) 1=z.2:=by simp [mBe]
  have N:=Psi_g (f:=fun x=>Psi x^2) (fun t x s y _ _=>WW_i t x s y) fun z w=>by rw [E,sq,sum_mul_sum];/-> z w : Sp2  ⊢ ∑ i ∈ SU, ∑ j ∈ SU, RU i.fst i.snd w * WU i.fst i.snd z * (RU j.fst j.snd w * WU j.fst j.snd z) = ∑ p ∈ SU, ∑ q ∈ SU, WU p.fst p.snd z * WU q.fst q.snd z * (RU p.fst p.snd w * RU q.fst q.snd w) -/ exact Finset.sum_congr rfl fun _ _=>Finset.sum_congr rfl fun _ _=>by ring
  --> N : HI (fun x => Psi x ^ 2) (∑ t ∈ range 4, ∑ x ∈ range (npU t), ∑ y ∈ range (npU t), 2 * uW 0 0 t x y * (2 * uD t x y))
  have B:=Psi_g (f:=two 0 Psi 0 1) (G:=fun t x s y z=>KU ‖z.1-z.2‖*(WU t x z*WU s y z)) (M:=fun t x y=>2*RRU t x y) (fun t x s y a b=>⟨_,RRU_i a.1 b.1 a.2 b.2,fun e=>if_pos e⟩) fun z w=>by
    --> z w : Sp2
    --> ⊢ two 0 Psi 0 1 (mB (z, w)) = ∑ p ∈ SU, ∑ q ∈ SU, KU ‖z.1 - z.2‖ * (WU p.fst p.snd z * WU q.fst q.snd z) * (RU p.fst p.snd w * RU q.fst q.snd w)
    rw [two,E,sq,sum_mul_sum];simp only [mul_sum,z0,KU];/-> ⊢ ∑ x ∈ SU, ∑ i ∈ SU, (1 / ‖z.1 - z.2‖ - 0 / 3 * (Uu z.1 + Uu z.2)) * (RU x.fst x.snd w * WU x.fst x.snd z * (RU i.fst i.snd w * WU i.fst i.snd z)) = ∑ p ∈ SU, ∑ q ∈ SU, 1 / ‖z.1 - z.2‖ * … * … -/ exact Finset.sum_congr rfl fun _ _=>Finset.sum_congr rfl fun _ _=>by ring
  --> B : HI (two 0 Psi 0 1) (∑ t ∈ range 4, ∑ x ∈ range (npU t), ∑ y ∈ range (npU t), 2 * RRU t x y * (2 * uD t x y))
  have P (a b c d):=((uO1 a c).pr (uO0 b d)).sub ((uO1 a d).pr (uO0 b c))
  --> P : ∀ (a b c d : ℕ), HI (fun x => hden 0 0 (phU a) (phU c) x.1 * (phU b x.2 * phU d x.2) - hden 0 0 (phU a) (phU d) x.1 * (phU b x.2 * phU c x.2)) (uO 1 a c * uO 0 b d - uO 1 a d * uO 0 b c)
  have A:=Psi_g (f:=one 0 Psi 0) (G:=fun t x s y z=>∑ d,W d t x z*W d s y z/2-Vn z.1*(WU t x z*WU s y z)) (M:=fun t x y=>uW 1 0 t x y+uW 0 1 t x y) (fun t x s y _ _=>⟨_,((P (piU t x) (pjU t x) (piU s y) (pjU s y)).sub (P (pjU t x) (piU t x) (piU s y) (pjU s y))).cg (fun z=>by simp only [WU,wd,W,hden,Fin.sum_univ_three];ring) rfl,by rintro rfl;rw [uW,uW];ring⟩) fun z w=>by
    --> z w : Sp2
    --> ⊢ one 0 Psi 0 (mB (z, w)) = ∑ p ∈ SU, ∑ q ∈ SU, (∑ d, W d p.fst p.snd z * W d q.fst q.snd z / 2 - Vn z.1 * (WU p.fst p.snd z * WU q.fst q.snd z)) * (RU p.fst p.snd w * RU q.fst q.snd w)
    simp only [one,E,D,sq,sum_mul_sum,z0,Fin.sum_univ_three];simp only [mul_sum,sum_div,←sum_add_distrib];exact Finset.sum_congr rfl fun _ _=>Finset.sum_congr rfl fun _ _=>by ring
  --> A : HI (one 0 Psi 0) (∑ t ∈ range 4, ∑ x ∈ range (npU t), ∑ y ∈ range (npU t), (uW 1 0 t x y + uW 0 1 t x y) * (2 * uD t x y))
  have N':HI (fun x=>Psi x^2) (4*uN):=N.cg (fun _=>rfl) (by simp only [uN,mul_sum];/-> ⊢ ∑ t ∈ range 4, ∑ x ∈ range (npU t), ∑ y ∈ range (npU t), 2 * uW 0 0 t x y * (2 * uD t x y) = ∑ x ∈ range 4, ∑ x_1 ∈ range (npU x), ∑ i ∈ range (npU x), 4 * (uD x x_1 i * uW 0 0 x x_1 i) -/ exact Finset.sum_congr rfl fun _ _=>Finset.sum_congr rfl fun _ _=>Finset.sum_congr rfl fun _ _=>by ring)
  refine cutf S Psi_a Psi_o A B N' (fun d=>?_) (by linarith [f_up.1]) (lt_of_eq_of_lt (b:=4*uH) ?_ (by linarith [f_up.2]))
  --> d : Fin 3  ⊢ L2 (Dk 0 d Psi)
  · have l (i):=(phU_n i).l
    --> l : ∀ (i : ℕ), L2 (phU i)
    have r (t x):L2 (RU t x):=.sum _ fun z _=>(((l _).pr (l _)).sub ((l _).pr (l _))).mul _
    have w (t x):L2 (W d t x):=(((phU_n _).d d).pr (l _)).sub (((phU_n _).d d).pr (l _))
    refine ((L2.sum SU fun p _=>(w p.1 p.2).pr (r p.1 p.2)).mp mBp.symm).cg fun x=>?_
    --> x : Cf  ⊢ ∑ i ∈ SU, W d i.fst i.snd (mB.symm x).1 * RU i.fst i.snd (mB.symm x).2 = Dk 0 d Psi x
    obtain ⟨⟨z,w⟩,rfl⟩:=mB.surjective x
    --> z w : Sp2
    --> ⊢ ∑ i ∈ SU, W d i.fst i.snd (mB.symm (mB (z, w))).1 * RU i.fst i.snd (mB.symm (mB (z, w))).2 = Dk 0 d Psi (mB (z, w))
    simp [D,mul_comm]
  --> ⊢ 4 * ∑ t ∈ range 4, ∑ x ∈ range (npU t), ∑ y ∈ range (npU t), (uW 1 0 t x y + uW 0 1 t x y) * (2 * uD t x y) + 6 * ∑ t ∈ range 4, ∑ x ∈ range (npU t), ∑ y ∈ range (npU t), 2 * RRU t x y * (2 * uD t x y) = 4 * uH
  simp only [uH,mul_sum,←sum_add_distrib];/-> ⊢ ∑ x ∈ range 4, ∑ x_1 ∈ range (npU x), ∑ x_2 ∈ range (npU x), (4 * ((uW 1 0 x x_1 x_2 + uW 0 1 x x_1 x_2) * (2 * uD x x_1 x_2)) + 6 * (2 * RRU x x_1 x_2 * (2 * uD x x_1 x_2))) = ∑ x ∈ range 4, ∑ x_1 ∈ range (npU x), ∑ i ∈ range (npU x), 4 * (uD x x_1 i * (2 * uW 1 0 x x_1 i + 2 * uW 0 1 x x_1 i + 6 * RRU x x_1 i)) -/ exact Finset.sum_congr rfl fun _ _=>Finset.sum_congr rfl fun _ _=>Finset.sum_congr rfl fun _ _=>by ring

end
noncomputable section open MeasureTheory Numerics Finset Filter Topology --Up Mb
def rot0 (r:Space):Space:=!₂[(2*r 0-r 1-r 2)/6*√6,(r 1-r 2)/2*√2,(r 0+r 1+r 2)/3*√3]
def rot:Space≃ₗᵢ[ℝ]Space:=LinearIsometry.toLinearIsometryEquiv {toFun:=rot0,map_add':=fun x y=>by ext i;fin_cases i<;>simp [rot0]<;>ring,map_smul':=fun c x=>by ext i;fin_cases i<;>simp [rot0]<;>ring,norm_map':=fun x=>(sq_eq_sq₀ (norm_nonneg _) (norm_nonneg _)).1 (by simp [nsq,rot0,mul_pow];ring)} rfl
lemma rote (x):rot x=rot0 x:=rfl
def Rot:Cf≃L[ℝ]Cf:=.piCongrRight fun _=>rot.toContinuousLinearEquiv
lemma Rote (x i):Rot x i=rot (x i):=rfl
lemma Rotp:MeasurePreserving Rot:=volume_preserving_pi fun _:Fin 4=>rot.measurePreserving
lemma nucl:nuclei=[0,1,2,3,4,5].map fun A=>(1,rot.symm (Nu A)):=by
  simp only [nuclei,List.map,List.cons.injEq,Prod.mk.injEq,true_and,and_true]
  --> ⊢ !₂[-0.635, 0.263, -1.533] = rot.symm (Nu 0) ∧ !₂[-1.533, -0.635, 0.263] = rot.symm (Nu 1) ∧ !₂[0.263, -1.533, -0.635] = rot.symm (Nu 2) ∧ !₂[0.635, 1.533, -0.263] = rot.symm (Nu 3) ∧ !₂[-0.263, 0.635, 1.533] = rot.symm (Nu 4) ∧ !₂[1.533, -0.263, 0.635] = rot.symm (Nu 5)
  refine ⟨?_,?_,?_,?_,?_,?_⟩<;>apply rot.injective<;>rw [rot.apply_symm_apply,rote]<;>ext i<;>fin_cases i<;>simp [rot0,Nu,vec,nuc,nu]<;>norm_num
lemma nrep:nuclearRepulsion nuclei=EN:=by
  have this (A B):√(∑ d ∈ Finset.range (3),(nuc B d-nuc A d)^2)=‖Nu B-Nu A‖:=by rw [←vsq,Real.sqrt_sq (norm_nonneg _)];/-> ⊢ ‖vec (nuc B) - vec (nuc A)‖ = ‖Nu B - Nu A‖ -/ rfl
  simp only [EN,this,nucl,List.map,nuclearRepulsion,←map_sub,LinearIsometryEquiv.norm_map]
  simp [sum_range_succ];ring
lemma ener {φ a n} (h:St φ) (A:HI (eden φ) a) (N:HI (fun x=>φ x^2) n) (c:ℝ):states.energy (fun x=>c*φ (Rot x))=c^2*(a+EN*n):=by
  refine ((((A.add (N.mul EN)).mul (c^2)).mp Rotp).cg (fun x=>?_) rfl).e
  --> x : Cf
  --> ⊢ c ^ 2 * (eden φ (Rot x) + EN * φ (Rot x) ^ 2) = kinetic states.mass (fun x => c * φ (Rot x)) x + states.potential x * (fun x => c * φ (Rot x)) x ^ 2
  have D:HasFDerivAt (fun x=>c*φ (Rot x)) _ x:=((h.s.differentiable (by simp) (Rot x)).hasFDerivAt.comp x Rot.hasFDerivAt).const_mul c
  --> D : HasFDerivAt (fun x => c * φ (Rot x)) (c • fderiv ℝ φ (Rot x) ∘SL ↑Rot) x
  have K:kinetic states.mass (fun x=>c*φ (Rot x)) x=c^2*∑ i,∑ d,Dk i d φ (Rot x)^2/2:=by
    rw [kinetic,mul_sum];refine Finset.sum_congr rfl fun i _=>?_
    --> i : Fin 4;  x✝ : i ∈ univ
    --> ⊢ ∑ k, (fderiv ℝ (fun x => c * φ (Rot x)) x) (Pi.single i (EuclideanSpace.single k 1)) ^ 2 / (2 * states.mass i) = c ^ 2 * ∑ d, Dk i d φ (Rot x) ^ 2 / 2
    let L:=(fderiv ℝ φ (Rot x)).comp (ContinuousLinearMap.single ℝ (fun _:Fin 4=>Space) i)
    have e:=(((EuclideanSpace.basisFun (Fin 3) ℝ).map rot).norm_dual L).symm.trans ((EuclideanSpace.basisFun (Fin 3) ℝ).norm_dual L)
    --> e : ∑ i, L (((EuclideanSpace.basisFun (Fin 3) ℝ).map rot) i) ^ 2 = ∑ i, L ((EuclideanSpace.basisFun (Fin 3) ℝ) i) ^ 2
    have r (v):Rot (Pi.single i v)=Pi.single i (rot v):=by funext j;/-> j : Fin 4  ⊢ Rot (Pi.single i v) j = Pi.single i (rot v) j -/ by_cases e:j=i<;>simp [Rote,e]
    simp [L] at e
    --> e : ∑ x_1, (fderiv ℝ φ (Rot x)) (Pi.single i (rot (EuclideanSpace.single x_1 1))) ^ 2 = ∑ x_1, (fderiv ℝ φ (Rot x)) (Pi.single i (EuclideanSpace.single x_1 1)) ^ 2
    simp [D.fderiv,r,show states.mass i=1 from rfl,mul_pow,←sum_div,←mul_sum,e,Dk];/-> ⊢ (c ^ 2 * ∑ x_1, (fderiv ℝ φ (Rot x)) (Pi.single i (EuclideanSpace.single x_1 1)) ^ 2) / 2 = c ^ 2 * ((∑ i_1, (fderiv ℝ φ (Rot x)) (Pi.single i (EuclideanSpace.single i_1 1)) ^ 2) / 2) -/ ring
  have P:states.potential x=∑ i,(∑ j∈Iio i,1/‖Rot x i-Rot x j‖-Vn (Rot x i))+EN:=by
    refine congrArg₂ (·+·) (Finset.sum_congr rfl fun i _=>?_) nrep
    --> i : Fin 4;  x✝ : i ∈ univ
    --> ⊢ ∑ j < i, 1 / ‖x i - x j‖ - (List.map (fun n => n.1 / ‖x i - n.2‖) nuclei).sum = ∑ j < i, 1 / ‖Rot x i - Rot x j‖ - Vn (Rot x i)
    have this (y z):‖y-rot.symm z‖=‖rot y-z‖:=by rw [←rot.norm_map,map_sub,rot.apply_symm_apply]
    simp only [Rote,←map_sub,rot.norm_map];/-> ⊢ … = ∑ x_1 < i, 1 / ‖x i - x x_1‖ - Vn (rot (x i)) -/ simp [nucl,Vn,sum_range_succ,this,add_assoc]
  rw [K,P,eden];/-> ⊢ c ^ 2 * (∑ i, ∑ d, Dk i d φ (Rot x) ^ 2 / 2 + (∑ i, (∑ j < i, 1 / ‖Rot x i - Rot x j‖ - Vn (Rot x i))) * φ (Rot x) ^ 2 + EN * φ (Rot x) ^ 2) = c ^ 2 * ∑ i, ∑ d, Dk i d φ (Rot x) ^ 2 / 2 + (∑ i, (∑ j < i, 1 / ‖Rot x i - Rot x j‖ - Vn (Rot x i)) + EN) * (fun x => c * φ (Rot x)) x ^ 2 -/ ring
lemma Rotf (x:Cf):Rot ((fun r:Space=>!₂[-r 0,-r 2,-r 1])∘x)=fun i=>fl 3 (Rot x i):=by
  ext i d;simp only [Rote,rote];/-> i : Fin 4;  d : Fin 3  ⊢ (rot0 (((fun r => !₂[-r.ofLp 0, -r.ofLp 2, -r.ofLp 1]) ∘ x) i)).ofLp d = (fl 3 (rot0 (x i))).ofLp d -/ fin_cases d<;>simp [rot0,fl,ch]<;>ring
lemma fina [FF] (O:OneB):EL+EN≤ quantity∧quantity≤ EU+EN:=by
  have L:∀e∈states.energy '' {ψ|states.IsState ψ},EL+EN≤ e:=by
    rintro _ ⟨ψ,⟨s,c,⟨p,o⟩,n⟩,rfl⟩
    --> ψ : (Fin 4 → Space) → ℝ;  s : ContDiff ℝ (↑⊤) ψ;  c : HasCompactSupport ψ
    --> n : ∫ (x : Fin 4 → Space), ψ x ^ 2 = 1;  p : (molecule 4 4 nuclei).Allowed ψ
    --> o : HasSign (fun r => !₂[-r.ofLp 0, -r.ofLp 2, -r.ofLp 1]) (-1) ψ  ⊢ EL + EN ≤ states.energy ψ
    have h:St fun x=>ψ (Rot.symm x):=⟨s.comp Rot.symm.contDiff,c.comp_homeomorph Rot.symm.toHomeomorph,fun i j n x=>p i j n (by simp) (Rot.symm x),fun x=>by
      --> x : Cf  ⊢ ψ (Rot.symm fun i => fl 3 (x i)) = -ψ (Rot.symm x)
      obtain ⟨y,rfl⟩:=Rot.surjective x
      --> y : Cf  ⊢ ψ (Rot.symm fun i => fl 3 (Rot y i)) = -ψ (Rot.symm (Rot y))
      simp only [←Rotf,Rot.symm_apply_apply];/-> ⊢ ψ ((fun r => !₂[-r.ofLp 0, -r.ofLp 2, -r.ofLp 1]) ∘ y) = -ψ y -/ exact (o y).trans (by simp)⟩
    obtain ⟨a,A,l⟩:=low O h
    --> a : ℝ;  A : HI (eden fun x => ψ (Rot.symm x)) a
    --> l : (EL * ip (fun x => ψ (Rot.symm x)) fun x => ψ (Rot.symm x)) ≤ a
    have e:=ener h A h.l.sq 1;have N:=(h.l.sq.mp Rotp).e
    --> e : (states.energy fun x => 1 * ψ (Rot.symm (Rot x))) = 1 ^ 2 * (a + EN * ip (fun x => ψ (Rot.symm x)) fun x => ψ (Rot.symm x))
    --> N : ∫ (x : Cf), ψ (Rot.symm (Rot x)) ^ 2 = ip (fun x => ψ (Rot.symm x)) fun x => ψ (Rot.symm x)
    simp only [Rot.symm_apply_apply,one_mul,n] at e N
    --> e : (states.energy fun x => ψ x) = 1 ^ 2 * (a + EN * ip (fun x => ψ (Rot.symm x)) fun x => ψ (Rot.symm x))
    --> N : 1 = ip (fun x => ψ (Rot.symm x)) fun x => ψ (Rot.symm x)
    rw [←N] at e l;change states.energy ψ=_ at e;/-> l : EL * 1 ≤ a;  e : states.energy ψ = 1 ^ 2 * (a + EN * 1) -/ linarith
  obtain ⟨φ,a,n,h,A,N,p,l⟩:=upp
  --> φ : Cf → ℝ;  a n : ℝ;  h : St φ;  A : HI (eden φ) a;  N : HI (fun x => φ x ^ 2) n;  p : 0 < n
  --> l : a < EU * n
  have q:(√n)⁻¹^2=n⁻¹:=by rw [inv_pow,Real.sq_sqrt p.le]
  have S:states.IsState fun x=>(√n)⁻¹*φ (Rot x):=by
    refine ⟨contDiff_const.mul (h.s.comp Rot.contDiff),(h.c.comp_homeomorph Rot.toHomeomorph).mul_left,⟨fun i j n _ x=>?_,fun x=>?_⟩,(((N.mp Rotp).mul n⁻¹).cg (fun x=>by rw [mul_pow,q]) (inv_mul_cancel₀ p.ne')).e⟩
    --> N : HI (fun x => φ x ^ 2) n✝;  p : 0 < n✝;  l : a < EU * n✝;  q : (√n✝)⁻¹ ^ 2 = n✝⁻¹;  i j : Fin 4
    --> n : i ≠ j;  x✝ : ↑i < 4 ↔ ↑j < 4;  x : Fin 4 → Space
    --> ⊢ (fun x => (√n✝)⁻¹ * φ (Rot x)) (x ∘ ⇑(Equiv.swap i j)) = -(fun x => (√n✝)⁻¹ * φ (Rot x)) x
    · exact (congrArg _ (h.a i j n (Rot x))).trans (mul_neg _ _)
    --> x : Fin 4 → Space
    --> ⊢ (fun x => (√n)⁻¹ * φ (Rot x)) ((fun r => !₂[-r.ofLp 0, -r.ofLp 2, -r.ofLp 1]) ∘ x) = -1 * (fun x => (√n)⁻¹ * φ (Rot x)) x
    · simp only [Rotf,h.o];/-> ⊢ (√n)⁻¹ * -φ (Rot x) = -1 * ((√n)⁻¹ * φ (Rot x)) -/ ring
  refine ⟨le_csInf ⟨_,_,S,rfl⟩ L,(csInf_le ⟨_,L⟩ ⟨_,S,rfl⟩).trans ?_⟩
  --> ⊢ (states.energy fun x => (√n)⁻¹ * φ (Rot x)) ≤ EU + EN
  rw [ener h A N,q,inv_mul_le_iff₀ p];/-> ⊢ a + EN * n ≤ n * (EU + EN) -/ linarith

end
noncomputable section open MeasureTheory Numerics Finset Filter Topology --B
def GG (f:Space→ℝ) (x:Space):ℝ:=∑ d,Dv d f x*Dv d f x
lemma GG_p (f x):0≤ GG f x:=sum_nonneg fun _ _=>mul_self_nonneg _
lemma Dv_r {φ:ℝ→ℝ} {v:ℝ} {A x:Space} (h:HasDerivAt φ v (‖x-A‖^2)) (d):Dv d (fun x=>φ (‖x-A‖^2)) x=2*v*(x-A) d:=by
  have:HasFDerivAt (fun x=>φ (‖x-A‖^2)) _ x:=h.comp_hasFDerivAt x ((hasFDerivAt_id x).sub_const A).norm_sq
  --> this : HasFDerivAt (fun x => φ (‖x - A‖ ^ 2)) (v • 2 • (innerSL ℝ) (id x - A) ∘SL ContinuousLinearMap.id ℝ Space) x
  rw [Dv,this.fderiv];simp [EuclideanSpace.inner_single_right];/-> ⊢ v * (2 * (x.ofLp d - A.ofLp d)) = 2 * v * (x.ofLp d - A.ofLp d) -/ ring
lemma co_le (x:Space) (d):|x d|≤‖x‖:=PiLp.norm_apply_le x d
def iro (e:ℝ) (A x:Space):ℝ:=(√(‖x-A‖^2+e^2))⁻¹
lemma iro_c {e} (h:0< e) (A):ContDiff ℝ 1 (iro e A):=
  ((((contDiff_id.sub contDiff_const).norm_sq ℝ).add contDiff_const).sqrt fun x=>by positivity).inv fun x=>by positivity
lemma iro_d {e} (h:0< e) (A d x):Dv d (iro e A) x= -iro e A x^3*(x-A) d:=by
  have p:0<‖x-A‖^2+e^2:=by positivity
  refine (Dv_r (φ:=fun t=>(√(t+e^2))⁻¹) ((((hasDerivAt_id' (‖x-A‖^2)).add_const (e^2)).sqrt p.ne').inv (by positivity)) d).trans ?_
  --> ⊢ 2 * (-(1 / (2 * √(‖x - A‖ ^ 2 + e ^ 2))) / √(‖x - A‖ ^ 2 + e ^ 2) ^ 2) * (x - A).ofLp d = -iro e A x ^ 3 * (x - A).ofLp d
  unfold iro;/-> ⊢ … = -(√(‖x - A‖ ^ 2 + e ^ 2))⁻¹ ^ 3 * (x - A).ofLp d -/ field_simp
lemma iro_b {e} (h:0< e) (A x):0< iro e A x∧iro e A x*‖x-A‖≤1∧iro e A x*e≤1∧1≤ iro e A x*(‖x-A‖+e):=by
  have p:0<√(‖x-A‖^2+e^2):=by positivity
  simp only [iro,inv_mul_le_iff₀ p,le_inv_mul_iff₀ p,mul_one]
  --> ⊢ 0 < (√(‖x - A‖ ^ 2 + e ^ 2))⁻¹ ∧ ‖x - A‖ ≤ √(‖x - A‖ ^ 2 + e ^ 2) ∧ e ≤ √(‖x - A‖ ^ 2 + e ^ 2) ∧ √(‖x - A‖ ^ 2 + e ^ 2) ≤ ‖x - A‖ + e
  exact ⟨by positivity,Real.le_sqrt_of_sq_le (by nlinarith),Real.le_sqrt_of_sq_le (by nlinarith),Real.sqrt_le_iff.2 ⟨by positivity,by nlinarith [norm_nonneg (x-A)]⟩⟩
lemma ibd {f g:Space→ℝ} (h:Integrable f) (m:Measurable g) (C:ℝ) (b:∀x,|g x|≤ C):Integrable fun x=>g x*f x:=h.bdd_mul m.aestronglyMeasurable (.of_forall b)
lemma iro_x {e} (h:0< e) (A x d):|iro e A x*(x-A) d|≤1:=by
  obtain ⟨a,b,-⟩:=iro_b h A x
  --> a : 0 < iro e A x;  b : iro e A x * ‖x - A‖ ≤ 1
  rw [abs_mul,abs_of_pos a];/-> ⊢ iro e A x * |(x - A).ofLp d| ≤ 1 -/ nlinarith [co_le (x-A) d]
lemma iro_i {e} (h:0< e) (A) {f:Space→ℝ} (i:Integrable f):Integrable fun x=>iro e A x*f x:=
  ibd i (iro_c h A).continuous.measurable (1/e) fun x=>by rw [abs_of_pos (iro_b h A x).1,le_div_iff₀ h];/-> ⊢ iro e A x * e ≤ 1 -/ exact (iro_b h A x).2.2.1
lemma iro_j {e} (h:0< e) (A d) {f:Space→ℝ} (i:Integrable f):Integrable fun x=>iro e A x*(x-A) d*f x:=
  ibd i (by unfold iro;fun_prop) 1 fun x=>iro_x h A x d
lemma rad0 {g:Space→ℝ} (A) (c:ContDiff ℝ 1 g) (p:∀x,0≤ g x) (i:Integrable g) (j:∀d,Integrable (Dv d g)) {e} (h:0< e):∫ x,iro e A x*(2*g x+∑ d,(x-A) d*Dv d g x)≤0:=by
  have D:=(iro_c h A).differentiable one_ne_zero
  --> D : Differentiable ℝ (iro e A)
  have K (d):HI (fun x=>iro e A x*(x-A) d*Dv d g x+(iro e A x-iro e A x^3*(x-A) d^2)*g x) 0:=by
    have a (x:Space):HasFDerivAt (fun x:Space=>(x-A) d) _ x:=((EuclideanSpace.proj d:Space→L[ℝ]ℝ).hasFDerivAt).sub_const (A d)
    --> a : ∀ (x : Space), HasFDerivAt (fun x => (x - A).ofLp d) (EuclideanSpace.proj d) x
    have a':Differentiable ℝ _:=fun x=>(a x).differentiableAt
    --> a' : Differentiable ℝ fun x => (x - A).ofLp d
    have E (x):Dv d (fun x=>iro e A x*(x-A) d) x=iro e A x-iro e A x^3*(x-A) d^2:=by rw [Dv_mul D a',iro_d h,Dv,(a x).fderiv];simp;/-> ⊢ iro e A x + -(iro e A x ^ 3 * (x.ofLp d - A.ofLp d) * (x.ofLp d - A.ofLp d)) = iro e A x - iro e A x ^ 3 * (x.ofLp d - A.ofLp d) ^ 2 -/ ring
    have I:=(((HI.of (iro_i h A i)).sub (.of (iro_j h A d (iro_j h A d (iro_i h A i))))).cg (g:=fun x=>Dv d (fun x=>iro e A x*(x-A) d) x*g x) (fun x=>by rw [E];ring) rfl).i
    --> I : Integrable (fun x => Dv d (fun x => iro e A x * (x - A).ofLp d) x * g x) volume
    exact ((HI.of (iro_j h A d (j d))).add (.of I)).cg (fun x=>by rw [E]) (eq_neg_iff_add_eq_zero.1 (integral_mul_fderiv_eq_neg_fderiv_mul_of_integrable I (iro_j h A d (j d)) (iro_j h A d i) (fun x _=>D.mul a' x) (fun x _=>c.differentiable one_ne_zero x)))
  have I:=((HI.of (iro_i h A i)).mul 2).add (HI.sum univ fun d _=>.of (iro_j h A d (j d)))
  --> I : HI (fun x => 2 * (iro e A x * g x) + ∑ i, iro e A x * (x - A).ofLp i * Dv i g x) ((2 * ∫ (x : Space), iro e A x * g x) + ∑ i, ∫ (x : Space), iro e A x * (x - A).ofLp i * Dv i g x)
  refine ((HI.of (I.cg (fun x=>by simp only [Fin.sum_univ_three];ring) rfl).i).le (HI.sum univ fun d _=>K d) fun x=>?_).trans (by simp)
  --> x : Space
  --> ⊢ … ≤ ∑ i, (iro e A x * (x - A).ofLp i * Dv i g x + (iro e A x - iro e A x ^ 3 * (x - A).ofLp i ^ 2) * g x)
  obtain ⟨a,b,-⟩:=iro_b h A x
  --> a : 0 < iro e A x;  b : iro e A x * ‖x - A‖ ≤ 1
  have:=mul_le_mul_of_nonneg_left (pow_le_one₀ (n:=2) (by positivity) b) (mul_nonneg a.le (p x))
  --> this : iro e A x * g x * (iro e A x * ‖x - A‖) ^ 2 ≤ iro e A x * g x * 1
  rw [mul_pow,nsq] at this;simp only [Fin.sum_univ_three];linarith
lemma rad1 {g F:Space→ℝ} {a} (A) (c:ContDiff ℝ 1 g) (p:∀x,0≤ g x) (i:Integrable g) (j:∀d,Integrable (Dv d g)) (k:Integrable fun x=>1/‖x-A‖*g x) (H:HI F a) (l:∀x,0<‖x-A‖→F x≤‖x-A‖⁻¹*(2*g x+∑ d,(x-A) d*Dv d g x)):a≤0:=by
  have I:Integrable fun x=>‖x-A‖⁻¹*(2*g x+∑ d,(x-A) d*Dv d g x):=
    ((((HI.of k).mul 2).add (HI.sum univ fun d _=>.of (ibd (g:=fun x=>(x-A) d/‖x-A‖) (j d) (by fun_prop) 1 fun x=>by rw [abs_div,abs_norm];exact div_le_one_of_le₀ (co_le _ _) (norm_nonneg _)))).cg (fun x=>by simp only [Fin.sum_univ_three];ring) rfl).i
  have N:∀ᵐ x:Space,0<‖x-A‖:=(ane A).mono fun x h=>norm_pos_iff.2 (sub_ne_zero.2 h)
  refine (H.ae (.of I) (N.mono l)).trans (le_of_tendsto (x:=𝓝[>] (0:ℝ)) ?_ (eventually_nhdsWithin_of_forall fun e h=>rad0 A c p i j h))
  --> ⊢ Tendsto (fun e => ∫ (x : Space), iro e A x * (2 * g x + ∑ d, (x - A).ofLp d * Dv d g x)) (𝓝[>] 0) (𝓝 (∫ (x : Space), ‖x - A‖⁻¹ * (2 * g x + ∑ d, (x - A).ofLp d * Dv d g x)))
  have:=c.continuous;have:=Dv_c c
  --> this✝ : Continuous g;  this : ∀ (d : Fin 3), Continuous (Dv d g)
  refine tendsto_integral_filter_of_dominated_convergence _ (.of_forall fun e=>Measurable.aestronglyMeasurable (by unfold iro;fun_prop)) (eventually_nhdsWithin_of_forall fun e h=>N.mono fun x n=>?_) I.norm (N.mono fun x n=>.mul_const _ (tendsto_nhdsWithin_of_tendsto_nhds ?_))
  --> e : ℝ;  h : e ∈ Set.Ioi 0;  x : Space;  n : 0 < ‖x - A‖
  --> ⊢ ‖iro e A x * (2 * g x + ∑ d, (x - A).ofLp d * Dv d g x)‖ ≤ ‖‖x - A‖⁻¹ * (2 * g x + ∑ d, (x - A).ofLp d * Dv d g x)‖
  · obtain ⟨a,b,-⟩:=iro_b h A x
    --> H : HI F a✝;  a : 0 < iro e A x;  b : iro e A x * ‖x - A‖ ≤ 1
    rw [norm_mul,norm_mul,Real.norm_of_nonneg a.le,norm_inv,norm_norm];gcongr;/-> ⊢ iro e A x ≤ ‖x - A‖⁻¹ -/ rwa [←one_div,le_div_iff₀ n]
  --> x : Space;  n : 0 < ‖x - A‖  ⊢ Tendsto (fun n => iro n A x) (𝓝 0) (𝓝 ‖x - A‖⁻¹)
  · exact (Continuous.tendsto' (by fun_prop) _ _ (by simp)).inv₀ n.ne'
lemma rad2 {w f:Space→ℝ} {A x:Space} {v b V:ℝ} (W:Differentiable ℝ w) (D:Differentiable ℝ f) (e:∀d,Dv d w x=v*(x-A) d) (n:0<‖x-A‖) (hb:0< b) (l:V≤2*w x/‖x-A‖+v*‖x-A‖-w x^2/b):V*(f x*f x)-b*GG f x≤‖x-A‖⁻¹*(2*(w x*(f x*f x))+∑ d,(x-A) d*Dv d (fun x=>w x*(f x*f x)) x):=by
  simp only [Dv_mul W (D.fun_mul D),Dv_mul D D,e]
  --> ⊢ V * (f x * f x) - b * GG f x ≤ ‖x - A‖⁻¹ * (2 * (w x * (f x * f x)) + ∑ x_1, (x - A).ofLp x_1 * (w x * (f x * Dv x_1 f x + Dv x_1 f x * f x) + v * (x - A).ofLp x_1 * (f x * f x)))
  generalize x-A=y at *
  --> y : Space;  e : ∀ (d : Fin 3), Dv d w x = v * y.ofLp d;  n : 0 < ‖y‖
  --> l : V ≤ 2 * w x / ‖y‖ + v * ‖y‖ - w x ^ 2 / b
  --> ⊢ V * (f x * f x) - b * GG f x ≤ ‖y‖⁻¹ * (2 * (w x * (f x * f x)) + ∑ x_1, y.ofLp x_1 * (… + v * y.ofLp x_1 * (f x * f x)))
  have p:0≤∑ d,(b*Dv d f x+w x*f x*y d/‖y‖)^2/b:=by positivity
  have q:=mul_le_mul_of_nonneg_right l (mul_self_nonneg (f x))
  --> q : V * (f x * f x) ≤ (2 * w x / ‖y‖ + v * ‖y‖ - w x ^ 2 / b) * (f x * f x)
  have:‖y‖⁻¹*(2*(w x*(f x*f x))+∑ d,y d*(w x*(f x*Dv d f x+Dv d f x*f x)+v*y d*(f x*f x)))=(∑ d,(b*Dv d f x+w x*f x*y d/‖y‖)^2/b)+(2*w x/‖y‖+v*‖y‖-w x^2/b)*(f x*f x)-b*GG f x+(y 0^2+y 1^2+y 2^2-‖y‖^2)*(f x^2*(v/‖y‖-w x^2/b/‖y‖^2)):=by
    simp only [GG,Fin.sum_univ_three];field_simp;ring
  rw [this,←nsq,sub_self];/-> ⊢ V * (f x * f x) - b * GG f x ≤ ∑ d, (b * Dv d f x + w x * f x * y.ofLp d / ‖y‖) ^ 2 / b + (2 * w x / ‖y‖ + v * ‖y‖ - w x ^ 2 / b) * (f x * f x) - b * GG f x + 0 * (f x ^ 2 * (v / ‖y‖ - w x ^ 2 / b / ‖y‖ ^ 2)) -/ linarith
lemma Nice.gg {f} (h:Nice f):Integrable (GG f):=(HI.sum univ fun d _=>(h.d d).hi (h.d d)).i
lemma hardy {f} (h:Nice f) (A):∃a≤0,HI (fun x=>max (1/‖x-A‖-8000) 0*(f x*f x)-1/4000*GG f x) a:=by
  have e:(0:ℝ)<1/4000:=by norm_num
  have i:=(h.l.hi h.l).i;have k:=((h.cl A).hi h.l).i
  --> i : Integrable (fun x => f x * f x) volume;  k : Integrable (fun x => 1 / ‖x - A‖ * f x * f x) volume
  have I:Integrable fun x=>max (1/‖x-A‖-8000) 0*(f x*f x):=(k.sub (i.const_mul 8000)).pos_part.congr (.of_forall fun x=>by
    --> x : Space
    --> ⊢ (fun a => max (((fun x => 1 / ‖x - A‖ * f x * f x) - fun x => 8000 * (f x * f x)) a) 0) x = (fun x => …) x
    dsimp only [Pi.sub_apply];rw [max_mul_of_nonneg _ _ (mul_self_nonneg _)];/-> ⊢ max (1 / ‖x - A‖ * f x * f x - 8000 * (f x * f x)) 0 = max ((1 / ‖x - A‖ - 8000) * (f x * f x)) (0 * (f x * f x)) -/ congr 1<;>ring)
  have H:=(HI.of I).sub ((HI.of h.gg).mul (1/4000))
  --> H : HI (fun x => max (1 / ‖x - A‖ - 8000) 0 * (f x * f x) - 1 / 4000 * GG f x) ((∫ (x : Space), max (1 / ‖x - A‖ - 8000) 0 * (f x * f x)) - 1 / 4000 * ∫ (x : Space), GG f x)
  have c:ContDiff ℝ 1 fun x=>1/8000*iro (1/4000) A x:=contDiff_const.mul (iro_c e A)
  have W:=c.differentiable one_ne_zero
  --> W : Differentiable ℝ fun x => 1 / 8000 * iro (1 / 4000) A x
  have E (x d):Dv d (fun x=>1/8000*iro (1/4000) A x) x=(-iro (1/4000) A x^3/8000)*(x-A) d:=by rw [Dv_cm ((iro_c e A).differentiable one_ne_zero),iro_d e];/-> ⊢ 1 / 8000 * (-iro (1 / 4000) A x ^ 3 * (x - A).ofLp d) = -iro (1 / 4000) A x ^ 3 / 8000 * (x - A).ofLp d -/ ring
  refine ⟨_,rad1 A (c.mul (h.c.mul h.c)) (fun x=>mul_nonneg (by unfold iro;positivity) (mul_self_nonneg _)) (((HI.of (iro_i e A i)).mul (1/8000)).cg (fun x=>by ring) rfl).i (fun d=>?_) (((HI.of (iro_i e A k)).mul (1/8000)).cg (fun x=>by ring) rfl).i H fun x n=>rad2 W h.df (E x) n e ?_,H⟩
  --> d : Fin 3  ⊢ Integrable (Dv d fun x => 1 / 8000 * iro (1 / 4000) A x * (f x * f x)) volume
  · exact ((((HI.of (iro_i e A (h.l.hi (h.d d)).i)).mul (1/4000)).sub ((HI.of (iro_j e A d (iro_i e A (iro_i e A i)))).mul (1/8000))).cg (fun x=>by rw [Dv_mul W (h.df.fun_mul h.df),Dv_mul h.df h.df,E];ring) rfl).i
  --> x : Space;  n : 0 < ‖x - A‖
  --> ⊢ max (1 / ‖x - A‖ - 8000) 0 ≤ 2 * (1 / 8000 * iro (1 / 4000) A x) / ‖x - A‖ + -iro (1 / 4000) A x ^ 3 / 8000 * ‖x - A‖ - (1 / 8000 * iro (1 / 4000) A x) ^ 2 / (1 / 4000)
  obtain ⟨a,b,c,d⟩:=iro_b e A x
  --> a : 0 < iro (1 / 4000) A x;  b : iro (1 / 4000) A x * ‖x - A‖ ≤ 1
  --> c : iro (1 / 4000) A x * (1 / 4000) ≤ 1;  d : 1 ≤ iro (1 / 4000) A x * (‖x - A‖ + 1 / 4000)
  generalize iro (1/4000) A x=t at a b c d ⊢;generalize ‖x-A‖=r at n b d ⊢
  --> t : ℝ;  a : 0 < t;  c : t * (1 / 4000) ≤ 1;  r : ℝ;  n : 0 < r;  b : t * r ≤ 1
  --> d : 1 ≤ t * (r + 1 / 4000)
  --> ⊢ max (1 / r - 8000) 0 ≤ 2 * (1 / 8000 * t) / r + -t ^ 3 / 8000 * r - (1 / 8000 * t) ^ 2 / (1 / 4000)
  have u:=mul_pos a n
  --> u : 0 < t * r
  have v:=mul_le_mul_of_nonneg_left b (mul_pos a u).le
  --> v : t * (t * r) * (t * r) ≤ t * (t * r) * 1
  apply max_le<;>apply le_of_mul_le_mul_right _ n<;>simp only [sub_mul,add_mul,div_mul_cancel₀ _ n.ne']
  --> ⊢ 1 - 8000 * r ≤ 2 * (1 / 8000 * t) + -t ^ 3 / 8000 * r * r - (1 / 8000 * t) ^ 2 / (1 / 4000) * r
  · linarith [mul_le_mul_of_nonneg_left c u.le,mul_le_mul_of_nonneg_left c n.le]
  --> ⊢ 0 * r ≤ 2 * (1 / 8000 * t) + -t ^ 3 / 8000 * r * r - (1 / 8000 * t) ^ 2 / (1 / 4000) * r
  · linarith [mul_le_mul_of_nonneg_left b a.le]
lemma psq_d (t:ℝ):HasDerivAt (fun t:ℝ=>max t 0^2) (2*max t 0) t := …  -- left out, as it's much like another proof
lemma lpoly {z:ℝ} (a:0≤ z) (b:z≤1):(4*z-3*z^3)*(25/27)+5/2*(1-z^2)^4≤29/10:=by
  have K {l u:ℝ} (a:l≤ z) (b:z≤ u) (i j:ℕ):0≤(z-l)^i*(u-z)^j:=mul_nonneg (pow_nonneg (sub_nonneg.2 a) _) (pow_nonneg (sub_nonneg.2 b) _)
  rcases le_total z (1/5) with h|h<;>[have k:=K a h;have k:=K h b]<;>linarith [k 0 8,k 1 7,k 2 6,k 3 5,k 4 4,k 5 3,k 6 2,k 7 1,k 8 0]
lemma locl {f:Space→ℝ} (h:ContDiff ℝ 1 f) (A):∃a≤0,HI (fun x=>if ‖x-A‖≤1.08 then (1/‖x-A‖-2.9)*(f x*f x)-1/10*GG f x else 0) a:=by
  let w (x:Space):ℝ:=max (1-‖x-A‖^2/1.1664) 0^2/2
  have c0:ContDiff ℝ 1 fun t:ℝ=>max t 0^2:=contDiff_one_iff_deriv.2 ⟨fun t=>(psq_d t).differentiableAt,by rw [funext fun t=>(psq_d t).deriv];/-> ⊢ Continuous fun t => 2 * max t 0 -/ fun_prop⟩
  have c:ContDiff ℝ 1 w:=(c0.comp (contDiff_const.sub (((contDiff_id.sub contDiff_const).norm_sq ℝ).div_const _))).div_const _
  have E (x d):Dv d w x=(-2*max (1-‖x-A‖^2/1.1664) 0/1.1664)*(x-A) d:=
    (Dv_r (φ:=fun t=>max (1-t/1.1664) 0^2/2) (((psq_d _).comp _ (((hasDerivAt_id' _).div_const _).const_sub _)).div_const _) d).trans (by ring)
  have Z (x:Space) (o:¬‖x-A‖≤1.08):max (1-‖x-A‖^2/1.1664) 0=0:=max_eq_right (by norm_num at o ⊢;/-> x : Space;  o : 27 / 25 < ‖x - A‖  ⊢ 1 ≤ ‖x - A‖ ^ 2 / (729 / 625) -/ nlinarith)
  have K:=isCompact_closedBall A 1.08
  --> K : IsCompact (Metric.closedBall A 1.08)
  have C:=c.mul (h.mul h)
  --> C : ContDiff ℝ 1 fun x => w x * (f x * f x)
  have S:HasCompactSupport fun x=>w x*(f x*f x):=.intro K fun x o=>by simp [w,Z x (by rwa [←mem_closedBall_iff_norm])]
  have R:IntegrableOn (fun x=>1/‖x-A‖) (Metric.closedBall A 1.08):=by
    have n:=Ga_n one_pos A
    --> n : Nice (Ga 1 A)
    have p (x):Ga 1 A x≠0:=Real.exp_ne_zero _
    exact (((n.cl A).hi n.l).i.integrableOn.mul_continuousOn (g':=fun x=>(Ga 1 A x)⁻¹^2) ((n.c.continuous.inv₀ p).pow 2).continuousOn K).congr (.of_forall fun x=>by have:=p x;dsimp only;/-> x : Space;  this : Ga 1 A x ≠ 0  ⊢ 1 / ‖x - A‖ * Ga 1 A x * Ga 1 A x * (Ga 1 A x)⁻¹ ^ 2 = 1 / ‖x - A‖ -/ field_simp)
  have cf:=h.continuous;have cd:=Dv_c h
  --> cf : Continuous f;  cd : ∀ (d : Fin 3), Continuous (Dv d f)
  have I:IntegrableOn (fun x=>(1/‖x-A‖-2.9)*(f x*f x)-1/10*GG f x) (Metric.closedBall A 1.08):=
    (IntegrableOn.mul_continuousOn (R.sub (continuousOn_const.integrableOn_compact K)) (cf.mul cf).continuousOn K).sub (ContinuousOn.integrableOn_compact K (by unfold GG;/-> ⊢ ContinuousOn (fun x => 1 / 10 * ∑ d, Dv d f x * Dv d f x) (Metric.closedBall A 1.08) -/ fun_prop))
  have H:=(HI.of (I.integrable_indicator K.measurableSet)).cg (g:=fun x=>if ‖x-A‖≤1.08 then (1/‖x-A‖-2.9)*(f x*f x)-1/10*GG f x else 0) (fun x=>by simp only [Set.indicator,mem_closedBall_iff_norm]) rfl
  --> H : HI (fun x => if ‖x - A‖ ≤ 1.08 then (1 / ‖x - A‖ - 2.9) * (f x * f x) - 1 / 10 * GG f x else 0) (∫ (x : Space), (Metric.closedBall A 1.08).indicator (fun x => (1 / ‖x - A‖ - 2.9) * (f x * f x) - 1 / 10 * GG f x) x)
  have W:=c.differentiable one_ne_zero;have D:=h.differentiable one_ne_zero
  --> W : Differentiable ℝ w;  D : Differentiable ℝ f
  refine ⟨_,rad1 A C (fun x=>mul_nonneg (by positivity) (mul_self_nonneg _)) (C.continuous.integrable_of_hasCompactSupport S) (fun d=>(Dv_c C d).integrable_of_hasCompactSupport (S.fderiv_apply ℝ _)) ((R.mul_continuousOn C.continuous.continuousOn K).integrable_of_forall_notMem_eq_zero fun x o=>by simp [w,Z x (by rwa [←mem_closedBall_iff_norm])]) H fun x n=>?_,H⟩
  --> x : Space;  n : 0 < ‖x - A‖
  --> ⊢ (if ‖x - A‖ ≤ 1.08 then … else 0) ≤ ‖x - A‖⁻¹ * (2 * (w x * (f x * f x)) + ∑ d, (x - A).ofLp d * Dv d (fun x => w x * (f x * f x)) x)
  split_ifs with o
  --> o : ‖x - A‖ ≤ 1.08
  --> ⊢ (1 / ‖x - A‖ - 2.9) * (f x * f x) - 1 / 10 * GG f x ≤ ‖x - A‖⁻¹ * (2 * (w x * (f x * f x)) + ∑ d, (x - A).ofLp d * Dv d (fun x => w x * (f x * f x)) x)
  · refine rad2 W D (E x) n (by norm_num) ?_
    --> ⊢ 1 / ‖x - A‖ - 2.9 ≤ 2 * w x / ‖x - A‖ + -2 * max (1 - ‖x - A‖ ^ 2 / 1.1664) 0 / 1.1664 * ‖x - A‖ - w x ^ 2 / (1 / 10)
    simp only [w];generalize ‖x-A‖=r at n o
    --> r : ℝ;  n : 0 < r;  o : r ≤ 1.08
    --> ⊢ 1 / r - 2.9 ≤ 2 * (max (1 - r ^ 2 / 1.1664) 0 ^ 2 / 2) / r + -2 * max (1 - r ^ 2 / 1.1664) 0 / 1.1664 * r - (max (1 - r ^ 2 / 1.1664) 0 ^ 2 / 2) ^ 2 / (1 / 10)
    rw [max_eq_left (by norm_num at o ⊢;/-> o : r ≤ 27 / 25  ⊢ r ^ 2 / (729 / 625) ≤ 1 -/ nlinarith)]
    --> ⊢ 1 / r - 2.9 ≤ 2 * ((1 - r ^ 2 / 1.1664) ^ 2 / 2) / r + -2 * (1 - r ^ 2 / 1.1664) / 1.1664 * r - ((1 - r ^ 2 / 1.1664) ^ 2 / 2) ^ 2 / (1 / 10)
    have:2*((1-r^2/1.1664)^2/2)/r=1/r-2*r/1.1664+r^3/1.1664^2:=by field_simp;/-> ⊢ (1.1664 - r ^ 2) ^ 2 = 1.1664 * (1.1664 - 2 * r ^ 2) + r ^ 4 -/ ring
    rw [this];have:=lpoly (z:=r*(25/27)) (by positivity) (by linarith)
    --> this : (4 * (r * (25 / 27)) - 3 * (r * (25 / 27)) ^ 3) * (25 / 27) + 5 / 2 * (1 - (r * (25 / 27)) ^ 2) ^ 4 ≤ 29 / 10
    --> ⊢ 1 / r - 2.9 ≤ 1 / r - 2 * r / 1.1664 + r ^ 3 / 1.1664 ^ 2 + … - …
    norm_num only;/-> ⊢ 1 / r - 29 / 10 ≤ 1 / r - 2 * r / (729 / 625) + r ^ 3 / (531441 / 390625) + -2 * (1 - r ^ 2 / (729 / 625)) / (729 / 625) * r - ((1 - r ^ 2 / (729 / 625)) ^ 2 / 2) ^ 2 / (1 / 10) -/ linarith
  --> o : ¬‖x - A‖ ≤ 1.08
  --> ⊢ 0 ≤ ‖x - A‖⁻¹ * (2 * (w x * (f x * f x)) + ∑ d, (x - A).ofLp d * Dv d (fun x => w x * (f x * f x)) x)
  · simp [Dv_mul W (D.fun_mul D),E,Z x o,show w x=0 by simp [w,Z x o]]

end
noncomputable section open MeasureTheory Numerics Finset Filter Topology --B
def Bx:Set Space:=WithLp.ofLp⁻¹' Set.Icc (fun _=> -9.25) (fun _=>9.25)
lemma Bx_c:IsCompact Bx:=(EuclideanSpace.equiv (Fin 3) ℝ).toHomeomorph.isCompact_preimage.2 isCompact_Icc
section
variable {f g:Space→ℝ} {a b:ℝ}
structure HB (f:Space→ℝ) (a:ℝ):Prop where
  i: Integrable f (volume.restrict Bx)
  e: ∫ x in Bx,f x=a
lemma HB.add (h:HB f a) (k:HB g b):HB (fun x=>f x+g x) (a+b):=⟨h.i.add k.i,by rw [integral_add h.i k.i,h.e,k.e]⟩
lemma HB.sub (h:HB f a) (k:HB g b):HB (fun x=>f x-g x) (a-b):=⟨h.i.sub k.i,by rw [integral_sub h.i k.i,h.e,k.e]⟩
lemma HB.mul (h:HB f a) (c:ℝ):HB (fun x=>c*f x) (c*a):=⟨h.i.const_mul c,by rw [integral_const_mul,h.e]⟩
lemma HB.sum {ι} (s:Finset ι) {f:ι→Space→ℝ} {a:ι→ℝ} (h:∀i∈s,HB (f i) (a i)):HB (fun x=>∑ i∈s,f i x) (∑ i∈s,a i) := …  -- left out, as it's much like another proof
lemma HB.cg (h:HB f a) (e:∀x,f x=g x) (k:a=b):HB g b:=by rwa [←funext e,←k]
lemma HB.le (h:HB f a) (k:HB g b) (e:∀x,f x≤ g x):a≤ b:=by rw [←h.e,←k.e];/-> ⊢ ∫ (x : Space) in Bx, f x ≤ ∫ (x : Space) in Bx, g x -/ exact integral_mono h.i k.i e
lemma HB.eq (h:HB f a) (k:HB g b) (e:∀x,f x=g x):a=b:=by rw [←h.e,←k.e,funext e]
lemma HB.pos (h:HB f a) (e:∀x,0≤ f x):0≤ a:=h.e ▸ integral_nonneg e
end
def bp (f g:Space→ℝ):ℝ:=∫ x in Bx,f x*g x
lemma HB.of {f:Space→ℝ} (h:Continuous f):HB f (∫ x in Bx,f x):=⟨h.continuousOn.integrableOn_compact Bx_c,rfl⟩
lemma hbp {f g:Space→ℝ} (h:Continuous f) (k:Continuous g):HB (fun x=>f x*g x) (bp f g):=.of (h.mul k)
lemma Bx_i (f:Space→ℝ):∫ x in Bx,f x=∫ y:Fin 3→ℝ in Set.Icc (fun _=> -9.25) (fun _=>9.25),f (WithLp.toLp 2 y):=
  (PiLp.volume_preserving_ofLp (Fin 3)).setIntegral_preimage_emb (MeasurableEquiv.toLp 2 _).symm.measurableEmbedding (fun y=>f (WithLp.toLp 2 y)) _
def H1 (f:ℝ→ℝ) (a:ℝ):Prop:=HI ((Set.Icc (-9.25) 9.25).indicator f) a
lemma Bx_m (x):x∈Bx↔∀d,x d∈Set.Icc (-9.25:ℝ) 9.25:=forall_and.symm
lemma HB.p3 {f:Fin 3→ℝ→ℝ} {a:Fin 3→ℝ} (h:∀i,H1 (f i) (a i)):HB (fun x=>∏ i,f i (x i)) (∏ i,a i):=by
  have:=(HI.p3 h).cg (g:=Bx.indicator fun x=>∏ i,f i (x i)) (fun x=>by simp only [Set.indicator,Bx_m,prod_ite_zero,mem_univ,true_implies]) rfl
  --> this : HI (Bx.indicator fun x => ∏ i, f i (x.ofLp i)) (∏ i, a i)
  exact ⟨(integrable_indicator_iff Bx_c.measurableSet).1 this.i,by rw [←integral_indicator Bx_c.measurableSet,this.e]⟩
def cw (n:ℕ) (t:ℝ):ℝ:=Real.cos (n*kk*(t+9.25))
def sw (n:ℕ) (t:ℝ):ℝ:=Real.sin (n*kk*(t+9.25))
lemma kk_p:0< kk:=by unfold kk;/-> ⊢ 0 < Real.pi / 18.5 -/ positivity
lemma cw_d (n t):HasDerivAt (cw n) (-(n*kk)*sw n t) t:=(((hasDerivAt_id' t).add_const _).const_mul _).cos.congr_deriv (by unfold sw;/-> ⊢ -Real.sin (↑n * kk * (t + 9.25)) * (↑n * kk * 1) = -(↑n * kk) * Real.sin (↑n * kk * (t + 9.25)) -/ ring)
lemma sw_d (n t):HasDerivAt (sw n) (n*kk*cw n t) t:=(((hasDerivAt_id' t).add_const _).const_mul _).sin.congr_deriv (by unfold cw;/-> ⊢ Real.cos (↑n * kk * (t + 9.25)) * (↑n * kk * 1) = ↑n * kk * Real.cos (↑n * kk * (t + 9.25)) -/ ring)
lemma sw_0 (n):sw n (-9.25)=0∧sw n 9.25=0:=⟨by simp [sw],by rw [←Real.sin_nat_mul_pi n,sw,kk];congr 1;/-> ⊢ ↑n * (Real.pi / 18.5) * (9.25 + 9.25) = ↑n * Real.pi -/ ring⟩
lemma cw_i (n:ℕ) {a b:ℝ} (h:a≤ b):HI ((Set.Icc a b).indicator (cw n)) (if n=0 then b-a else (sw n b-sw n a)/(n*kk)):=by
  have c:Continuous (cw n):=by unfold cw;/-> ⊢ Continuous fun t => Real.cos (↑n * kk * (t + 9.25)) -/ fun_prop
  refine ⟨c.integrableOn_Icc.integrable_indicator measurableSet_Icc,?_⟩
  --> ⊢ ∫ (x : ℝ), (Set.Icc a b).indicator (cw n) x = if n = 0 then b - a else (sw n b - sw n a) / (↑n * kk)
  rw [integral_indicator measurableSet_Icc,integral_Icc_eq_integral_Ioc,←intervalIntegral.integral_of_le h]
  --> ⊢ ∫ (x : ℝ) in a..b, cw n x = if n = 0 then b - a else (sw n b - sw n a) / (↑n * kk)
  split_ifs with e
  --> e : n = 0  ⊢ ∫ (x : ℝ) in a..b, cw n x = b - a
  · simp [cw,e]
  --> e : ¬n = 0  ⊢ ∫ (x : ℝ) in a..b, cw n x = (sw n b - sw n a) / (↑n * kk)
  have:=kk_p
  --> this : 0 < kk
  rw [←intervalIntegral.integral_eq_sub_of_hasDerivAt (fun t _=>sw_d n t) ((c.intervalIntegrable a b).const_mul _),intervalIntegral.integral_const_mul];/-> ⊢ ∫ (x : ℝ) in a..b, cw n x = (↑n * kk * ∫ (x : ℝ) in a..b, cw n x) / (↑n * kk) -/ field_simp
lemma cw_m (a b t):cw a t*cw b t=1/2*∑ e ∈ Finset.range (2),cw (pm e a b) t:=by
  wlog h:b≤ a
  --> this : ∀ (a b : ℕ) (t : ℝ), b ≤ a → cw a t * cw b t = 1 / 2 * ∑ e ∈ range 2, cw (pm e a b) t
  --> h : ¬b ≤ a
  · rw [mul_comm,this b a t (by omega)];/-> ⊢ 1 / 2 * ∑ e ∈ range 2, cw (pm e b a) t = 1 / 2 * ∑ e ∈ range 2, cw (pm e a b) t -/ simp only [pm,add_comm]
  --> h : b ≤ a
  simp [sum_range_succ,pm,cw,h,add_mul,sub_mul,Real.cos_add,Real.cos_sub];/-> ⊢ Real.cos (↑a * kk * (t + 9.25)) * Real.cos (↑b * kk * (t + 9.25)) = 2⁻¹ * (Real.cos (↑a * kk * (t + 9.25)) * Real.cos (↑b * kk * (t + 9.25)) + Real.cos (↑a * kk * (t + 9.25)) * Real.cos (↑b * kk * (t + 9.25))) -/ ring
lemma cw_o (a b):H1 (fun t=>nr a*cw a t*(nr b*cw b t)) (if a=b then 1 else 0):=by
  refine ((HI.sum (range 2) fun e _=>cw_i (pm e a b) (a:= -9.25) (b:=9.25) (by norm_num)).mul (nr a*nr b/2)).cg (fun t=>?_) ?_
  --> t : ℝ
  --> ⊢ nr a * nr b / 2 * ∑ i ∈ range 2, (Set.Icc (-9.25) 9.25).indicator (cw (pm i a b)) t = (Set.Icc (-9.25) 9.25).indicator … t
  · simp only [Set.indicator];split_ifs
    --> h✝ : t ∈ Set.Icc (-9.25) 9.25
    --> ⊢ nr a * nr b / 2 * ∑ x ∈ range 2, cw (pm x a b) t = nr a * cw a t * (nr b * cw b t)
    · linear_combination -(nr a*nr b)*cw_m a b t
    --> h✝ : t ∉ Set.Icc (-9.25) 9.25  ⊢ nr a * nr b / 2 * ∑ x ∈ range 2, 0 = 0
    · simp
  --> ⊢ (nr a * nr b / 2 * ∑ i ∈ range 2, if pm i a b = 0 then 9.25 - -9.25 else (sw (pm i a b) 9.25 - sw (pm i a b) (-9.25)) / (↑(pm i a b) * kk)) = if a = b then 1 else 0
  by_cases e:a=b
  --> e : a = b
  · subst e;rw [nr,Real.mul_self_sqrt (by split_ifs<;>norm_num)]
    --> ⊢ ((if a = 0 then 1 / 18.5 else 1 / 9.25) / 2 * ∑ i ∈ range 2, if pm i a a = 0 then 9.25 - -9.25 else (sw (pm i a a) 9.25 - sw (pm i a a) (-9.25)) / (↑(pm i a a) * kk)) = if a = a then 1 else 0
    by_cases e:a=0<;>simp [sw_0,sum_range_succ,pm,e]<;>norm_num
  --> e : ¬a = b
  · have this (i):pm i a b≠0:=by unfold pm;/-> ⊢ (if i = 0 then a + b else a - b + (b - a)) ≠ 0 -/ split_ifs<;>omega
    simp [sw_0,this,e]
def CW (k:Fin 3→ℕ) (x:Space):ℝ:=∏ d,cw (k d) (x d)
def NR (k:Fin 3→ℕ):ℝ:=∏ d,nr (k d)
def EW (k:Fin 3→ℕ) (x:Space):ℝ:=NR k*CW k x
@[fun_prop] lemma EW_s (k):ContDiff ℝ 1 (EW k):=by unfold EW CW cw;simp only [Fin.prod_univ_three];/-> ⊢ ContDiff ℝ 1 fun x => NR k * (Real.cos (↑(k 0) * kk * (x.ofLp 0 + 9.25)) * Real.cos (↑(k 1) * kk * (x.ofLp 1 + 9.25)) * Real.cos (↑(k 2) * kk * (x.ofLp 2 + 9.25))) -/ fun_prop
@[fun_prop] lemma EW_c (k):Continuous (EW k):=(EW_s k).continuous
lemma EW_o (k l):HB (fun x=>EW k x*EW l x) (if k=l then 1 else 0):=
  (HB.p3 fun d=>cw_o (k d) (l d)).cg (fun x=>by simp only [EW,NR,CW,prod_mul_distrib]) (by simp [prod_ite_zero,funext_iff])
lemma EW_m (k l x):EW k x*EW l x=NR k*NR l/8*∑ e ∈ Finset.range (2),∑ f ∈ Finset.range (2),∑ g ∈ Finset.range (2),CW ![pm e (k 0) (l 0),pm f (k 1) (l 1),pm g (k 2) (l 2)] x:=by
  rw [EW,EW,mul_mul_mul_comm,CW,CW,←prod_mul_distrib];simp only [cw_m]
  --> ⊢ NR k * NR l * ∏ x_1, 1 / 2 * ∑ e ∈ range 2, cw (pm e (k x_1) (l x_1)) (x.ofLp x_1) = …
  simp [CW,Fin.prod_univ_three,sum_range_succ];ring
lemma Dv_p {f:Fin 3→ℝ→ℝ} {v:Fin 3→ℝ} {x:Space} (h:∀i,HasDerivAt (f i) (v i) (x i)) (d):Dv d (fun x=>∏ i,f i (x i)) x=∏ i,if i=d then v i else f i (x i):=by
  have a (i):HasFDerivAt (fun x:Space=>f i (x i)) _ x:=(h i).comp_hasFDerivAt x (EuclideanSpace.proj i:Space→L[ℝ]ℝ).hasFDerivAt
  --> a : ∀ (i : Fin 3), HasFDerivAt (fun x => f i (x.ofLp i)) (v i • EuclideanSpace.proj i) x
  simp only [Fin.prod_univ_three];rw [Dv,(((a 0).fun_mul (a 1)).fun_mul (a 2)).fderiv]
  --> ⊢ ((f 0 (x.ofLp 0) * f 1 (x.ofLp 1)) • v 2 • EuclideanSpace.proj 2 + f 2 (x.ofLp 2) • (f 0 (x.ofLp 0) • v 1 • EuclideanSpace.proj 1 + f 1 (x.ofLp 1) • v 0 • EuclideanSpace.proj 0)) (EuclideanSpace.single d 1) = ((if 0 = d then v 0 else f 0 (x.ofLp 0)) * if 1 = d then v 1 else f 1 (x.ofLp 1)) * if 2 = d then v 2 else f 2 (x.ofLp 2)
  fin_cases d<;>simp<;>ring
lemma divz {F:Space→ℝ} (c:ContDiff ℝ 1 F) (d) (z:∀x:Space,x d= -9.25∨x d=9.25→F x=0):HB (Dv d F) 0:=by
  refine ⟨(HB.of (Dv_c c d)).i,?_⟩
  --> ⊢ ∫ (x : Space) in Bx, Dv d F x = 0
  let L:(Fin 3→ℝ)→L[ℝ]Space:=(EuclideanSpace.equiv (Fin 3) ℝ).symm
  have e (y):∑ i,(if i=d then (fderiv ℝ F (L y)).comp L else 0) (Pi.single i 1)=Dv d F (WithLp.toLp 2 y):=by
    rw [sum_eq_single d (by simp +contextual) (by simp),if_pos rfl];/-> ⊢ (fderiv ℝ F (L y) ∘SL L) (Pi.single d 1) = Dv d F (WithLp.toLp 2 y) -/ rfl
  have:=integral_divergence_of_hasFDerivAt_off_countable' (n:=2) (fun _=> -9.25) (fun _=>9.25) (fun _=>by norm_num) (fun i y=>if i=d then F (L y) else 0) (fun i y=>if i=d then (fderiv ℝ F (L y)).comp L else 0) ∅ (by simp) (fun i=>by have:=c.continuous;split_ifs<;>fun_prop) (fun y _ i=>by split_ifs;exacts [(c.differentiable one_ne_zero _).hasFDerivAt.comp y L.hasFDerivAt,hasFDerivAt_const _ _]) (by simp only [e];/-> ⊢ IntegrableOn (fun x => Dv d F (WithLp.toLp 2 x)) (Set.Icc (fun x => -9.25) fun x => 9.25) volume -/ exact ((Dv_c c d).comp L.continuous).integrableOn_Icc)
  simp only [e] at this
  --> this : ∫ (x : Fin (2 + 1) → ℝ) in Set.Icc (fun x => -9.25) fun x => 9.25, Dv d F (WithLp.toLp 2 x) = ∑ i, ((∫ (x : Fin 2 → ℝ) in Set.Icc ((fun x => -9.25) ∘ i.succAbove) ((fun x => 9.25) ∘ i.succAbove), if i = d then F (L (i.insertNth 9.25 x)) else 0) - ∫ (x : Fin 2 → ℝ) in Set.Icc ((fun x => -9.25) ∘ i.succAbove) ((fun x => 9.25) ∘ i.succAbove), if i = d then F (L (i.insertNth (-9.25) x)) else 0)
  rw [Bx_i,this];refine sum_eq_zero fun i _=>?_
  --> i : Fin (2 + 1);  x✝ : i ∈ univ
  --> ⊢ ((∫ (x : Fin 2 → ℝ) in Set.Icc ((fun x => -9.25) ∘ i.succAbove) ((fun x => 9.25) ∘ i.succAbove), if i = d then F (L (i.insertNth 9.25 x)) else 0) - ∫ (x : Fin 2 → ℝ) in Set.Icc ((fun x => -9.25) ∘ i.succAbove) ((fun x => 9.25) ∘ i.succAbove), if i = d then F (L (i.insertNth (-9.25) x)) else 0) = 0
  split_ifs with h
  --> h : i = d
  --> ⊢ (∫ (x : Fin 2 → ℝ) in …, F (L (i.insertNth 9.25 x))) - ∫ (x : Fin 2 → ℝ) in …, F (L (i.insertNth (-9.25) x)) = 0
  · subst h
    --> z : ∀ (x : Space), x.ofLp i = -9.25 ∨ x.ofLp i = 9.25 → F x = 0
    --> e : ∀ (y : Fin 3 → ℝ), ∑ i_1, (if i_1 = i then fderiv ℝ F (L y) ∘SL L else 0) (Pi.single i_1 1) = Dv i F (WithLp.toLp 2 y)
    --> this : ∫ (x : Fin (2 + 1) → ℝ) in …, Dv i F (WithLp.toLp 2 x) = ∑ i_1, ((∫ (x : Fin 2 → ℝ) in Set.Icc ((fun x => -9.25) ∘ i_1.succAbove) ((fun x => 9.25) ∘ i_1.succAbove), if i_1 = i then F (L (i_1.insertNth 9.25 x)) else 0) - ∫ (x : Fin 2 → ℝ) in Set.Icc ((fun x => -9.25) ∘ i_1.succAbove) ((fun x => 9.25) ∘ i_1.succAbove), if i_1 = i then F (L (i_1.insertNth (-9.25) x)) else 0)
    have a (y):F (L (i.insertNth 9.25 y))=0:=z _ (.inr (by simp [L]))
    have b (y):F (L (i.insertNth (-9.25) y))=0:=z _ (.inl (by simp [L]))
    simp [a,b]
  --> h : ¬i = d  ⊢ (∫ (x : Fin 2 → ℝ) in …, 0) - ∫ (x : Fin 2 → ℝ) in …, 0 = 0
  · simp
def LA (k:Fin 3→ℕ):ℝ:=∑ d,(k d*kk)^2
lemma EW_k {f} (c:ContDiff ℝ 1 f) (k):HB (fun x=>∑ d,Dv d f x*Dv d (EW k) x) (LA k*bp f (EW k)):=by
  rw [LA,sum_mul];refine HB.sum _ fun d _=>?_
  --> d : Fin 3;  x✝ : d ∈ univ  ⊢ HB (fun x => Dv d f x * Dv d (EW k) x) ((↑(k d) * kk) ^ 2 * bp f (EW k))
  let S (x:Space):ℝ:=∏ i,(if i=d then sw (k i) else cw (k i)) (x i)
  have s:ContDiff ℝ 1 S:=contDiff_prod fun i _=>by split_ifs<;>simp only [sw,cw]<;>fun_prop
  have a (x):Dv d (EW k) x= -(k d*kk)*NR k*S x:=by
    unfold EW CW;rw [Dv_cm (by simp only [cw,Fin.prod_univ_three];fun_prop),Dv_p fun i=>cw_d _ _]
    --> ⊢ (NR k * ∏ i, if i = d then -(↑(k i) * kk) * sw (k i) (x.ofLp i) else cw (k i) (x.ofLp i)) = -(↑(k d) * kk) * NR k * S x
    simp only [S,Fin.prod_univ_three];fin_cases d<;>simp<;>ring
  have b (x):Dv d S x=k d*kk*CW k x:=by
    rw [Dv_p (v:=fun i=>if i=d then k i*kk*cw (k i) (x i) else -(k i*kk)*sw (k i) (x i)) fun i=>by split_ifs;/-> i : Fin 3;  h✝ : i = d  ⊢ HasDerivAt (sw (k i)) (↑(k i) * kk * cw (k i) (x.ofLp i)) (x.ofLp i) -/ exacts [sw_d _ _,cw_d _ _]]
    --> ⊢ (∏ i, if i = d then if i = d then ↑(k i) * kk * cw (k i) (x.ofLp i) else -(↑(k i) * kk) * sw (k i) (x.ofLp i) else (if i = d then sw (k i) else cw (k i)) (x.ofLp i)) = ↑(k d) * kk * CW k x
    simp only [CW,Fin.prod_univ_three];fin_cases d<;>simp<;>ring
  refine (((hbp c.continuous (EW_c k)).mul ((k d*kk)^2)).sub ((divz (c.mul s) d fun x h=>mul_eq_zero_of_right _ (prod_eq_zero (mem_univ d) (by rcases h with h|h<;>simp [h,sw_0]))).mul (k d*kk*NR k))).cg (fun x=>?_) (by ring)
  --> x : Space
  --> ⊢ (↑(k d) * kk) ^ 2 * (f x * EW k x) - ↑(k d) * kk * NR k * Dv d (fun x => f x * S x) x = Dv d f x * Dv d (EW k) x
  rw [Dv_mul (c.differentiable one_ne_zero) (s.differentiable one_ne_zero),a,b,EW];/-> ⊢ (↑(k d) * kk) ^ 2 * (f x * (NR k * CW k x)) - ↑(k d) * kk * NR k * (f x * (↑(k d) * kk * CW k x) + Dv d f x * S x) = Dv d f x * (-(↑(k d) * kk) * NR k * S x) -/ ring
def TP (S:Finset (Fin 3→ℕ)) (c:(Fin 3→ℕ)→ℝ) (x:Space):ℝ:=∑ k∈S,c k*EW k x
def TQ (S:Finset (Fin 3→ℕ)) (f:Space→ℝ) (x:Space):ℝ:=f x-TP S (fun k=>bp f (EW k)) x
lemma TP_s (S c):ContDiff ℝ 1 (TP S c):=by unfold TP;/-> ⊢ ContDiff ℝ 1 fun x => ∑ k ∈ S, c k * EW k x -/ fun_prop
section
variable {f:Space→ℝ} (c:ContDiff ℝ 1 f)
include c
lemma TQ_s (S):ContDiff ℝ 1 (TQ S f):=c.sub (TP_s _ _)
lemma TP_i (S a):HB (fun x=>f x*TP S a x) (∑ k∈S,a k*bp f (EW k)):=
  (HB.sum S fun k _=>(hbp c.continuous (EW_c k)).mul (a k)).cg (fun x=>by rw [TP,mul_sum];exact Finset.sum_congr rfl fun _ _=>by ring) rfl
lemma TQ_o {S k} (h:k∈S):bp (TQ S f) (EW k)=0:=
  (((hbp c.continuous (EW_c k)).sub (HB.sum S fun l _=>(EW_o l k).mul (bp f (EW l)))).cg (fun x=>by simp only [TQ,TP,sub_mul,sum_mul,mul_assoc]) (by simp [h])).e
lemma TQ_z (S a):HB (fun x=>TQ S f x*TP S a x) 0:=(TP_i (TQ_s c S) S a).cg (fun _=>rfl) (sum_eq_zero fun k h=>by rw [TQ_o c h,mul_zero])
def KB (f:Space→ℝ):ℝ:=∫ x in Bx,∑ d,Dv d f x*Dv d f x
lemma KB_i:HB (fun x=>∑ d,Dv d f x*Dv d f x) (KB f):=.of (by have:=Dv_c c;/-> this : ∀ (d : Fin 3), Continuous (Dv d f)  ⊢ Continuous fun x => ∑ d, Dv d f x * Dv d f x -/ fun_prop)
lemma KB_s (S):KB f-KB (TQ S f)=∑ k∈S,LA k*bp f (EW k)^2:=by
  have q:=TQ_s c S
  --> q : ContDiff ℝ 1 (TQ S f)
  refine (((KB_i c).sub (KB_i q)).eq (HB.sum S fun k _=>((EW_k c k).add (EW_k q k)).mul (bp f (EW k))) fun x=>?_).trans (Finset.sum_congr rfl fun k h=>by beta_reduce;rw [TQ_o c h];/-> k : Fin 3 → ℕ;  h : k ∈ S  ⊢ bp f (EW k) * (LA k * bp f (EW k) + LA k * 0) = LA k * bp f (EW k) ^ 2 -/ ring)
  --> x : Space
  --> ⊢ ∑ d, Dv d f x * Dv d f x - ∑ d, Dv d (TQ S f) x * Dv d (TQ S f) x = ∑ i ∈ S, bp f (EW i) * (∑ d, Dv d f x * Dv d (EW i) x + ∑ d, Dv d (TQ S f) x * Dv d (EW i) x)
  simp only [←sum_add_distrib,←sum_sub_distrib,mul_sum];rw [sum_comm];refine Finset.sum_congr rfl fun d _=>?_
  --> d : Fin 3;  x✝ : d ∈ univ
  --> ⊢ Dv d f x * Dv d f x - Dv d (TQ S f) x * Dv d (TQ S f) x = ∑ x_1 ∈ S, bp f (EW x_1) * (Dv d f x * Dv d (EW x_1) x + Dv d (TQ S f) x * Dv d (EW x_1) x)
  have D:HasFDerivAt (TQ S f) _ x:=(c.differentiable one_ne_zero x).hasFDerivAt.sub (HasFDerivAt.fun_sum (u:=S) fun k _=>((EW_s k).differentiable one_ne_zero x).hasFDerivAt.const_mul (bp f (EW k)))
  --> D : HasFDerivAt (TQ S f) (fderiv ℝ f x - ∑ i ∈ S, bp f (EW i) • fderiv ℝ (EW i) x) x
  have:Dv d f x-Dv d (TQ S f) x=∑ k∈S,bp f (EW k)*Dv d (EW k) x:=by simp [Dv,D.fderiv]
  rw [mul_self_sub_mul_self,this,mul_sum];/-> ⊢ ∑ i ∈ S, (Dv d f x + Dv d (TQ S f) x) * (bp f (EW i) * Dv d (EW i) x) = … -/ exact Finset.sum_congr rfl fun _ _=>by ring
lemma dens3 {e:ℝ} (h:0< e):∃S a,∀x∈Bx,|TP S a x-f x|< e:=by
  let v (k):C(Space,ℝ):=⟨EW k,EW_c k⟩
  let u (k):C(Bx,ℝ):=⟨fun x=>EW k x,by fun_prop⟩
  let w (k):C(Bx,ℝ):=⟨fun x=>CW k x,by unfold CW cw;/-> k : Fin 3 → ℕ  ⊢ Continuous fun x => ∏ d, Real.cos (↑(k d) * kk * ((↑x).ofLp d + 9.25)) -/ fun_prop⟩
  let M:=Submodule.span ℝ (Set.range u)
  have W (k):w k∈M:=(M.smul_mem_iff (s:=NR k) (prod_pos fun d _=>by unfold nr;split_ifs<;>positivity).ne').1 (Submodule.subset_span ⟨k,rfl⟩)
  have m:M*M≤ M:=by
    rw [Submodule.span_mul_span,Submodule.span_le];rintro _ ⟨_,⟨k,rfl⟩,_,⟨l,rfl⟩,rfl⟩
    --> k l : Fin 3 → ℕ  ⊢ (fun x1 x2 => x1 * x2) (u k) (u l) ∈ ↑M
    have:u k*u l=(NR k*NR l/8)•∑ e ∈ Finset.range (2),∑ f ∈ Finset.range (2),∑ g ∈ Finset.range (2),w ![pm e (k 0) (l 0),pm f (k 1) (l 1),pm g (k 2) (l 2)]:=by ext x;/-> x : ↑Bx  ⊢ (u k * u l) x = ((NR k * NR l / 8) • …) x -/ simp [u,w,EW_m]
    change u k*u l∈M;rw [this];/-> ⊢ (NR k * NR l / 8) • ∑ e ∈ range 2, ∑ f ∈ range 2, ∑ g ∈ range 2, w ![pm e (k 0) (l 0), pm f (k 1) (l 1), pm g (k 2) (l 2)] ∈ M -/ exact M.smul_mem _ (sum_mem fun _ _=>sum_mem fun _ _=>sum_mem fun _ _=>W _)
  let A:=M.toSubalgebra (by convert W 0;ext x;simp [w,CW,cw]) fun x y a b=>m (Submodule.mul_mem_mul a b)
  have:=isCompact_iff_compactSpace.1 Bx_c
  --> this : CompactSpace ↑Bx
  have s:A.SeparatesPoints:=by
    intro x y n
    --> x y : ↑Bx;  n : x ≠ y  ⊢ ∃ f ∈ (fun f => ⇑f) '' ↑A, f x ≠ f y
    obtain ⟨d,o⟩:∃d,x.1 d≠y.1 d:=by contrapose! n;ext d;/-> n : ∀ (d : Fin 3), (↑x).ofLp d = (↑y).ofLp d;  d : Fin 3  ⊢ (↑x).ofLp d = (↑y).ofLp d -/ exact n d
    have E (x:Bx):w (Pi.single d 1) x=Real.cos (kk*(x.1 d+9.25)):=by fin_cases d<;>simp [w,CW,cw,Fin.prod_univ_three]
    have I (x:Bx):kk*(x.1 d+9.25)∈Set.Icc 0 Real.pi:=by
      obtain ⟨a,b⟩:=(Bx_m _).1 x.2 d
      --> a : -9.25 ≤ (↑x).ofLp d;  b : (↑x).ofLp d ≤ 9.25
      have:Real.pi=18.5*kk:=by unfold kk;/-> ⊢ Real.pi = 18.5 * (Real.pi / 18.5) -/ ring
      constructor<;>nlinarith [kk_p]
    exact ⟨_,⟨w (Pi.single d 1),W _,rfl⟩,fun k=>o (add_right_cancel (mul_left_cancel₀ kk_p.ne' (Real.injOn_cos (I x) (I y) (by rwa [←E,←E]))))⟩
  obtain ⟨g,G⟩:=ContinuousMap.exists_mem_subalgebra_near_continuous_of_separatesPoints A s (fun x=>f x) (c.continuous.comp continuous_subtype_val) e h
  --> g : ↥A;  G : ∀ (x : ↑Bx), ‖↑g x - f ↑x‖ < e
  obtain ⟨a,E⟩:=Finsupp.mem_span_range_iff_exists_finsupp.1 (show g.1∈M from g.2)
  --> a : (Fin 3 → ℕ) →₀ ℝ;  E : (a.sum fun i a => a • u i) = ↑g
  refine ⟨a.support,a,fun x k=>?_⟩
  --> x : Space;  k : x ∈ Bx  ⊢ |TP a.support (⇑a) x - f x| < e
  have:|g.1 ⟨x,k⟩-f x|< e:=G ⟨x,k⟩
  rw [←E] at this;/-> this : |(a.sum fun i a => a • u i) ⟨x, k⟩ - f x| < e -/ simpa [Finsupp.sum,u,TP] using this
lemma poin {L:ℝ} (p:0< L) (h:∀k,L≤ LA k∨bp f (EW k)=0):L*bp f f≤ KB f:=by
  rw [←le_div_iff₀' p]
  --> ⊢ bp f f ≤ KB f / L
  have O:=HB.of (continuous_const (y:=(1:ℝ)));generalize (∫ x in Bx,(1:ℝ))=V at O
  --> V : ℝ;  O : HB (fun x => 1) V
  refine ge_of_tendsto (x:=𝓝[>] (0:ℝ)) (f:=fun e=>KB f/L+e^2*V) (tendsto_nhdsWithin_of_tendsto_nhds (Continuous.tendsto' (by fun_prop) _ _ (by simp))) (eventually_nhdsWithin_of_forall fun e k=>?_)
  --> e : ℝ;  k : e ∈ Set.Ioi 0  ⊢ bp f f ≤ KB f / L + e ^ 2 * V
  obtain ⟨S,a,H⟩:=dens3 c k
  --> S : Finset (Fin 3 → ℕ);  a : (Fin 3 → ℕ) → ℝ;  H : ∀ x ∈ Bx, |TP S a x - f x| < e
  have B:∑ k∈S,bp f (EW k)^2≤ KB f/L:=by
    rw [le_div_iff₀' p,mul_sum]
    --> ⊢ ∑ i ∈ S, L * bp f (EW i) ^ 2 ≤ KB f
    have:∑ k∈S,L*bp f (EW k)^2≤∑ k∈S,LA k*bp f (EW k)^2:=sum_le_sum fun k _=>by rcases h k with h|h;gcongr;/-> k : Fin 3 → ℕ;  x✝ : k ∈ S;  h : bp f (EW k) = 0  ⊢ L * bp f (EW k) ^ 2 ≤ LA k * bp f (EW k) ^ 2 -/ simp [h]
    linarith [KB_s c S,(KB_i (TQ_s c S)).pos fun x=>sum_nonneg fun _ _=>mul_self_nonneg _]
  have:=((((hbp c.continuous c.continuous).sub (TP_i c S fun k=>bp f (EW k))).add (TQ_z c S fun k=>bp f (EW k))).sub ((TQ_z c S a).mul 2))
  --> this : HB (fun x => f x * f x - f x * TP S (fun k => bp f (EW k)) x + TQ S f x * TP S (fun k => bp f (EW k)) x - 2 * (TQ S f x * TP S a x)) (bp f f - ∑ k ∈ S, bp f (EW k) * bp f (EW k) + 0 - 2 * 0)
  have l:=setIntegral_mono_on this.i (O.mul (e^2)).i Bx_c.measurableSet fun x m=>by
    --> x : Space;  m : x ∈ Bx
    --> ⊢ f x * f x - f x * TP S (fun k => bp f (EW k)) x + TQ S f x * TP S (fun k => bp f (EW k)) x - 2 * (TQ S f x * TP S a x) ≤ e ^ 2 * 1
    have:=pow_le_pow_left₀ (abs_nonneg _) (H x m).le 2
    --> this : |TP S a x - f x| ^ 2 ≤ e ^ 2
    have z:=sq_nonneg (TP S (fun k=>bp f (EW k)) x-TP S a x)
    --> z : 0 ≤ (TP S (fun k => bp f (EW k)) x - TP S a x) ^ 2
    rw [sq_abs] at this;unfold TQ;/-> this : (TP S a x - f x) ^ 2 ≤ e ^ 2  ⊢ … + (f x - TP S (fun k => bp f (EW k)) x) * TP S (fun k => bp f (EW k)) x - 2 * ((f x - TP S (fun k => bp f (EW k)) x) * TP S a x) ≤ e ^ 2 * 1 -/ linarith
  --> l : ∫ (x : Space) in Bx, f x * f x - f x * TP S (fun k => bp f (EW k)) x + TQ S f x * TP S (fun k => bp f (EW k)) x - 2 * (TQ S f x * TP S a x) ≤ ∫ (x : Space) in Bx, e ^ 2 * 1
  rw [this.e,(O.mul _).e] at l;simp only [←sq] at l;/-> l : bp f f - ∑ x ∈ S, bp f (EW x) ^ 2 + 0 - 2 * 0 ≤ e ^ 2 * V -/ linarith
end

end
noncomputable section open MeasureTheory Numerics Finset Filter Topology --Ca Cb
variable [FF]
def ta (d:ℕ) (t:ℝ):ℝ:=if d=1 then t else |t|
def cix (d:ℕ) (t:ℝ):ℕ:=Classical.epsilon fun c=>c< nc d∧gr d c≤ ta d t∧ta d t≤ gr d (c+1)
lemma gr_m {d a b} (h:d<3) (l:a≤ b) (k:b≤ nc d):gr d a≤ gr d b:=by
  induction b,l using Nat.le_induction with
  |base=>rfl
  |succ b _ I=>exact (I (by omega)).trans ((f_gr d h).2.2 b k).le
lemma ta_m {d} (h:d<3) (t):t∈Set.Icc (-9.25:ℝ) 9.25↔gr d 0≤ ta d t∧ta d t≤ gr d (nc d):=by
  rw [(f_gr d h).1,(f_gr d h).2.1,ta];/-> ⊢ t ∈ Set.Icc (-9.25) 9.25 ↔ ((if d = 1 then -9.25 else 0) ≤ if d = 1 then t else |t|) ∧ (if d = 1 then t else |t|) ≤ 9.25 -/ split_ifs<;>simp [abs_le]
lemma cix_s {d t} (h:d<3) (m:t∈Set.Icc (-9.25:ℝ) 9.25):cix d t< nc d∧gr d (cix d t)≤ ta d t∧ta d t≤ gr d (cix d t+1):=by
  apply Classical.epsilon_spec (p:=fun c=>c< nc d∧gr d c≤ ta d t∧ta d t≤ gr d (c+1))
  --> ⊢ ∃ y < nc d, gr d y ≤ ta d t ∧ ta d t ≤ gr d (y + 1)
  rw [ta_m h] at m;by_contra! n
  --> m : gr d 0 ≤ ta d t ∧ ta d t ≤ gr d (nc d);  n : ∀ y < nc d, gr d y ≤ ta d t → gr d (y + 1) < ta d t
  --> ⊢ False
  have K (c):c≤ nc d→ gr d c≤ ta d t:=by
    induction c with
    |zero=>exact fun _=>m.1
    |succ c I=>exact fun k=>(n c k (I (by omega))).le
  obtain ⟨a,b,-⟩:=f_gr d h
  --> a : gr d 0 = if d = 1 then -9.25 else 0;  b : gr d (nc d) = 9.25
  rcases e:nc d with _|c
  --> e : nc d = 0
  · rw [e,a] at b;/-> b : (if d = 1 then -9.25 else 0) = 9.25 -/ split_ifs at b<;>norm_num at b
  --> c : ℕ;  e : nc d = c + 1
  · rw [e] at m;/-> m : gr d 0 ≤ ta d t ∧ ta d t ≤ gr d (c + 1) -/ linarith [m.2,n c (by omega) (K c (by omega))]
lemma cw_n (n t):cw n (-t)=(-1)^n*cw n t:=by rw [cw,cw,←Real.cos_nat_mul_pi_sub,kk];congr 1;/-> ⊢ ↑n * (Real.pi / 18.5) * (-t + 9.25) = ↑n * Real.pi - ↑n * (Real.pi / 18.5) * (t + 9.25) -/ ring
lemma mom_i {d c} (h:d<3) (k:c< nc d) (n):H1 (fun t=>if cix d t=c then cw n t else 0) (mom d n c):=by
  have I:=cw_i n ((f_gr d h).2.2 c k).le
  --> I : HI ((Set.Icc (gr d c) (gr d (c + 1))).indicator (cw n)) (if n = 0 then gr d (c + 1) - gr d c else (sw n (gr d (c + 1)) - sw n (gr d c)) / (↑n * kk))
  have g0:=gr_m h c.zero_le k.le
  --> g0 : gr d 0 ≤ gr d c
  have Z {f g:ℝ→ℝ} {a} (h:HI f a) (e:∀ᵐ t,f t=g t):HI g a:=⟨h.i.congr e,(integral_congr_ae e).symm.trans h.e⟩
  have N (a:ℝ):∀ᵐ t:ℝ,t≠a:=volume.ae_ne a
  have J:HI (fun t=>if gr d c≤ ta d t∧ta d t≤ gr d (c+1) then cw n t else 0) (mom d n c):=by
    by_cases e:d=1
    --> e : d = 1
    · exact I.cg (fun t=>by simp [ta,e,Set.indicator]) (by simp [mom,e,sw])
    --> e : ¬d = 1
    have I':HI (fun t=>(Set.Icc (gr d c) (gr d (c+1))).indicator (cw n) (-t)) _:=⟨I.i.comp_neg,(integral_neg_eq_self _ _).trans I.e⟩
    --> I' : HI (fun t => (Set.Icc (gr d c) (gr d (c + 1))).indicator (cw n) (-t)) (if n = 0 then gr d (c + 1) - gr d c else (sw n (gr d (c + 1)) - sw n (gr d c)) / (↑n * kk))
    refine Z ((I.add (I'.mul ((-1)^n))).cg (fun _=>rfl) ?_) ((N 0).mono fun t o=>?_)
    --> ⊢ ((if n = 0 then gr d (c + 1) - gr d c else (sw n (gr d (c + 1)) - sw n (gr d c)) / (↑n * kk)) + (-1) ^ n * if n = 0 then gr d (c + 1) - gr d c else (sw n (gr d (c + 1)) - sw n (gr d c)) / (↑n * kk)) = mom d n c
    · rw [mom,if_neg e,neg_one_pow_eq_pow_mod_two,←one_add_mul];congr 1
      --> ⊢ 1 + (-1) ^ (n % 2) = ↑(if n % 2 = 0 then 2 else 0)
      rcases n.mod_two_eq_zero_or_one with e|e<;>norm_num [e]
    --> t : ℝ;  o : t ≠ 0
    --> ⊢ (Set.Icc (gr d c) (gr d (c + 1))).indicator (cw n) t + (-1) ^ n * (Set.Icc (gr d c) (gr d (c + 1))).indicator (cw n) (-t) = …
    rw [(f_gr d h).1,if_neg e] at g0
    --> g0 : 0 ≤ gr d c
    simp only [Set.indicator,Set.mem_Icc,ta,if_neg e,mul_ite,←cw_n,neg_neg,mul_zero]
    --> ⊢ ((if gr d c ≤ t ∧ t ≤ gr d (c + 1) then cw n t else 0) + if gr d c ≤ -t ∧ -t ≤ gr d (c + 1) then cw n t else 0) = if gr d c ≤ |t| ∧ |t| ≤ gr d (c + 1) then cw n t else 0
    rcases o.lt_or_gt with o|o
    --> o : t < 0
    · simp [abs_of_neg o,show ¬gr d c≤ t by linarith]
    --> o : 0 < t
    · simp [abs_of_pos o,show ¬gr d c≤ -t by linarith]
  have M (a:ℝ):∀ᵐ t:ℝ,ta d t≠a:=by filter_upwards [N a,N (-a)] with t u v;unfold ta;/-> t : ℝ;  u : t ≠ a;  v : t ≠ -a  ⊢ (if d = 1 then t else |t|) ≠ a -/ grind
  refine Z J ?_;filter_upwards [M (gr d c),M (gr d (c+1))] with t u v
  --> t : ℝ;  u : ta d t ≠ gr d c;  v : ta d t ≠ gr d (c + 1)
  --> ⊢ (if gr d c ≤ ta d t ∧ ta d t ≤ gr d (c + 1) then cw n t else 0) = (Set.Icc (-9.25) 9.25).indicator … t
  simp only [Set.indicator,←ite_and];refine if_congr ⟨fun ⟨a,b⟩=>?_,fun ⟨a,b⟩=>b ▸ (cix_s h a).2⟩ rfl rfl
  --> x✝ : gr d c ≤ ta d t ∧ ta d t ≤ gr d (c + 1);  a : gr d c ≤ ta d t;  b : ta d t ≤ gr d (c + 1)
  --> ⊢ t ∈ Set.Icc (-9.25) 9.25 ∧ cix d t = c
  have m:=(ta_m h t).2 ⟨g0.trans a,b.trans (gr_m h k le_rfl)⟩
  --> m : t ∈ Set.Icc (-9.25) 9.25
  obtain ⟨p,q,r⟩:=cix_s h m
  --> p : cix d t < nc d;  q : gr d (cix d t) ≤ ta d t;  r : ta d t ≤ gr d (cix d t + 1)
  refine ⟨m,le_antisymm ?_ ?_⟩<;>by_contra! o
  --> o : c < cix d t  ⊢ False
  · exact v (b.antisymm ((gr_m h o p.le).trans q))
  --> o : cix d t < c  ⊢ False
  · exact u ((r.trans (gr_m h o k.le)).antisymm a)
def cel (F:ℕ→ℕ→ℕ→ℝ) (x:Space):ℝ:=F (cix 0 (x 0)) (cix 1 (x 1)) (cix 2 (x 2))
lemma cixb {x} (m:x∈Bx):cix 0 (x 0)< nc 0∧cix 1 (x 1)< nc 1∧cix 2 (x 2)< nc 2:=by
  refine ⟨?_,?_,?_⟩<;>exact (cix_s (by omega) ((Bx_m x).1 m _)).1
lemma c3_i (k l m n):HB (fun x=>cel (cF k) x*CW ![l,m,n] x) (c3 k l m n):=by
  have I:=HB.sum (range (nc 0)) fun a ha=>HB.sum (range (nc 1)) fun b hb=>HB.sum (range (nc 2)) fun c hc=>(HB.p3 fun d=>mom_i (c:=![a,b,c] d) d.2 (by fin_cases d;exacts [mr ha,mr hb,mr hc]) (![l,m,n] d)).mul (cF k a b c)
  --> I : HB (fun x => ∑ i ∈ range (nc 0), ∑ i_1 ∈ range (nc 1), ∑ i_2 ∈ range (nc 2), cF k i i_1 i_2 * ∏ i_3, if cix (↑i_3) (x.ofLp i_3) = ![i, i_1, i_2] i_3 then cw (![l, m, n] i_3) (x.ofLp i_3) else 0) (∑ i ∈ range (nc 0), ∑ i_1 ∈ range (nc 1), ∑ i_2 ∈ range (nc 2), cF k i i_1 i_2 * ∏ i_3, mom (↑i_3) (![l, m, n] i_3) (![i, i_1, i_2] i_3))
  have Z {f g:Space→ℝ} {a b} (h:HB f a) (e:∀x∈Bx,f x=g x) (k:a=b):HB g b:=⟨IntegrableOn.congr_fun h.i e Bx_c.measurableSet,by rw [←setIntegral_congr_fun Bx_c.measurableSet e,h.e,k]⟩
  refine Z I (fun x h=>?_) ?_
  --> x : Space;  h : x ∈ Bx
  --> ⊢ (∑ i ∈ range (nc 0), ∑ i_1 ∈ range (nc 1), ∑ i_2 ∈ range (nc 2), cF k i i_1 i_2 * ∏ i_3, if cix (↑i_3) (x.ofLp i_3) = ![i, i_1, i_2] i_3 then cw (![l, m, n] i_3) (x.ofLp i_3) else 0) = cel (cF k) x * CW ![l, m, n] x
  · simp [Fin.prod_univ_three,cixb h,cel,CW,ite_mul]
    --> ⊢ ∑ x_1 ∈ range (nc 0), cF k x_1 (cix 1 (x.ofLp 1)) (cix 2 (x.ofLp 2)) * ((if cix 0 (x.ofLp 0) = x_1 then cw l (x.ofLp 0) else 0) * cw m (x.ofLp 1) * cw n (x.ofLp 2)) = cF k (cix 0 (x.ofLp 0)) (cix 1 (x.ofLp 1)) (cix 2 (x.ofLp 2)) * (cw l (x.ofLp 0) * cw m (x.ofLp 1) * cw n (x.ofLp 2))
    rw [sum_eq_single_of_mem _ (mem_range.2 (cixb h).1) fun b _ n=>by simp [n.symm]];/-> ⊢ … * ((if cix 0 (x.ofLp 0) = cix 0 (x.ofLp 0) then cw l (x.ofLp 0) else 0) * cw m (x.ofLp 1) * cw n (x.ofLp 2)) = cF k (cix 0 (x.ofLp 0)) (cix 1 (x.ofLp 1)) (cix 2 (x.ofLp 2)) * … -/ simp
  --> ⊢ ∑ i ∈ range (nc 0), ∑ i_1 ∈ range (nc 1), ∑ i_2 ∈ range (nc 2), cF k i i_1 i_2 * ∏ i_3, mom (↑i_3) (![l, m, n] i_3) (![i, i_1, i_2] i_3) = c3 k l m n
  unfold c3;split_ifs with e
  --> e : n % 2 = 0  ⊢ … = ∑ a ∈ range (nc 0), mom 0 l a * c2 k a m (n / 2)
  · simp only [c2,c1,show 2*(n/2)=n by omega,mul_sum];/-> ⊢ … = ∑ x ∈ range (nc 0), ∑ x_1 ∈ range (nc 1), ∑ i ∈ range (nc 2), mom 0 l x * (mom 1 m x_1 * (mom 2 n i * cF k x x_1 i)) -/ exact Finset.sum_congr rfl fun _ _=>Finset.sum_congr rfl fun _ _=>Finset.sum_congr rfl fun _ _=>by simp [Fin.prod_univ_three];/-> x✝⁴ : x✝⁵ ∈ range (nc 0);  x✝² : x✝³ ∈ range (nc 1);  x✝ : x✝¹ ∈ range (nc 2)  ⊢ cF k x✝⁵ x✝³ x✝¹ * (mom 0 l x✝⁵ * mom 1 m x✝³ * mom 2 n x✝¹) = mom 0 l x✝⁵ * (mom 1 m x✝³ * (mom 2 n x✝¹ * cF k x✝⁵ x✝³ x✝¹)) -/ ring
  --> e : ¬n % 2 = 0
  --> ⊢ ∑ i ∈ range (nc 0), ∑ i_1 ∈ range (nc 1), ∑ i_2 ∈ range (nc 2), cF k i i_1 i_2 * ∏ i_3, mom (↑i_3) (![l, m, n] i_3) (![i, i_1, i_2] i_3) = 0
  · have this (c):mom 2 n c=0:=by simp [mom,e]
    simp [Fin.prod_univ_three,this]
def MO (s i:ℕ) (d:Fin 3):ℕ:=mo s i d
lemma cM_i (k) {s t i j} (hs:s<4) (ht:t<4) (hi:i< nm s) (hj:j< nm t):HB (fun x=>cel (cF k) x*(EW (MO s i) x*EW (MO t j) x)) (if s=t then cM k s i j else 0):=by
  refine ((HB.sum (range 2) fun e _=>HB.sum (range 2) fun f _=>HB.sum (range 2) fun g _=>c3_i k (pm e (MO s i 0) (MO t j 0)) (pm f (MO s i 1) (MO t j 1)) (pm g (MO s i 2) (MO t j 2))).mul (NR (MO s i)*NR (MO t j)/8)).cg (fun x=>by simp only [EW_m,←mul_sum];ring) ?_
  --> ⊢ NR (MO s i) * NR (MO t j) / 8 * ∑ i_1 ∈ range 2, ∑ i_2 ∈ range 2, ∑ i_3 ∈ range 2, c3 k (pm i_1 (MO s i 0) (MO t j 0)) (pm i_2 (MO s i 1) (MO t j 1)) (pm i_3 (MO s i 2) (MO t j 2)) = if s = t then cM k s i j else 0
  split_ifs with o
  --> o : s = t  ⊢ … = cM k s i j
  · subst o;simp only [NR,Fin.prod_univ_three];/-> ht : s < 4;  hj : j < nm s  ⊢ nr (MO s i 0) * nr (MO s i 1) * nr (MO s i 2) * (nr (MO s j 0) * nr (MO s j 1) * nr (MO s j 2)) / 8 * ∑ i_1 ∈ range 2, ∑ i_2 ∈ range 2, ∑ i_3 ∈ range 2, c3 k (pm i_1 (MO s i 0) (MO s j 0)) (pm i_2 (MO s i 1) (MO s j 1)) (pm i_3 (MO s i 2) (MO s j 2)) = cM k s i j -/ rfl
  --> o : ¬s = t
  --> ⊢ NR (MO s i) * NR (MO t j) / 8 * ∑ i_1 ∈ range 2, ∑ i_2 ∈ range 2, ∑ i_3 ∈ range 2, c3 k (pm i_1 (MO s i 0) (MO t j 0)) (pm i_2 (MO s i 1) (MO t j 1)) (pm i_3 (MO s i 2) (MO t j 2)) = 0
  refine mul_eq_zero_of_right _ (sum_eq_zero fun e _=>sum_eq_zero fun f _=>sum_eq_zero fun g _=>?_)
  --> e : ℕ;  x✝² : e ∈ range 2;  f : ℕ;  x✝¹ : f ∈ range 2;  g : ℕ;  x✝ : g ∈ range 2
  --> ⊢ c3 k (pm e (MO s i 0) (MO t j 0)) (pm f (MO s i 1) (MO t j 1)) (pm g (MO s i 2) (MO t j 2)) = 0
  have a:=(f_mo1 s hs i hi).1;have b:=(f_mo1 t ht j hj).1
  --> a : mo s i 0 % 2 + 2 * (mo s i 2 % 2) = s;  b : mo t j 0 % 2 + 2 * (mo t j 2 % 2) = t
  obtain h|h:pm e (mo s i 0) (mo t j 0)%2=1∨pm g (mo s i 2) (mo t j 2)%2=1:=by unfold pm;/-> ⊢ (if e = 0 then mo s i 0 + mo t j 0 else mo s i 0 - mo t j 0 + (mo t j 0 - mo s i 0)) % 2 = 1 ∨ (if g = 0 then mo s i 2 + mo t j 2 else mo s i 2 - mo t j 2 + (mo t j 2 - mo s i 2)) % 2 = 1 -/ split_ifs<;>omega
  all_goals simp [MO,c3,mom,h]
def SS:Finset (Fin 3→ℕ):=((range 4).sigma fun s=>range (nm s)).image fun p=>MO p.1 p.2
lemma SS_s (F:(Fin 3→ℕ)→ℝ):∑ k∈SS,F k=∑ s ∈ Finset.range (4),∑ i ∈ Finset.range (nm s),F (MO s i):=by
  rw [SS,sum_image,sum_sigma]
  --> ⊢ Set.InjOn (fun p => MO p.fst p.snd) ↑((range 4).sigma fun s => range (nm s))
  rintro ⟨s,i⟩ a ⟨t,j⟩ b e
  --> s i : ℕ;  a : ⟨s, i⟩ ∈ ↑((range 4).sigma fun s => range (nm s));  t j : ℕ
  --> b : ⟨t, j⟩ ∈ ↑((range 4).sigma fun s => range (nm s))
  --> e : (fun p => MO p.fst p.snd) ⟨s, i⟩ = (fun p => MO p.fst p.snd) ⟨t, j⟩  ⊢ ⟨s, i⟩ = ⟨t, j⟩
  simp at a b
  --> a : s < 4 ∧ i < nm s;  b : t < 4 ∧ j < nm t
  have u:=f_mo1 s a.1 i a.2;have v:=f_mo1 t b.1 j b.2
  --> u : mo s i 0 % 2 + 2 * (mo s i 2 % 2) = s ∧ mpos (mo s i 0) (mo s i 1) (mo s i 2) = i
  --> v : mo t j 0 % 2 + 2 * (mo t j 2 % 2) = t ∧ mpos (mo t j 0) (mo t j 1) (mo t j 2) = j
  rw [show mo s i 0=mo t j 0 from congrFun e 0,show mo s i 1=mo t j 1 from congrFun e 1,show mo s i 2=mo t j 2 from congrFun e 2] at u
  --> u : mo t j 0 % 2 + 2 * (mo t j 2 % 2) = s ∧ mpos (mo t j 0) (mo t j 1) (mo t j 2) = i
  rw [u.1.symm.trans v.1,u.2.symm.trans v.2]
lemma SS_m (k):642*kk^2≤ LA k∨k∈SS:=by
  by_cases h:642≤ k 0*k 0+k 1*k 1+k 2*k 2
  --> h : 642 ≤ k 0 * k 0 + k 1 * k 1 + k 2 * k 2
  · left;rify at h;rw [LA,Fin.sum_univ_three];/-> h : 642 ≤ ↑(k 0) * ↑(k 0) + ↑(k 1) * ↑(k 1) + ↑(k 2) * ↑(k 2)  ⊢ 642 * kk ^ 2 ≤ (↑(k 0) * kk) ^ 2 + (↑(k 1) * kk) ^ 2 + (↑(k 2) * kk) ^ 2 -/ linarith [mul_le_mul_of_nonneg_right h (sq_nonneg kk)]
  --> h : ¬642 ≤ k 0 * k 0 + k 1 * k 1 + k 2 * k 2
  obtain ⟨a,b,c,d⟩:=(f_mo2 (k 0) (by nlinarith) (k 1) (by nlinarith) (k 2) (by nlinarith)).resolve_left h
  --> a : mpos (k 0) (k 1) (k 2) < nm (k 0 % 2 + 2 * (k 2 % 2))
  --> b : mo (k 0 % 2 + 2 * (k 2 % 2)) (mpos (k 0) (k 1) (k 2)) 0 = k 0
  --> c : mo (k 0 % 2 + 2 * (k 2 % 2)) (mpos (k 0) (k 1) (k 2)) 1 = k 1
  --> d : mo (k 0 % 2 + 2 * (k 2 % 2)) (mpos (k 0) (k 1) (k 2)) 2 = k 2
  exact .inr (mem_image.2 ⟨⟨k 0%2+2*(k 2%2),mpos (k 0) (k 1) (k 2)⟩,mem_sigma.2 ⟨mem_range.2 (by dsimp only;omega),mem_range.2 a⟩,by ext i;fin_cases i;/-> ⊢ MO ⟨k 0 % 2 + 2 * (k 2 % 2), mpos (k 0) (k 1) (k 2)⟩.fst ⟨k 0 % 2 + 2 * (k 2 % 2), mpos (k 0) (k 1) (k 2)⟩.snd ((fun i => i) ⟨0, ⋯⟩) = k ((fun i => i) ⟨0, ⋯⟩) -/ exacts [b,c,d]⟩)
lemma cQ_i (k a b):HB (fun x=>cel (cF k) x*(TP SS b x*TP SS a x)) (∑ s ∈ Finset.range (4),∑ i ∈ Finset.range (nm s),∑ j ∈ Finset.range (nm s),a (MO s i)*b (MO s j)*cM k s i j):=by
  refine (HB.sum _ fun s hs=>HB.sum _ fun i hi=>HB.sum _ fun t ht=>HB.sum _ fun j hj=>(cM_i k (mr hs) (mr ht) (mr hi) (mr hj)).mul (a (MO s i)*b (MO t j))).cg (fun x=>?_) (Finset.sum_congr rfl fun s h=>Finset.sum_congr rfl fun i _=>by simp [mr h])
  --> x : Space
  --> ⊢ ∑ i ∈ range 4, ∑ i_1 ∈ range (nm i), ∑ i_2 ∈ range 4, ∑ i_3 ∈ range (nm i_2), a (MO i i_1) * b (MO i_2 i_3) * (cel (cF k) x * (EW (MO i i_1) x * EW (MO i_2 i_3) x)) = …
  rw [←mul_assoc,TP.eq_1 SS a,mul_sum,SS_s];refine Finset.sum_congr rfl fun _ _=>Finset.sum_congr rfl fun _ _=>?_
  --> x✝² : x✝³ ∈ range 4;  x✝ : x✝¹ ∈ range (nm x✝³)
  --> ⊢ ∑ i ∈ range 4, ∑ i_1 ∈ range (nm i), a (MO x✝³ x✝¹) * b (MO i i_1) * (cel (cF k) x * (EW (MO x✝³ x✝¹) x * EW (MO i i_1) x)) = cel (cF k) x * TP SS b x * (a (MO x✝³ x✝¹) * EW (MO x✝³ x✝¹) x)
  rw [TP,mul_sum,sum_mul,SS_s];/-> ⊢ … = ∑ s ∈ range 4, ∑ i ∈ range (nm s), cel (cF k) x * (b (MO s i) * EW (MO s i) x) * … -/ exact Finset.sum_congr rfl fun _ _=>Finset.sum_congr rfl fun _ _=>by ring
lemma geo1 {d t} (h:d<3) (m:t∈Set.Icc (-9.25:ℝ) 9.25) (A):near A d (cix d t)≤(ta d t-nuc A d)^2∧(ta d t-nuc A d)^2≤ far A d (cix d t)∧ta d t^2≤ far0 d (cix d t):=by
  obtain ⟨-,a,b⟩:=cix_s h m
  --> a : gr d (cix d t) ≤ ta d t;  b : ta d t ≤ gr d (cix d t + 1)
  unfold near far far0
  --> ⊢ max 0 (max (gr d (cix d t) - nuc A d) (nuc A d - gr d (cix d t + 1))) ^ 2 ≤ (ta d t - nuc A d) ^ 2 ∧ (ta d t - nuc A d) ^ 2 ≤ max (gr d (cix d t + 1) - nuc A d) (nuc A d - gr d (cix d t)) ^ 2 ∧ ta d t ^ 2 ≤ max (gr d (cix d t + 1)) (-gr d (cix d t)) ^ 2
  refine ⟨sq_le_sq.2 ?_,sq_le_sq.2 ?_,sq_le_sq.2 ?_⟩<;>grind
def fol (x:Space):Space:=!₂[|x 0|,x 1,|x 2|]
lemma fol_s (x:Space) (F:ℝ→ℝ):∑ A ∈ Finset.range (6),F ‖fol x-Nu A‖=∑ A ∈ Finset.range (6),F ‖x-Nu A‖:=by
  have e (y:Space):‖y‖=√(y 0^2+y 1^2+y 2^2):=by rw [←nsq];/-> ⊢ ‖y‖ = √(‖y‖ ^ 2) -/ simp
  have a (u v:ℝ):(-u-v)^2=(u+v)^2:=by ring
  have b (u v:ℝ):(-u+v)^2=(u-v)^2:=by ring
  rcases abs_choice (x 0) with h|h<;>rcases abs_choice (x 2) with k|k<;>simp [e,sum_range_succ,fol,Nu,vec,nuc,nu,h,k,a,b]<;>ring_nf
def cs3 (F:ℕ→ℕ→ℝ) (x:Space):ℝ:=F 0 (cix 0 (x 0))+F 1 (cix 1 (x 1))+F 2 (cix 2 (x 2))
lemma geo3 {x} (m:x∈Bx) (A):cs3 (near A) x≤‖fol x-Nu A‖^2∧‖fol x-Nu A‖^2≤ cs3 (far A) x∧‖x‖^2≤ cs3 far0 x:=by
  rw [Bx_m] at m
  --> m : ∀ (d : Fin 3), x.ofLp d ∈ Set.Icc (-9.25) 9.25
  have a:=geo1 (d:=0) (by omega) (m 0) A;have b:=geo1 (d:=1) (by omega) (m 1) A;have c:=geo1 (d:=2) (by omega) (m 2) A
  --> a : near A 0 (cix 0 (x.ofLp 0)) ≤ (ta 0 (x.ofLp 0) - nuc A 0) ^ 2 ∧ (ta 0 (x.ofLp 0) - nuc A 0) ^ 2 ≤ far A 0 (cix 0 (x.ofLp 0)) ∧ ta 0 (x.ofLp 0) ^ 2 ≤ far0 0 (cix 0 (x.ofLp 0))
  --> b : near A 1 (cix 1 (x.ofLp 1)) ≤ (ta 1 (x.ofLp 1) - nuc A 1) ^ 2 ∧ (ta 1 (x.ofLp 1) - nuc A 1) ^ 2 ≤ far A 1 (cix 1 (x.ofLp 1)) ∧ ta 1 (x.ofLp 1) ^ 2 ≤ far0 1 (cix 1 (x.ofLp 1))
  --> c : near A 2 (cix 2 (x.ofLp 2)) ≤ (ta 2 (x.ofLp 2) - nuc A 2) ^ 2 ∧ (ta 2 (x.ofLp 2) - nuc A 2) ^ 2 ≤ far A 2 (cix 2 (x.ofLp 2)) ∧ ta 2 (x.ofLp 2) ^ 2 ≤ far0 2 (cix 2 (x.ofLp 2))
  simp [ta] at a b c;simp [nsq,cs3,fol,Nu,vec]
  --> a : near A 0 (cix 0 (x.ofLp 0)) ≤ (|x.ofLp 0| - nuc A 0) ^ 2 ∧ (|x.ofLp 0| - nuc A 0) ^ 2 ≤ far A 0 (cix 0 (x.ofLp 0)) ∧ x.ofLp 0 ^ 2 ≤ far0 0 (cix 0 (x.ofLp 0))
  --> b : near A 1 (cix 1 (x.ofLp 1)) ≤ (x.ofLp 1 - nuc A 1) ^ 2 ∧ (x.ofLp 1 - nuc A 1) ^ 2 ≤ far A 1 (cix 1 (x.ofLp 1)) ∧ x.ofLp 1 ^ 2 ≤ far0 1 (cix 1 (x.ofLp 1))
  --> c : near A 2 (cix 2 (x.ofLp 2)) ≤ (|x.ofLp 2| - nuc A 2) ^ 2 ∧ (|x.ofLp 2| - nuc A 2) ^ 2 ≤ far A 2 (cix 2 (x.ofLp 2)) ∧ x.ofLp 2 ^ 2 ≤ far0 2 (cix 2 (x.ofLp 2))
  --> ⊢ (long)
  exact ⟨by linarith,by linarith,by linarith⟩
def bl (r:ℝ):ℝ:=if r≤1.08 then 1 else 0
lemma bl_s (x:Space):∑ A ∈ Finset.range (6),bl ‖x-Nu A‖≤1:=by
  simp only [bl,sum_boole];norm_cast
  --> ⊢ #({x_1 ∈ range 6 | ‖x - Nu x_1‖ ≤ 1.08}) ≤ 1
  have K {A B} (h:A<6) (a:‖x-Nu A‖≤1.08) (b:‖x-Nu B‖≤1.08):A≤ B:=by
    by_contra! k
    --> k : B < A  ⊢ False
    have s:2.16^2<‖Nu A-Nu B‖^2:=by rw [Nu,Nu,vsq];/-> ⊢ 2.16 ^ 2 < ∑ d ∈ range 3, (nuc A d - nuc B d) ^ 2 -/ exact f_sep A h B k
    rw [norm_sub_rev] at a
    --> a : ‖Nu A - x‖ ≤ 1.08
    nlinarith [norm_sub_le_norm_sub_add_norm_sub (Nu A) x (Nu B),norm_nonneg (Nu A-Nu B)]
  refine card_le_one.2 fun A a B b=>?_
  --> A : ℕ;  a : A ∈ {x_1 ∈ range 6 | ‖x - Nu x_1‖ ≤ 1.08};  B : ℕ
  --> b : B ∈ {x_1 ∈ range 6 | ‖x - Nu x_1‖ ≤ 1.08}  ⊢ A = B
  rw [mem_filter] at a b;/-> a : A ∈ range 6 ∧ ‖x - Nu A‖ ≤ 1.08;  b : B ∈ range 6 ∧ ‖x - Nu B‖ ≤ 1.08 -/ exact (K (mr a.1) a.2 b.2).antisymm (K (mr b.1) b.2 a.2)
lemma nae:∀ᵐ x:Space,∀A<6,0<‖fol x-Nu A‖:=by
  filter_upwards [ae_all_iff.2 fun A=>ane (Nu A)] with x h
  --> x : Space;  h : ∀ (i : ℕ), x ≠ Nu i
  have:=fol_s x fun r=>if r=0 then 1 else 0
  --> this : (∑ A ∈ range 6, if ‖fol x - Nu A‖ = 0 then 1 else 0) = ∑ A ∈ range 6, if ‖x - Nu A‖ = 0 then 1 else 0
  simpa [sub_eq_zero,h] using this
def Wc (x:Space):ℝ:=(∑ A ∈ Finset.range (6),min (1/‖x-Nu A‖) 8000)-0.824-3*Uu x
lemma cU_b {x} (m:x∈Bx) (n:∀A<6,0<‖fol x-Nu A‖):Wc x≤ cel cU x:=by
  rw [Wc,←fol_s x fun r=>min (1/r) 8000]
  --> ⊢ ∑ A ∈ range 6, min (1 / ‖fol x - Nu A‖) 8000 - 0.824 - 3 * Uu x ≤ cel cU x
  refine sub_le_sub (sub_le_sub_right (sum_le_sum fun A h=>?_) _) (mul_le_mul_of_nonneg_left (uu_anti (sq_nonneg _) (geo3 m 0).2.2) (by norm_num))
  --> A : ℕ;  h : A ∈ range 6
  --> ⊢ min (1 / ‖fol x - Nu A‖) 8000 ≤ 1 / √(max (1 / 64000000) (near A 0 (cix 0 (x.ofLp 0)) + near A 1 (cix 1 (x.ofLp 1)) + near A 2 (cix 2 (x.ofLp 2))))
  change _≤1/√(max _ (cs3 (near A) x))
  --> ⊢ min (1 / ‖fol x - Nu A‖) 8000 ≤ 1 / √(max (1 / 64000000) (cs3 (near A) x))
  rcases le_total (1/64000000) (cs3 (near A) x) with k|k
  --> k : 1 / 64000000 ≤ cs3 (near A) x
  · rw [max_eq_right k];/-> ⊢ min (1 / ‖fol x - Nu A‖) 8000 ≤ 1 / √(cs3 (near A) x) -/ exact min_le_of_left_le (one_div_le_one_div_of_le (by positivity) (Real.sqrt_le_iff.2 ⟨norm_nonneg _,(geo3 m A).1⟩))
  --> k : cs3 (near A) x ≤ 1 / 64000000
  · rw [max_eq_left k];/-> ⊢ min (1 / ‖fol x - Nu A‖) 8000 ≤ 1 / √(1 / 64000000) -/ exact min_le_of_right_le (by norm_num)
lemma cD_b {x} (m:x∈Bx) (n:∀A<6,0<‖fol x-Nu A‖) (z:∀A<6,‖fol x-Nu A‖≠1.08):cel cD x≤0.3635*642*kk^2-cel cU x+1.35*∑ A ∈ Finset.range (6),bl ‖x-Nu A‖*(1/‖x-Nu A‖-2.9):=by
  rw [←fol_s x fun r=>bl r*(1/r-2.9)];unfold cel cD;gcongr _+_*?_
  --> ⊢ (if 0 < ∑ A ∈ range 6, if near A 0 (cix 0 (x.ofLp 0)) + near A 1 (cix 1 (x.ofLp 1)) + near A 2 (cix 2 (x.ofLp 2)) < 1.1664 then 1 else 0 then ∑ A ∈ range 6, max (1 / √(far A 0 (cix 0 (x.ofLp 0)) + far A 1 (cix 1 (x.ofLp 1)) + far A 2 (cix 2 (x.ofLp 2))) - 0.926) 0 - 1.975 else 0) ≤ ∑ A ∈ range 6, bl ‖fol x - Nu A‖ * (1 / ‖fol x - Nu A‖ - 2.9)
  split_ifs with o
  --> o : 0 < ∑ A ∈ range 6, if near A 0 (cix 0 (x.ofLp 0)) + near A 1 (cix 1 (x.ofLp 1)) + near A 2 (cix 2 (x.ofLp 2)) < 1.1664 then 1 else 0
  --> ⊢ ∑ A ∈ range 6, max (1 / √(far A 0 (cix 0 (x.ofLp 0)) + far A 1 (cix 1 (x.ofLp 1)) + far A 2 (cix 2 (x.ofLp 2))) - 0.926) 0 - 1.975 ≤ ∑ A ∈ range 6, bl ‖fol x - Nu A‖ * (1 / ‖fol x - Nu A‖ - 2.9)
  · have K (A) (h:A∈range 6):max (1/√(cs3 (far A) x)-0.926) 0≤ bl ‖fol x-Nu A‖*(1/‖fol x-Nu A‖-2.9)+1.975*bl ‖fol x-Nu A‖:=by
      have p:=n A (mr h)
      --> p : 0 < ‖fol x - Nu A‖
      have:=one_div_le_one_div_of_le p (Real.le_sqrt_of_sq_le (geo3 m A).2.1)
      --> this : 1 / √(cs3 (far A) x) ≤ 1 / ‖fol x - Nu A‖
      have e:(1/1.08:ℝ)=25/27:=by norm_num
      unfold bl;split_ifs with k
      --> k : ‖fol x - Nu A‖ ≤ 1.08
      --> ⊢ max (1 / √(cs3 (far A) x) - 0.926) 0 ≤ 1 * (1 / ‖fol x - Nu A‖ - 2.9) + 1.975 * 1
      · have:=e ▸ one_div_le_one_div_of_le p k;/-> this : 25 / 27 ≤ 1 / ‖fol x - Nu A‖ -/ apply max_le<;>linarith
      --> k : ¬‖fol x - Nu A‖ ≤ 1.08
      --> ⊢ max (1 / √(cs3 (far A) x) - 0.926) 0 ≤ 0 * (1 / ‖fol x - Nu A‖ - 2.9) + 1.975 * 0
      · have:=e ▸ one_div_le_one_div_of_le (by norm_num) (not_le.1 k).le;/-> this : 1 / ‖fol x - Nu A‖ ≤ 25 / 27 -/ apply max_le<;>linarith
    have:=sum_le_sum K;rw [sum_add_distrib,←mul_sum] at this;unfold cs3 at this;/-> this : ∑ i ∈ range 6, max (1 / √(far i 0 (cix 0 (x.ofLp 0)) + far i 1 (cix 1 (x.ofLp 1)) + far i 2 (cix 2 (x.ofLp 2))) - 0.926) 0 ≤ ∑ x_1 ∈ range 6, bl ‖fol x - Nu x_1‖ * (1 / ‖fol x - Nu x_1‖ - 2.9) + 1.975 * ∑ i ∈ range 6, bl ‖fol x - Nu i‖ -/ linarith [bl_s (fol x)]
  --> o : ¬0 < ∑ A ∈ range 6, if near A 0 (cix 0 (x.ofLp 0)) + near A 1 (cix 1 (x.ofLp 1)) + near A 2 (cix 2 (x.ofLp 2)) < 1.1664 then 1 else 0
  --> ⊢ 0 ≤ ∑ A ∈ range 6, bl ‖fol x - Nu A‖ * (1 / ‖fol x - Nu A‖ - 2.9)
  refine (sum_eq_zero fun A h=>?_).ge
  --> A : ℕ;  h : A ∈ range 6  ⊢ bl ‖fol x - Nu A‖ * (1 / ‖fol x - Nu A‖ - 2.9) = 0
  rw [bl,if_neg,zero_mul];intro k
  --> k : ‖fol x - Nu A‖ ≤ 1.08  ⊢ False
  refine o (sum_pos' (fun _ _=>Nat.zero_le _) ⟨A,h,?_⟩)
  --> ⊢ 0 < if near A 0 (cix 0 (x.ofLp 0)) + near A 1 (cix 1 (x.ofLp 1)) + near A 2 (cix 2 (x.ofLp 2)) < 1.1664 then 1 else 0
  rw [if_pos];omega;/-> ⊢ near A 0 (cix 0 (x.ofLp 0)) + near A 1 (cix 1 (x.ofLp 1)) + near A 2 (cix 2 (x.ofLp 2)) < 1.1664 -/ exact (geo3 m A).1.trans_lt (by nlinarith [n A (mr h),lt_of_le_of_ne k (z A (mr h))])
lemma nae2:∀ᵐ x:Space,∀A<6,‖fol x-Nu A‖≠1.08:=by
  filter_upwards [ae_all_iff.2 fun A=>measure_eq_zero_iff_ae_notMem.1 (Measure.addHaar_sphere volume (Nu A) 1.08)] with x h
  --> x : Space;  h : ∀ (i : ℕ), x ∉ Metric.sphere (Nu i) 1.08
  simp only [mem_sphere_iff_norm] at h
  --> h : ∀ (i : ℕ), ¬‖x - Nu i‖ = 1.08
  simpa [h] using fol_s x fun r=>if r=1.08 then 1 else 0
lemma Wc_o {x} (m:x∉Bx):Wc x≤0:=by
  simp only [Bx_m,not_forall,Set.mem_Icc,not_and_or,not_le] at m
  --> m : ∃ x_1, x.ofLp x_1 < -9.25 ∨ 9.25 < x.ofLp x_1
  obtain ⟨d,m⟩:=m;obtain ⟨a,b,c⟩:=f_out d d.2
  --> d : Fin 3;  m : x.ofLp d < -9.25 ∨ 9.25 < x.ofLp d;  a : ∑ A ∈ range 6, 1 / (9.25 - nuc A ↑d) < 0.719
  --> b : ∑ A ∈ range 6, 1 / (9.25 + nuc A ↑d) < 0.719;  c : ∀ A < 6, |nuc A ↑d| < 2
  have:∑ A ∈ Finset.range (6),min (1/‖x-Nu A‖) 8000≤0.719:=by
    rcases m with m|m<;>[refine le_trans ?_ b.le;refine le_trans ?_ a.le]
    --> m : x.ofLp d < -9.25
    --> ⊢ ∑ A ∈ range 6, min (1 / ‖x - Nu A‖) 8000 ≤ ∑ A ∈ range 6, 1 / (9.25 + nuc A ↑d)
    all_goals
      refine sum_le_sum fun A h=>?_
      have u:=abs_lt.1 (c A (mr h));have v:=abs_le.1 (show |x d-nuc A d|≤_ from co_le (x-Nu A) d)
      exact min_le_of_left_le (one_div_le_one_div_of_le (by linarith) (by linarith))
  unfold Wc;/-> ⊢ ∑ A ∈ range 6, min (1 / ‖x - Nu A‖) 8000 - 0.824 - 3 * Uu x ≤ 0 -/ linarith [(abs_le.1 (Uu_b x)).1]
lemma HB.hi {f a} (h:HB f a):HI (Bx.indicator f) a:=⟨IntegrableOn.integrable_indicator h.i Bx_c.measurableSet,by rw [integral_indicator Bx_c.measurableSet,h.e]⟩
lemma countT:Count:=by
  have l (k):L2 (Bx.indicator (EW k)):=.of ((EW_c k).measurable.indicator Bx_c.measurableSet) ((EW_o k k).hi.cg (fun x=>by by_cases h:x∈Bx<;>simp [h,sq]) rfl).i
  refine ⟨(s:Fin 4)×Fin (nv s),inferInstance,fun p x=>∑ i ∈ Finset.range (nm p.1),cv p.1 p.2 i*Bx.indicator (EW (MO p.1 i)) x,by simp [←f_nv,Finset.sum_range],fun p=>L2.sum _ fun i _=>(l _).mul _,fun f n o=>?_⟩
  --> f : Space → ℝ;  n : Nice f
  --> o : ∀ (i : (s : Fin 4) × Fin (nv ↑s)), ip f ((fun p x => ∑ i ∈ range (nm ↑p.fst), cv (↑p.fst) (↑p.snd) i * Bx.indicator (EW (MO (↑p.fst) i)) x) i) = 0
  --> ⊢ 0 ≤ hf 3 0.824 f f
  let c (k):=bp f (EW k)
  let z (k:Fin 3→ℕ):=zz (k 0%2+2*(k 2%2)) (mpos (k 0) (k 1) (k 2))*c k
  have ce (k):ip (Bx.indicator (EW k)) f=c k:=((hbp n.c.continuous (EW_c k)).hi.cg (fun x=>by by_cases h:x∈Bx<;>simp [h,mul_comm]) rfl).e
  obtain ⟨a,I,P⟩:∃a,HB (fun x=>cel (cF 0) x*(TP SS c x*TP SS c x)-cel (cF 1) x*(TP SS z x*TP SS c x)-cel (cF 1) x*(TP SS c x*TP SS z x)+cel (cF 2) x*(TP SS z x*TP SS z x)) a∧a≤0.4985*(KB f-KB (TQ SS f)):=by
    refine ⟨_,(((cQ_i 0 c c).sub (cQ_i 1 c z)).sub (cQ_i 1 z c)).add (cQ_i 2 z z),?_⟩
    --> ⊢ ∑ s ∈ range 4, ∑ i ∈ range (nm s), ∑ j ∈ range (nm s), c (MO s i) * c (MO s j) * cM 0 s i j - ∑ s ∈ range 4, ∑ i ∈ range (nm s), ∑ j ∈ range (nm s), c (MO s i) * z (MO s j) * cM 1 s i j - ∑ s ∈ range 4, ∑ i ∈ range (nm s), ∑ j ∈ range (nm s), z (MO s i) * c (MO s j) * cM 1 s i j + ∑ s ∈ range 4, ∑ i ∈ range (nm s), ∑ j ∈ range (nm s), z (MO s i) * z (MO s j) * cM 2 s i j ≤ 0.4985 * (KB f - KB (TQ SS f))
    rw [KB_s n.c,mul_sum,SS_s];simp only [←sum_sub_distrib,←sum_add_distrib];refine sum_le_sum fun s hs=>?_
    --> s : ℕ;  hs : s ∈ range 4
    --> ⊢ ∑ x ∈ range (nm s), ∑ x_1 ∈ range (nm s), (c (MO s x) * c (MO s x_1) * cM 0 s x x_1 - c (MO s x) * z (MO s x_1) * cM 1 s x x_1 - z (MO s x) * c (MO s x_1) * cM 1 s x x_1 + z (MO s x) * z (MO s x_1) * cM 2 s x x_1) ≤ ∑ i ∈ range (nm s), 0.4985 * (LA (MO s i) * bp f (EW (MO s i)) ^ 2)
    rw [←sub_nonneg,←sum_sub_distrib];refine (f_cnt s (mr hs) fun i=>c (MO s i)).trans_eq (Finset.sum_congr rfl fun i hi=>?_)
    --> i : ℕ;  hi : i ∈ range (nm s)  ⊢ (long)
    have Z {i} (h:i∈range (nm s)):z (MO s i)=zz s i*c (MO s i):=by have:=f_mo1 s (mr hs) i (mr h);/-> this : mo s i 0 % 2 + 2 * (mo s i 2 % 2) = s ∧ mpos (mo s i 0) (mo s i 1) (mo s i 2) = i -/ exact congrArg (·*_) (congrArg₂ zz this.1 this.2)
    have V:∑ j ∈ Finset.range (nm s),(∑ v ∈ Finset.range (nv s),cv s v i*cv s v j)*c (MO s j)=0:=by
      simp only [sum_mul];rw [sum_comm];refine sum_eq_zero fun v h=>?_
      --> v : ℕ;  h : v ∈ range (nv s)  ⊢ ∑ x ∈ range (nm s), cv s v i * cv s v x * c (MO s x) = 0
      have:=o ⟨⟨s,mr hs⟩,v,mr h⟩
      --> this : ip f ((fun p x => ∑ i ∈ range (nm ↑p.fst), cv (↑p.fst) (↑p.snd) i * Bx.indicator (EW (MO (↑p.fst) i)) x) ⟨⟨s, ⋯⟩, ⟨v, ⋯⟩⟩) = 0
      rw [ip_comm,ip_sum _ (fun _ _=>l _) n.l] at this;simp only [ce] at this;/-> this : ∑ x ∈ range (nm s), cv s v x * c (MO s x) = 0 -/ simp only [mul_assoc,←mul_sum,this,mul_zero]
    have:LA (MO s i)*bp f (EW (MO s i))^2=(∑ j ∈ Finset.range (nm s),if i=j then LA (MO s i)*c (MO s i)^2 else 0):=by rw [sum_ite_eq,if_pos hi]
    rw [this,←sub_eq_zero];refine Eq.trans ?_ (mul_eq_zero_of_right (c (MO s i)) V)
    rw [mul_sum (range (nm s)),mul_sum (range (nm s)),←sum_sub_distrib,←sum_sub_distrib];refine Finset.sum_congr rfl fun j hj=>?_
    --> j : ℕ;  hj : j ∈ range (nm s)  ⊢ (long)
    rw [Z hi,Z hj];dsimp only;split_ifs with e
    --> e : i = j  ⊢ (long)
    · subst e;rw [show LA (MO s i)=(mo s i 0*kk)^2+(mo s i 1*kk)^2+(mo s i 2*kk)^2 from Fin.sum_univ_three _,sr3];/-> hj : i ∈ range (nm s)  ⊢ (long) -/ ring
    --> e : ¬i = j  ⊢ (long)
    · ring
  have q:=TQ_s n.c SS
  --> q : ContDiff ℝ 1 (TQ SS f)
  have Q:=poin q (L:=642*kk^2) (by have:=kk_p;positivity) fun k=>(SS_m k).imp_right (TQ_o n.c)
  --> Q : 642 * kk ^ 2 * bp (TQ SS f) (TQ SS f) ≤ KB (TQ SS f)
  choose u u0 U using fun A=>hardy n (Nu A)
  --> u : ℕ → ℝ;  u0 : ∀ (A : ℕ), u A ≤ 0
  --> U : ∀ (A : ℕ), HI (fun x => max (1 / ‖x - Nu A‖ - 8000) 0 * (f x * f x) - 1 / 4000 * GG f x) (u A)
  choose v v0 V using fun A=>locl q (Nu A)
  --> v : ℕ → ℝ;  v0 : ∀ (A : ℕ), v A ≤ 0
  --> V : ∀ (A : ℕ), HI (fun x => if ‖x - Nu A‖ ≤ 1.08 then (1 / ‖x - Nu A‖ - 2.9) * (TQ SS f x * TQ SS f x) - 1 / 10 * GG (TQ SS f) x else 0) (v A)
  have B:=(((((KB_i n.c).mul 0.4985).sub ((KB_i q).mul 0.4985)).sub I).add ((KB_i q).mul 0.3635)).sub ((hbp q.continuous q.continuous).mul (0.3635*642*kk^2))
  have:=(B.sub ((TQ_z n.c SS z).mul 2)).hi.ae (((n.h n 3 0.824).add (HI.sum (range 6) fun A _=>U A)).add ((HI.sum (range 6) fun A _=>V A).mul 1.35)) ?_
  --> this : 0.4985 * KB f - 0.4985 * KB (TQ SS f) - a + 0.3635 * KB (TQ SS f) - 0.3635 * 642 * kk ^ 2 * bp (TQ SS f) (TQ SS f) - 2 * 0 ≤ hf 3 0.824 f f + ∑ i ∈ range 6, u i + 1.35 * ∑ i ∈ range 6, v i
  · linarith [sum_nonpos (s:=range 6) fun A _=>u0 A,sum_nonpos (s:=range 6) fun A _=>v0 A]
  filter_upwards [nae,nae2] with x n1 n2
  --> x : Space;  n1 : ∀ A < 6, 0 < ‖fol x - Nu A‖;  n2 : ∀ A < 6, ‖fol x - Nu A‖ ≠ 1.08  ⊢ (long)
  have e:hden 3 0.824 f f x+∑ i ∈ Finset.range (6),(max (1/‖x-Nu i‖-8000) 0*(f x*f x)-1/4000*GG f x)=0.4985*GG f x-Wc x*(f x*f x):=by
    have this (t:ℝ):max (t-8000) 0=t-min t 8000:=by rw [←max_sub_sub_left,sub_self,max_comm]
    simp only [hden,this,Wc,Vn,GG,Fin.sum_univ_three,sum_range_succ,sum_range_zero];ring
  rw [e]
  by_cases m:x∈Bx
  swap
  --> m : x ∉ Bx  ⊢ (long)
  · rw [Set.indicator_of_notMem m,sum_eq_zero fun A h=>if_neg fun k=>m ((Bx_m x).2 fun d=>by
      --> A : ℕ;  h : A ∈ range 6;  k : ‖x - Nu A‖ ≤ 1.08;  d : Fin 3  ⊢ x.ofLp d ∈ Set.Icc (-9.25) 9.25
      have u:=abs_lt.1 ((f_out d d.2).2.2 A (mr h));have v:=abs_le.1 (show |x d-nuc A d|≤_ from co_le (x-Nu A) d)
      --> u0 : ∀ (A : ℕ), u✝ A ≤ 0
      --> U : ∀ (A : ℕ), HI (fun x => max (1 / ‖x - Nu A‖ - 8000) 0 * (f x * f x) - 1 / 4000 * GG f x) (u✝ A)
      --> v0 : ∀ (A : ℕ), v✝ A ≤ 0;  V : ∀ (A : ℕ), HI … (v✝ A);  u : -2 < nuc A ↑d ∧ nuc A ↑d < 2
      --> v : -‖x - Nu A‖ ≤ x.ofLp d - nuc A ↑d ∧ x.ofLp d - nuc A ↑d ≤ ‖x - Nu A‖
      constructor<;>linarith only [u.1,u.2,v.1,v.2,k])]
    --> ⊢ 0 ≤ 0.4985 * GG f x - Wc x * (f x * f x) + 1.35 * 0
    nlinarith only [GG_p f x,Wc_o m,mul_self_nonneg (f x)]
  --> m : x ∈ Bx  ⊢ (long)
  have E (r a b g:ℝ):(if r≤1.08 then a*b-g else 0)=bl r*a*b-bl r*g:=by unfold bl;/-> ⊢ (if r ≤ 1.08 then a * b - g else 0) = (if r ≤ 1.08 then 1 else 0) * a * b - (if r ≤ 1.08 then 1 else 0) * g -/ split_ifs<;>ring
  simp only [Set.indicator_of_mem m,E,sum_sub_distrib,←sum_mul,←GG.eq_1]
  have a1:=mul_le_mul_of_nonneg_right (cU_b m n1) (mul_self_nonneg (f x))
  --> a1 : Wc x * (f x * f x) ≤ cel cU x * (f x * f x)  ⊢ (long)
  have a2:=mul_le_mul_of_nonneg_right (cD_b m n1 n2) (mul_self_nonneg (TQ SS f x))
  --> a2 : cel cD x * (TQ SS f x * TQ SS f x) ≤ (0.3635 * 642 * kk ^ 2 - cel cU x + 1.35 * ∑ A ∈ range 6, bl ‖x - Nu A‖ * (1 / ‖x - Nu A‖ - 2.9)) * (TQ SS f x * TQ SS f x)
  --> ⊢ (long)
  have a3:=mul_le_mul_of_nonneg_right (bl_s x) (GG_p (TQ SS f) x)
  --> a3 : (∑ A ∈ range 6, bl ‖x - Nu A‖) * GG (TQ SS f) x ≤ 1 * GG (TQ SS f) x  ⊢ (long)
  have D:0< cel cD x:=f_cD _ (cixb m).1 _ (cixb m).2.1 _ (cixb m).2.2
  have K (U D p q z:ℝ) (h:0< D):0≤(U+U^2/D)*p^2-2*(U/D)*p*z+1/D*z^2-U*p^2-2*(U*p-z)*q+D*q^2:=le_of_le_of_eq (b:=(U*p-z-D*q)^2/D) (by positivity) (by field_simp;/-> I : HB (fun x => … - cel (cF 1) x * (TP SS z✝ x * TP SS c x) - cel (cF 1) x * (TP SS c x * TP SS z✝ x) + cel (cF 2) x * (TP SS z✝ x * TP SS z✝ x)) a;  U D p q z : ℝ;  h : 0 < D  ⊢ (U * p - z - D * q) ^ 2 = U * p * (p * (D + U) - z * 2) + z ^ 2 - U * p ^ 2 * D - (U * p - z) * D * q * 2 + D ^ 2 * q ^ 2 -/ ring)
  rw [show cel (cF 0) x=cel cU x+cel cU x^2/cel cD x by simp [cel,cF],show cel (cF 1) x=cel cU x/cel cD x by simp [cel,cF],show cel (cF 2) x=1/cel cD x by simp [cel,cF]]
  rw [show f x=TP SS c x+TQ SS f x from (add_sub_cancel _ _).symm] at a1 ⊢
  --> a1 : Wc x * ((TP SS c x + TQ SS f x) * (TP SS c x + TQ SS f x)) ≤ cel cU x * ((TP SS c x + TQ SS f x) * (TP SS c x + TQ SS f x))
  --> ⊢ (long)
  linarith only [a1,a2,a3,K (cel cU x) _ (TP SS c x) (TQ SS f x) (TP SS z x) D]

end

theorem main : Facts → Claim (-1.3534870) ∧ ¬Claim (-1.3405321) := by
  intro h
  --> h : Facts
  haveI : FF := ⟨h⟩
  have k := fina (oneB countT)
  --> k : Numerics.EL + Numerics.EN ≤ quantity ∧ quantity ≤ Numerics.EU + Numerics.EN
  have f := f_fin
  --> f : -1.3534870 ≤ Numerics.EL + Numerics.EN ∧ Numerics.EU + Numerics.EN < -1.3405321
  unfold Claim
  --> ⊢ -1.3534870 ≤ quantity ∧ ¬-1.3405321 ≤ quantity
  exact ⟨by linarith [k.1,f.1], fun _ => by linarith [k.2,f.2]⟩
```
